# The zero-point motion in a Wigner crystal: a lower bound proved in Lean

## Problem

I want a rigorous lower bound on the kinetic energy per electron, in hartree, in the ground state of the electron gas at a density low enough that it forms a Wigner crystal. The Wigner–Seitz radius is 150 bohr. The electrons are nonrelativistic, have spin 1/2 and repel as 1/r, and a rigid, uniform positive background makes the system neutral. The energy includes the background's own. The background fills a cube with hard walls that holds n³ electrons, in the limit of large n. You may not assume that the electrons form a lattice. The bound must hold in every state whose energy per electron is close enough to the lowest. The known value, from published diffusion Monte Carlo and my own calculation of the phonons, is 0.000342 hartree. That is seven times the kinetic energy of unpolarized free electrons at the same density.

## Result

The exact value is at least 0.0001586604. That is below the reference value by 54% of that value's size.

## The claim in Lean 4

```lean
import Mathlib

open MeasureTheory

abbrev Space := EuclideanSpace ℝ (Fin 3)

/-- The Wigner–Seitz radius: a ball of this radius holds one electron on average. -/
noncomputable def rs : ℝ := 150

/-- `ψ` is a normalised state of `N` electrons, of which the first `up` have spin up. -/
def IsState (N up : ℕ) (ψ : (Fin N → Space) → ℝ) : Prop :=
  ContDiff ℝ (⊤ : ℕ∞) ψ ∧ HasCompactSupport ψ ∧
    (∀ i j : Fin N, i ≠ j → (i.val < up ↔ j.val < up) → ∀ x, ψ (x ∘ Equiv.swap i j) = -ψ x) ∧
    ∫ x, ψ x ^ 2 = 1

noncomputable def kinetic {N : ℕ} (ψ : (Fin N → Space) → ℝ) : ℝ :=
  1 / 2 * ∫ x, ∑ i, ∑ k, fderiv ℝ ψ x (Pi.single i (EuclideanSpace.single k 1)) ^ 2

/-- The mean energy of `ψ`, if particles at `x` have the potential energy `V x`. -/
noncomputable def energy {N : ℕ} (V ψ : (Fin N → Space) → ℝ) : ℝ :=
  kinetic ψ + ∫ x, V x * ψ x ^ 2

/-- The side of a cube that holds one electron on average. -/
noncomputable def side : ℝ := (4 * Real.pi / 3) ^ (1 / 3 : ℝ) * rs

/-- The edges of a cell, which has one electron and a unit of uniform positive charge. -/
noncomputable def edge : Fin 3 → Space :=
  ![!₂[side, 0, 0], !₂[0, side, 0], !₂[0, 0, side]]

/-- The electric potential at `r` of the positive charge in `n` cells along each edge. -/
noncomputable def background (n : ℕ) (r : Space) : ℝ :=
  ∫ t in Set.Icc (0 : Fin 3 → ℝ) (fun _ => n), 1 / ‖r - ∑ k, t k • edge k‖

/-- The Coulomb energy of electrons at `x` and of that positive charge. -/
noncomputable def coulomb {N : ℕ} (n : ℕ) (x : Fin N → Space) : ℝ :=
  (∑ i, ∑ j ∈ Finset.Iio i, 1 / ‖x i - x j‖) - (∑ i, background n (x i)) +
    (∫ t in Set.Icc (0 : Fin 3 → ℝ) (fun _ => n), background n (∑ k, t k • edge k)) / 2

/-- `ψ` is a state of `n ^ 3` electrons that stay within the cube of positive charge. -/
def IsGas (n up : ℕ) (ψ : (Fin (n ^ 3) → Space) → ℝ) : Prop :=
  IsState (n ^ 3) up ψ ∧ ∀ x, ψ x ≠ 0 → ∀ i k, x i k ∈ Set.Icc 0 (side * n)

/-- At every large enough size, the kinetic energy per electron is at least `bound`
in every state whose energy per particle is close enough to the lowest. -/
def Claim (bound : ℝ) : Prop :=
  ∃ ε : ℝ, 0 < ε ∧ ∀ᶠ n : ℕ in Filter.atTop, ∀ ψ, IsGas n (n ^ 3 / 2) ψ →
    (∀ φ, IsGas n (n ^ 3 / 2) φ →
      energy (coulomb n) ψ ≤ energy (coulomb n) φ + ε * n ^ 3) →
    n ^ 3 * bound ≤ kinetic ψ
```

## Numerical facts

These assertions were checked in ball arithmetic. The proof assumes them, as the proposition `Facts` about exact real numbers, with their definitions in the namespace `Numerics`. A body of `...` stands for an array in the certificate.

```python
# Lengths are in units of rs, and energies in units of 1 / rs hartree. See solver/README.md.
bits = 128
radius = real(150)
bound = 0.0001586604

# ---- Data ----
def kk() -> Real: ...      # the coefficient of |grad|^2, slightly above 1 / (2 rs)
def kp() -> Real: ...      # slightly above kk
def pk(w: Nat, i: Nat) -> Real: ...  # two wave packets: 0 reinserts an electron, 1 is the trial state's
def pR(w: Nat) -> Real: ...
def pK(w: Nat) -> Real: ...
def ims(i: Nat) -> Real: ...         # the partition of unity: width, end, auxiliary bound, cost
def lat() -> Real: ...     # the lattice constant
def Eup() -> Real: ...     # the upper bound on the energy
def wt(i: Nat) -> Real: ...          # 1, the weights of inequalities A and B, and the local bound
def sg(l: Nat) -> Real: ...          # the widths in Bessel's inequality, for fields and their gradients
def sm(m: Nat) -> Real: ...          # the widths of the smeared Coulomb potentials
def TT(a: Nat, m: Nat) -> Real: ...  # the radial basis
def sw(m: Nat) -> Real: ...          # Gaussians, and a second radial basis made of them
def TG(a: Nat, m: Nat) -> Real: ...
def om(l: Nat, p: Nat, a: Nat) -> Real: ...
def hs(a: Nat) -> Real: ...          # the positive definite pair potential
def hw(p: Nat, a: Nat) -> Real: ...
def tau() -> Real: ...     # the tail tau / r^6 starts at Rt
def Rt() -> Real: ...
def rc() -> Real: ...      # a neighbour within rc pays for itself
def NC() -> Nat: ...
def kn(c: Nat) -> Real: ...          # the knots in the crowding n
def gam(c: Nat, a: Nat, b: Nat) -> Real: ...
def lam(c: Nat, l: Nat, a: Nat, b: Nat, d: Nat) -> Real: ...
def zeta(c: Nat, l: Nat) -> Real: ...
def NR() -> Nat: ...
def rr(i: Nat) -> Real: ...          # the grid in the distance r
def sc(i: Nat) -> Real: ...          # only scalings
def ds(c: Nat, i: Nat) -> Real: ...

# ---- Radial functions, and their derivatives with respect to u = r^2 ----
def vf(s: Real, o: Nat, u: Real) -> Real:
    return 1 / sqrt(pi * s) * (-(1 / (4 * s))) ** o * boys(o, u / (4 * s))
def Kf(s: Real, o: Nat, u: Real) -> Real:
    return (1 / (2 * sqrt(pi) * sqrt(s))) ** 3 * (-(1 / (4 * s))) ** o * exp(-(1 / (4 * s)) * u)
def cf(o: Nat, u: Real) -> Real:
    return prod(-(real(j) + 1 / 2) for j in range(o)) / (u ** o * sqrt(u))
def Sf(s: Real, o: Nat, u: Real) -> Real:
    return cf(o, u) - vf(s, o, u)
def bf(o: Nat, u: Real) -> Real:
    return prod(-(real(j) + 5) for j in range(o)) / (1 + u) ** (o + 5)

# ---- The wave packets, the impurity's binding energy Del, and the trial state ----
def pmom(w: Nat, m: Nat) -> Real:
    return sum((pk(w, i + 1) - pk(w, i)) * (pk(w, j + 1) - pk(w, j)) / (2 * i + 2 * j + m + 1) for i in range(41) for j in range(41))
def pkin(w: Nat) -> Real:
    return sum((i + 1) * (pk(w, i + 2) - pk(w, i + 1)) * ((j + 1) * (pk(w, j + 2) - pk(w, j + 1))) / (2 * i + 2 * j + 4 + 1)
               for i in range(40) for j in range(40))
assert 1 < kk() * (2 * radius) and kk() < kp()
assert all(pk(w, 0) == 0 and pk(w, 41) == 0 and 0 < pR(w) and 0 < pmom(w, 2)
           and kk() / pR(w) ** 2 * (4 * pkin(w)) + pR(w) ** 2 / 2 * pmom(w, 4) < pK(w) * pmom(w, 2) for w in range(2))
Del = pK(0) + ims(3)
assert (0 <= Del and pR(0) <= 0.65 and 0 < ims(0) and pR(0) + ims(0) + 0.0003 <= ims(1) and 0 <= ims(2)
        and ims(3) + 1.511 - 1 / ims(1) <= ims(2) and (pi / 2 / ims(0)) ** 2 * (kk() + 4 * ims(2) ** 3 * ims(1) ** 4 / 27) <= ims(3))
def ewald(u: Real) -> Real:
    return (0 if u == 0 else cf(0, u)) - vf(9 / 4, 0, u) + (real(10) ** 9 + 3 / real(10) ** 6) * Kf(9 / 4, 0, u)
latSum = sum(abs(ewald(lat() ** 2 / 4 * ((real(i) - 30) ** 2 + (real(j) - 30) ** 2 + (real(l) - 30) ** 2)))
             if i % 2 == j % 2 and j % 2 == l % 2 else 0 for i in range(61) for j in range(61) for l in range(61)) + 27 * (exp(60) * ewald(900))
rho = 3 / (4 * pi)
assert (2 <= lat() and rho * lat() ** 3 < 2 and 1 / 2 <= pR(1) and 16 * pR(1) ** 2 < 3 * lat() ** 2
        and pK(1) + (latSum - rho * (9 * pi + real(10) ** 9)) / 2 < Eup())

# ---- The pair potential that is left after Bessel's inequalities ----
def sb(l: Nat, m: Nat) -> Real:
    return sm(m) if sg(l) < 2 * sm(m) else sg(l)
@table(2, 5, 5)
def ww(l: Nat, p: Nat, m: Nat) -> Real:
    return sum(om(l, p, a) * TT(a, m) for a in range(5))
@table(2, 5, 5)
def Wc(l: Nat, a: Nat, b: Nat) -> Real:
    return (4 * pi if l == 0 else 32 * pi ** 2 / 3) * sum(ww(l, p, a) * ww(l, p, b) for p in range(5))
@table(13, 13)
def Hc(a: Nat, b: Nat) -> Real:
    return sum(hw(p, a) * hw(p, b) for p in range(13))
tk = 401 * tau() / Rt() ** 3
def uf(o: Nat, u: Real) -> Real:
    return (sum(Hc(a, b) * Sf(hs(a) + hs(b) - 0, o, u) for a in range(13) for b in range(13))
            + sum(Wc(0, a, b) * Sf(sb(0, a) + sb(0, b) - sg(0), o, u) for a in range(5) for b in range(5))
            - sum(Wc(1, a, b) * Kf(sb(1, a) + sb(1, b) - sg(1), o, u) for a in range(5) for b in range(5)) - tk * Kf(1, o, u))
def ub(o: Nat, u: Real) -> Real:
    return (sum(abs(Hc(a, b)) * abs(Sf(hs(a) + hs(b) - 0, o, u)) for a in range(13) for b in range(13))
            + sum(abs(Wc(0, a, b)) * abs(Sf(sb(0, a) + sb(0, b) - sg(0), o, u)) for a in range(5) for b in range(5))
            + sum(abs(Wc(1, a, b)) * abs(Kf(sb(1, a) + sb(1, b) - sg(1), o, u)) for a in range(5) for b in range(5)) + abs(tk) * abs(Kf(1, o, u)))
mu = sum(Hc(a, b) for a in range(13) for b in range(13)) + sum(Wc(0, a, b) for a in range(5) for b in range(5))
uint = (sum(Hc(a, b) * (4 * pi * (hs(a) + hs(b) - 0)) for a in range(13) for b in range(13))
        + sum(Wc(0, a, b) * (4 * pi * (sb(0, a) + sb(0, b) - sg(0))) for a in range(5) for b in range(5))
        - sum(Wc(1, a, b) for a in range(5) for b in range(5)))
uzero = -(sum(Hc(a, b) * vf(hs(a) + hs(b) - 0, 0, 0) for a in range(13) for b in range(13))
          + sum(Wc(0, a, b) * vf(sb(0, a) + sb(0, b) - sg(0), 0, 0) for a in range(5) for b in range(5))
          + sum(Wc(1, a, b) * Kf(sb(1, a) + sb(1, b) - sg(1), 0, 0) for a in range(5) for b in range(5)) + tk * Kf(1, 0, 0))
Rm = rr(NR())
assert all(0 < sm(m) and 48 * sm(m) <= Rm ** 2 for m in range(5))
assert all(0 < hs(a) and 48 * hs(a) <= Rm ** 2 for a in range(13))
assert all(0 < sg(l) and 48 * sg(l) <= Rm ** 2 and all(sg(l) < 2 * sm(m) or ww(l, p, m) == 0 for p in range(5) for m in range(5)) for l in range(2))
assert wt(0) == 1 and 0 < wt(1) and 0 < wt(2) and 0 < wt(3) and 0 < mu and 0 < tau() and 5 <= Rt() and Rt() <= Rm and sum(ww(0, 0, m) for m in range(5)) != 0
assert 0 < NC() and kn(0) == 0 and all(kn(c) < kn(d + 1) for d in range(NC()) for c in range(d + 1))
assert 0 < rr(0) and kn(NC()) < bf(0, rr(0) ** 2) and 0 < rc() and bf(0, rc() ** 2) < kn(NC()) and wt(3) <= mu / rc() + uzero

# ---- The local matrix inequality ----
# Profile 0 is 1 / r, 1 is the crowding, 2 to 6 are short-range potentials, 7 is the pair potential, and 9 to 18 are the second basis.
def Fm(f: Nat, o: Nat, u: Real) -> Real:
    return cf(o, u) if f == 0 else bf(o, u) if f == 1 else sum(TT(f - 2, m) * Sf(sm(m), o, u) for m in range(5)) if f < 7 \
        else uf(o, u) if f == 7 else sum(TG(f - 9, m) * Kf(sw(m), o, u) for m in range(10))
def Fb(f: Nat, o: Nat, u: Real) -> Real:
    return abs(cf(o, u)) if f == 0 else abs(bf(o, u)) if f == 1 else sum(abs(TT(f - 2, m)) * abs(Sf(sm(m), o, u)) for m in range(5)) if f < 7 \
        else ub(o, u) if f == 7 else sum(abs(TG(f - 9, m)) * abs(Kf(sw(m), o, u)) for m in range(10))
@table(NR(), 19, 12)
def Fv(i: Nat, f: Nat, o: Nat) -> Real:
    return Fm(f, o, rr(i) ** 2)
@table(NR(), 19, 12)
def Bv(i: Nat, f: Nat, o: Nat) -> Real:
    return Fb(f, o, rr(i) ** 2)
# Derivative j, with respect to r, of r^p times derivative o of profile f: its value at the start of interval i, and a bound on it.
def Dv(i: Nat, f: Nat, j: Nat, p: Nat, o: Nat) -> Real:
    return rr(i) ** p * Fv(i, f, o) if j == 0 else p * Dv(i, f, j - 1, p - 1, o) + 2 * Dv(i, f, j - 1, p + 1, o + 1)
def Bd(i: Nat, f: Nat, j: Nat, p: Nat, o: Nat) -> Real:
    return rr(i + 1) ** p * Bv(i, f, o) if j == 0 else p * Bd(i, f, j - 1, p - 1, o) + 2 * Bd(i, f, j - 1, p + 1, o + 1)
# Radial datum (t, f) is scale^te(t) r^tp(t) times derivative td(t) of profile f.
def te(t: Nat) -> Nat:
    return 6 if t < 3 else 8 if t < 9 else 10 if t < 12 else 3 if t < 14 else 5 if t == 14 else 10
def tp(t: Nat) -> Nat:
    return 1 if t == 6 or t == 7 or t == 10 or t == 14 else 2 if t == 2 or t == 5 or t == 11 or t == 13 else 3 if t == 8 else 0
def td(t: Nat) -> Nat:
    return 0 if t == 0 or t == 3 or t == 9 else 2 if t == 2 or t == 5 or t == 7 or t == 11 or t == 13 else 3 if t == 8 else 1
@table(NR(), 16, 19, 8)
def Tay(i: Nat, t: Nat, f: Nat, j: Nat) -> Real:
    return Dv(i, f, j, tp(t), td(t)) * ((rr(i + 1) - rr(i)) ** j / factorial(j))
# The 8 Bernstein coefficients of its Taylor polynomial over interval i, and a bound on the remainder. Interval NR is infinite.
def Vend(i: Nat, s: Nat, t: Nat, f: Nat) -> Real:
    return (sc(i) ** te(t) * (sum(choose(s, j) / choose(7, j) * Tay(i, t, f, j) for j in range(8))
                              + (tau() / rr(i + 1) ** 6 if f == 7 and Rt() <= rr(i) else 0)) if i < NR()
            else (-(1 / 2) if t == 12 else 3 / 4) if f == 0 else tau() if f == 7 else real(1) if f == 1 and t == 9 else 0)
def Verr(i: Nat, t: Nat, f: Nat) -> Real:
    p = tp(t)
    return (sc(i) ** te(t) * (Bd(i, f, 8, p, td(t)) * ((rr(i + 1) - rr(i)) ** 8 / factorial(8))) if i < NR()
            else 0 if f == 0 else Rm ** (te(t) + p) * Fb(f, td(t), Rm ** 2) if f != 1 else 5 / Rm ** 2 if t == 9
            else abs(bf(td(t), 0)) / Rm ** (2 * td(t) + 10 - (te(t) + p)))
def Vd(i: Nat, s: Nat, t: Nat, f: Nat) -> Real:
    return ((real(1) if s < 8 else 0) if f == 8 else 0 if 15 < t or f == 0 and t != 12 and t != 13 or f == 7 and t != 0
            else Vend(i, s, t, f) if s < 8 else Verr(i, t, f))

# The overlaps in Bessel's inequality are at most oA + oB n.
def oA(l: Nat) -> Real:
    return Kf(sg(l), 0, 0)
def oB(l: Nat) -> Real:
    return Kf(sg(l), 0, 20 * sg(l) - 1) * (20 * sg(l)) ** 5
def vv(l: Nat, p: Nat, a: Nat) -> Real:
    return sum(ww(l, p, m) for m in range(5)) if a == 0 else 0 if a == 1 else -om(l, p, a - 2) if a < 7 else 0
# The coefficient of n^d in cell c of: 0 constants, 1 the coefficients of W, 2 their derivatives, 3 and 4 multipliers, 5 and 6 Bessel's terms.
def spl(c: Nat, a: Nat, b: Nat, d: Nat) -> Real:
    return sum(gam(j, a, b) * (kn(j + 1) ** 2 if d == 0 else -(2 * kn(j + 1)) if d == 1 else 1) if c <= j else 0 for j in range(NC()))
@table(NC(), 7, 19, 9, 3)
def co(c: Nat, k: Nat, a: Nat, b: Nat, d: Nat) -> Real:
    return ((wt(b) if d == 0 else 0) if k == 0 else spl(c, a, b, d) if k == 1
            else (spl(c, a, b, 1) if d == 0 else 2 * spl(c, a, b, 2) if d == 1 else 0) if k == 2 else lam(c, k - 3, a, b, d) if k < 5
            else 0.99997 * (2 * zeta(c, k - 5) - zeta(c, k - 5) ** 2 * oA(k - 5) if d == 0 else -(zeta(c, k - 5) ** 2 * oB(k - 5)) if d == 1 else 0)
            * sum(vv(k - 5, p, a) * vv(k - 5, p, b) for p in range(5)))
# Bernstein coefficient q of n^d over [x, y], as a cubic.
def bern(x: Real, y: Real, q: Nat, d: Nat) -> Real:
    return (x ** d if q == 0 else y ** d if q == 3 else 1 if d == 0
            else x ** (d - 1) * (x + d * (y - x) / 3) if q == 1 else y ** (d - 1) * (y + d * (x - y) / 3))
def lo(i: Nat, c: Nat) -> Real:
    return max(kn(c), bf(0, rr(i + 1) ** 2)) if i < NR() else kn(c)
# Interval NR + 1 stands for a missing neighbour.
@table(NR() + 2, 9, 16, 19)
def VV(i: Nat, s: Nat, t: Nat, f: Nat) -> Real:
    return Vd(i, s, t, f) if i <= NR() else real(1) if s < 8 and (f == 8 or f == 1 and td(t) == 0) else 0
@table(NR() + 2, NC(), 4, 2, 3)
def bw(i: Nat, c: Nat, q: Nat, w: Nat, d: Nat) -> Real:
    return bern(lo(i, c), kn(c + 1), q, d) if w == 0 else kn(1) * bern(lo(i, c), kn(c + 1), q, d) if c == 0 else bern(lo(i, c), kn(c + 1), q, d + 1)

# Block m of the matrix for Bernstein coefficient s of the interval. With s = 8 it is a bound on the error.
def entry(n: Nat, c: Nat, q: Nat, s: Nat, m: Nat, i: Nat, j: Nat) -> Real:
    def P(w: Nat, k: Nat, a: Nat, b: Nat) -> Real:
        x = co(c, k, a, b, 0) * bw(n, c, q, w, 0) + co(c, k, a, b, 1) * bw(n, c, q, w, 1) + co(c, k, a, b, 2) * bw(n, c, q, w, 2)
        return x if s < 8 else abs(x)
    def V(t: Nat, f: Nat) -> Real:
        return VV(n, s, t, f)
    neg = -real(1) if s < 8 else 1
    return (
        (V(9, 1) * (P(0, 5, i, j) + (2 * P(0, 1, 7, j) if i == 0 else P(0, 3, i, j)))
         + ((8 / 3 if m == 0 else neg * (4 / 3)) * sum(V(11, a + 9) * P(1, 2, a + 9, j) for a in range(10))
            + (sum((6 * V(15, a + 9) + 4 * V(11, a + 9)) * P(1, 2, a + 9, 8) for a in range(10)) if j == 0 else 0) if i == 1 else 0) if j < 7 else 0) if i < 7
        else ((3 / 2 if m == 0 else 2) * V(9, 1) * (P(0, 6, i - 7, j - 7) + (0 if i == 7 else P(0, 4, i - 7, j - 7))) if 7 <= j and j < 14 else 0) if i < 14
        else ((2 * V(6, 1) * (Del * P(1, 2, 7, j) + P(1, 2, 0, j))
               + sum(neg * 2 * V(6, a + 1) * P(1, 3, a + 1, j) for a in range(6))
               + sum((40 / 3 * V(7, a + 9) + 16 / 3 * V(8, a + 9)) * P(1, 1, a + 9, j) for a in range(10))
               + (sum((20 * V(7, a + 9) + 8 * V(8, a + 9)) * P(1, 1, a + 9, 8) for a in range(10)) if j == 0 else 2 * sum(V(6, a + 9) * P(1, 2, a + 9, 7) for a in range(10)) if j == 1 else 0) if j < 7
               else 4 * (sum(V(5, a + 9) * P(1, 1, a + 9, j - 7) for a in range(10)) + neg * sum(V(5, a + 1) * P(1, 4, a + 1, j - 7) for a in range(6))) if j < 14
               else V(0, 1) * (neg * P(0, 0, 0, 3) + 3 * (Del * P(0, 1, 7, 0) + P(0, 1, 0, 0))) + V(0, 7) * P(1, 0, 0, 0)
               + sum((6 * V(1, a + 1) + 4 * V(2, a + 1)) * (Del * P(1, 1, 7, a + 1) + P(1, 1, 0, a + 1)) for a in range(6))
               + sum((6 * V(1, a + 9) + 4 * V(2, a + 9)) * (P(1, 1, a + 9, 7) + 3 * P(1, 1, a + 9, 8)) for a in range(10)) if j == 14 else 0) if m == 0
              else V(0, 8) * P(0, 0, 0, 0) if j == 14 else 0) if i == 14
        else (neg * 2 * (V(9, 1) * P(0, 1, 0, j) + (8 / 3 if m == 0 else neg * (4 / 3)) * sum(V(11, a + 9) * P(1, 1, a + 9, j) for a in range(10))
                         + (sum((6 * V(15, a + 9) + 4 * V(11, a + 9)) * P(1, 1, a + 9, 8) for a in range(10)) if j == 0 else 0)) if j < 7
              else neg * 4 * sum(V(6, a + 9) * P(1, 1, a + 9, 7) for a in range(10)) if j == 14 and m == 0
              else V(9, 1) * P(0, 0, 0, 1) if j == i else 0) if i == 15
        else (neg * 2 * Del * V(9, 1) * P(0, 1, 7, j) if j < 7 else Del * V(9, 1) * P(0, 0, 0, 2) if j == i else 0) if i == 16
        else kp() * (real(2) if m == 0 and i == 18 else 1) * (
            (neg * 4 * V(10, 1) * P(1, 2, 7, j) if i == 17 else 0) if j < 7
            else (1 if m == 0 and i == 18 else neg * 2) * V(9, 1) * P(0, 1, 7, j - 7) if j < 14
            else neg * 2 * (V(3, 1) * P(0, 1, 7, 0) + sum((2 * V(4, a + 1) + 4 / 3 * V(5, a + 1)) * P(1, 1, 7, a + 1) for a in range(6))) if j == 14 and m == 0
            else V(9, 1) * P(0, 0, 0, 2) if j == i else 0) if i < 19
        else kp() * (real(2) if m == 0 and i == 20 else 1) * (
            (neg * 4 * V(14, 1) * P(1, 2, 7, j) if i == 19 else 0) if j < 7
            else neg * 2 * sum((2 * V(12, a) + (4 * V(13, a) if i == 19 else 0)) * P(1, 1, 7, a) for a in range(7)) if j == 14 and m == 0
            else V(0, 8) * P(1, 0, 0, 2) if j == i else 0))

assert all(0 < rr(i) and rr(i) < rr(i + 1) and 0 < sc(i) for i in range(NR())) and all(0 < ds(c, i) for c in range(NC()) for i in range(21))
@table(NR() + 2, NC(), 4, 2, 21)
def slack(n: Nat, c: Nat, q: Nat, m: Nat, i: Nat) -> Real:
    return 0 if kn(c + 1) < lo(n, c) else sum((entry(n, c, q, 8, m, i, j) + entry(n, c, q, 8, m, j, i)) * ds(c, j) for j in range(21)) / (2 * ds(c, i))
assert all(kn(c + 1) < lo(n, c) or NR() < n and 0 < c
           or all(psd(21, lambda i, j: entry(n, c, q, s, m, i, j) - (slack(n, c, q, m, i) if i == j else 0)) for q in range(4) for m in range(2) for s in range(8))
           for n in range(NR() + 2) for c in range(NC()))

# ---- The bound ----
assert (0 < wt(1) + wt(2) * Del - 2 * mu * kk() and bound * (2 * radius ** 2) * (wt(1) + wt(2) * Del - 2 * mu * kk())
        < wt(3) - 3 / 2 * wt(2) + uzero - rho * uint - 2 * mu * Eup())
assert all(0 < sw(m) and 24 * sw(m) <= Rm ** 2 for m in range(10))
```

The certificate's arrays, by value or by size: kk = 0.003333333336666667; kp = 0.0033333333400000008; pk: 2 × 42; pR = [0.41999999999999993, 0.879441260132363]; pK = [0.2109780847521691, 0.12281272698009883]; ims = [0.3350000000000001, 0.755301, 0.28480076786046626, 0.09777524253877332]; lat = 2.0309825951265164; Eup = -0.7731145287019012; wt = [1.0, 0.0017284222754828608, 0.018338312670692695, 0.1192575695399504, 0.0, 0.0, 0.0, 0.0, 0.0]; sg = [0.145, 0.125]; sm = [0.3, 0.245, 0.195, 0.155, 0.12]; TT: 5 × 5; sw: 10; TG: 10 × 10; om: 2 × 5 × 5; hs: 13; hw: 13 × 13; tau = 0.040824829046386304; Rt = 40.0; rc = 0.18017999999999998; NC = 11; kn: 12; gam: 11 × 19 × 9; lam: 11 × 2 × 19 × 9 × 3; zeta: 11 × 2; NR = 906; rr: 907; sc: 907; ds: 11 × 21.

## Proof

Comments that start with `-->` or `/->` are Lean's own output: what is new in the first goal and its hypotheses before the next tactic, apart from very long entries. In them, … is a subterm that hasn't changed since that goal or hypothesis was last shown.

```lean
noncomputable section
namespace Gas
open MeasureTheory Set Filter Topology Real Function
open scoped ContDiff RealInnerProductSpace

/-! ## Smooth functions, directional derivatives and integrals -/

notation "Sm" => ContDiff ℝ ((⊤ : ℕ∞) : WithTop ℕ∞)

section
variable {E : Type*} [NormedAddCommGroup E] [NormedSpace ℝ E] {f g : E → ℝ} {v x : E}

def D (v : E) (f : E → ℝ) (x : E) : ℝ := fderiv ℝ f x v

lemma dif {F : Type*} [NormedAddCommGroup F] [NormedSpace ℝ F] {f : E → F} (h : Sm f) :
    Differentiable ℝ f := h.differentiable (by simp)

@[fun_prop] lemma sm_D (h : Sm f) : Sm (D v f) :=
  (contDiff_infty_iff_fderiv.1 h).2.clm_apply contDiff_const

@[fun_prop] lemma cont_D (h : Sm f) : Continuous (D v f) := (sm_D h).continuous

lemma D_line (h : Sm f) (x v : E) (t : ℝ) :
    HasDerivAt (fun t : ℝ => f (x + t • v)) (D v f (x + t • v)) t := by
  have h1 : HasDerivAt (fun t : ℝ => x + t • v) v t := by
    simpa using ((hasDerivAt_id t).smul_const v).const_add x
  exact (dif h _).hasFDerivAt.comp_hasDerivAt t h1

lemma D_line0 (h : Sm f) (x v : E) : HasDerivAt (fun t : ℝ => f (x + t • v)) (D v f x) 0 := by
  simpa using D_line h x v 0

lemma D_eq (h : Sm f) {a : ℝ} (ha : HasDerivAt (fun t : ℝ => f (x + t • v)) a 0) : D v f x = a :=
  (D_line0 h x v).unique ha

@[simp] lemma D_const (c : ℝ) : D v (fun _ => c) = fun _ => 0 := by ext; simp [D]
@[simp] lemma D_zero : D 0 f = fun _ => 0 := by ext; /-> x✝ : E  ⊢ D 0 f x✝ = 0 -/ simp [D]
lemma D_add (hf : Sm f) (hg : Sm g) : D v (fun x => f x + g x) = fun x => D v f x + D v g x :=
  funext fun x => D_eq (hf.add hg) ((D_line0 hf x v).add (D_line0 hg x v))
lemma D_sub (hf : Sm f) (hg : Sm g) : D v (fun x => f x - g x) = fun x => D v f x - D v g x :=
  funext fun x => D_eq (hf.sub hg) ((D_line0 hf x v).sub (D_line0 hg x v))
lemma D_neg (hf : Sm f) : D v (fun x => - f x) = fun x => - D v f x :=
  funext fun x => D_eq hf.neg (D_line0 hf x v).neg
lemma D_mul (hf : Sm f) (hg : Sm g) :
    D v (fun x => f x * g x) = fun x => D v f x * g x + f x * D v g x :=
  funext fun x => D_eq (hf.mul hg) (by simpa using (D_line0 hf x v).fun_mul (D_line0 hg x v))
lemma D_sum {ι : Type*} {s : Finset ι} {f : ι → E → ℝ} (hf : ∀ i, Sm (f i)) :
    D v (fun x => ∑ i ∈ s, f i x) = fun x => ∑ i ∈ s, D v (f i) x :=
  funext fun x => D_eq (ContDiff.sum fun i _ => hf i) (HasDerivAt.fun_sum fun i _ => D_line0 (hf i) x v)
lemma D_comp' {φ : ℝ → ℝ} {a : ℝ} (hf : Sm f) (h : HasDerivAt φ a (f x)) :
    D v (fun x => φ (f x)) x = a * D v f x := by
  have := (h.comp_hasFDerivAt x (dif hf x).hasFDerivAt).fderiv
  --> this : fderiv ℝ (φ ∘ f) x = a • fderiv ℝ f x
  exact congrArg (· v) this
lemma D_comp {φ : ℝ → ℝ} (h : Sm φ) (hf : Sm f) :
    D v (fun x => φ (f x)) = fun x => deriv φ (f x) * D v f x :=
  funext fun x => D_comp' hf (dif h _).hasDerivAt
lemma D_aff {F : Type*} [NormedAddCommGroup F] [NormedSpace ℝ F] {f : F → ℝ} (hf : Sm f) (l : E → F)
    (w : F) (hl : Sm l) (h : ∀ x (t : ℝ), l (x + t • v) = l x + t • w) :
    D v (fun x => f (l x)) = fun x => D w f (l x) :=
  funext fun x => D_eq (hf.comp hl) (by simpa [h] using D_line0 hf (l x) w)
lemma D_shift (hf : Sm f) (a : E) : D v (fun x => f (x + a)) = fun x => D v f (x + a) :=
  D_aff hf _ _ (by fun_prop) fun _ _ => by abel
lemma D_shift' (hf : Sm f) (a : E) : D v (fun x => f (x - a)) = fun x => D v f (x - a) :=
  D_aff hf _ _ (by fun_prop) fun _ _ => by abel

macro "dsimpD" : tactic =>
  `(tactic| simp (disch := (intros; fun_prop)) only [D_add, D_sub, D_neg, D_mul, D_sum, D_const])

structure Tst (f : E → ℝ) : Prop where
  sm : Sm f
  cs : HasCompactSupport f

lemma Tst.of (h : Tst g) (hf : Sm f) (h0 : ∀ x, g x = 0 → f x = 0) : Tst f :=
  ⟨hf, h.cs.mono fun x => mt (h0 x)⟩
lemma Tst.add (hf : Tst f) (hg : Tst g) : Tst fun x => f x + g x := ⟨hf.1.add hg.1, hf.2.add hg.2⟩
lemma Tst.neg (hf : Tst f) : Tst fun x => - f x := ⟨hf.1.neg, hf.2.neg⟩
lemma Tst.sub (hf : Tst f) (hg : Tst g) : Tst fun x => f x - g x := hf.add hg.neg
lemma Tst.mulr (hf : Tst f) (hg : Sm g) : Tst fun x => f x * g x := ⟨hf.1.mul hg, hf.2.mul_right⟩
lemma Tst.mull (hf : Tst f) (hg : Sm g) : Tst fun x => g x * f x := ⟨hg.mul hf.1, hf.2.mul_left⟩
lemma Tst.sq (hf : Tst f) : Tst fun x => f x ^ 2 := hf.of (hf.1.pow 2) (by simp)
lemma Tst.d (hf : Tst f) (v : E) : Tst fun x => D v f x := ⟨sm_D hf.1, hf.2.fderiv_apply ℝ v⟩
lemma Tst.shift (hf : Tst f) (a : E) : Tst fun x => f (x + a) :=
  ⟨hf.1.comp (by fun_prop), hf.2.comp_homeomorph (Homeomorph.addRight a)⟩
lemma Tst.sum {ι : Type*} {s : Finset ι} {f : ι → E → ℝ} (hf : ∀ i, Tst (f i)) :
    Tst fun x => ∑ i ∈ s, f i x := by
  classical
  induction s using Finset.induction with
  --> ⊢ Tst fun x => ∑ i ∈ ∅, f i x
  | empty => exact ⟨contDiff_const, HasCompactSupport.zero⟩
  --> a : ι;  h : a ∉ s;  ih : Tst fun x => ∑ i ∈ s, f i x  ⊢ Tst fun x => ∑ i ∈ insert a s, f i x
  | insert a s h ih => simpa [Finset.sum_insert h] using (hf a).add ih

syntax "tst" : tactic
macro_rules | `(tactic| tst) => `(tactic| first
  | with_reducible assumption
  | ((with_reducible apply Tst.add) <;> tst)
  | ((with_reducible apply Tst.sub) <;> tst)
  | ((with_reducible apply Tst.neg); tst)
  | ((with_reducible apply Tst.sq); tst)
  | ((with_reducible apply Tst.d); tst)
  | ((with_reducible apply Tst.sum); intro _; tst)
  | ((with_reducible apply Tst.mull); (focus tst); fun_prop)
  | ((with_reducible apply Tst.mulr); (focus tst); fun_prop)
  | ((with_reducible apply Tst.shift); with_reducible assumption))

lemma taylor1 [FiniteDimensional ℝ E] (hf : Sm f) (B : ℝ) : ∃ C, 0 ≤ C ∧ ∀ x h : E, ‖x‖ ≤ B → ‖h‖ ≤ 1 →
    |f x| ≤ C ∧ |f (x + h) - f x| ≤ C * ‖h‖ ∧ |f (x + h) - f x - D h f x| ≤ C * ‖h‖ ^ 2 := by
  have h1 := (contDiff_infty_iff_fderiv.1 hf).2
  --> h1 : ContDiff ℝ ∞ (fderiv ℝ f)
  have h2 := (contDiff_infty_iff_fderiv.1 h1).2
  --> h2 : ContDiff ℝ ∞ (fderiv ℝ (fderiv ℝ f))
  have K := isCompact_closedBall (0 : E) (B + 1)
  --> K : IsCompact (Metric.closedBall 0 (B + 1))
  obtain ⟨a, ha⟩ := K.exists_bound_of_continuousOn hf.continuous.continuousOn
  --> a : ℝ;  ha : ∀ x ∈ Metric.closedBall 0 (B + 1), ‖f x‖ ≤ a
  obtain ⟨b, hb⟩ := K.exists_bound_of_continuousOn h1.continuous.continuousOn
  --> b : ℝ;  hb : ∀ x ∈ Metric.closedBall 0 (B + 1), ‖fderiv ℝ f x‖ ≤ b
  obtain ⟨c, hc⟩ := K.exists_bound_of_continuousOn (f := fderiv ℝ (fderiv ℝ f)) h2.continuous.continuousOn
  --> c : ℝ;  hc : ∀ x ∈ Metric.closedBall 0 (B + 1), ‖fderiv ℝ (fderiv ℝ f) x‖ ≤ c
  refine ⟨max 0 (max a (max b c)), le_max_left _ _, fun x h hx hh => ?_⟩
  --> x h : E;  hx : ‖x‖ ≤ B;  hh : ‖h‖ ≤ 1
  --> ⊢ |f x| ≤ max 0 (max a (max b c)) ∧ |f (x + h) - f x| ≤ max 0 (max a (max b c)) * ‖h‖ ∧ |f (x + h) - f x - D h f x| ≤ max 0 (max a (max b c)) * ‖h‖ ^ 2
  have sub : Metric.closedBall x ‖h‖ ⊆ Metric.closedBall 0 (B + 1) :=
    Metric.closedBall_subset_closedBall' (by simp; /-> ⊢ ‖h‖ + ‖x‖ ≤ B + 1 -/ linarith)
  have m1 : x ∈ Metric.closedBall x ‖h‖ := by simp
  have m2 : x + h ∈ Metric.closedBall x ‖h‖ := by simp
  have cv := convex_closedBall x ‖h‖
  --> cv : Convex ℝ (Metric.closedBall x ‖h‖)
  refine ⟨(ha x (sub m1)).trans (by simp), ?_, ?_⟩
  --> ⊢ |f (x + h) - f x| ≤ max 0 (max a (max b c)) * ‖h‖
  · simpa using cv.norm_image_sub_le_of_norm_fderiv_le (C := max 0 (max a (max b c))) (fun y _ => dif hf y)
      (fun y hy => (hb y (sub hy)).trans (by simp)) m1 m2
  --> ⊢ |f (x + h) - f x - D h f x| ≤ max 0 (max a (max b c)) * ‖h‖ ^ 2
  · have := cv.norm_image_sub_le_of_norm_fderiv_le' (φ := fderiv ℝ f x) (C := max 0 (max a (max b c)) * ‖h‖)
      (fun y _ => dif hf y) (fun y hy => (cv.norm_image_sub_le_of_norm_fderiv_le (C := max 0 (max a (max b c)))
        (fun y _ => dif h1 y) (fun y hy => (hc y (sub hy)).trans (by simp)) m1 hy).trans
          (mul_le_mul_of_nonneg_left (mem_closedBall_iff_norm.1 hy) (le_max_left _ _))) m1 m2
    --> this : ‖f (x + h) - f x - (fderiv ℝ f x) (x + h - x)‖ ≤ max 0 (max a (max b c)) * ‖h‖ * ‖x + h - x‖
    simpa [D, sq, mul_assoc] using this
end

section
variable {E : Type*} [MeasureSpace E] {f g : E → ℝ} {a b : ℝ}

/-- `f` is integrable, with integral `a`. -/
structure HI (f : E → ℝ) (a : ℝ) : Prop where
  int : Integrable f
  eq : ∫ x, f x = a

lemma hi (h : Integrable f) : HI f (∫ x, f x) := ⟨h, rfl⟩
lemma HI.add (h : HI f a) (k : HI g b) : HI (fun x => f x + g x) (a + b) :=
  ⟨h.1.add k.1, by rw [integral_add h.1 k.1, h.2, k.2]⟩
lemma HI.sub (h : HI f a) (k : HI g b) : HI (fun x => f x - g x) (a - b) :=
  ⟨h.1.sub k.1, by rw [integral_sub h.1 k.1, h.2, k.2]⟩
lemma HI.mul (h : HI f a) (c : ℝ) : HI (fun x => c * f x) (c * a) :=
  ⟨h.1.const_mul c, by rw [integral_const_mul, h.2]⟩
lemma HI.sum {ι : Type*} [Fintype ι] {f : ι → E → ℝ} {a : ι → ℝ} (h : ∀ i, HI (f i) (a i)) :
    HI (fun x => ∑ i, f i x) (∑ i, a i) := …  -- left out, as it's much like another proof
lemma HI.zero : HI (fun _ : E => 0) 0 := ⟨by simp, by simp⟩
lemma HI.le_ae (h : HI f a) (k : HI g b) (l : ∀ᵐ x, f x ≤ g x) : a ≤ b :=
  h.2 ▸ k.2 ▸ integral_mono_ae h.1 k.1 l
lemma HI.le (h : HI f a) (k : HI g b) (l : ∀ x, f x ≤ g x) : a ≤ b := h.le_ae k (ae_of_all _ l)
lemma HI.congr (h : HI f a) (l : ∀ x, f x = g x) (e : a = b) : HI g b := funext l ▸ e ▸ h
lemma HI.uniq (h : HI f a) (k : HI g b) (l : ∀ x, f x = g x) : a = b :=
  (h.congr l rfl).2.symm.trans k.2
lemma HI.shift [AddGroup E] [MeasurableAdd E] [(volume : Measure E).IsAddRightInvariant]
    (h : HI f a) (c : E) : HI (fun x => f (x + c)) a :=
  ⟨h.1.comp_add_right c, by rw [integral_add_right_eq_self, h.2]⟩

/-- Tonelli's theorem, in the form in which it is used. -/
lemma tonelli {α β : Type*} [MeasurableSpace α] [MeasurableSpace β] {μ : Measure α} {ν : Measure β}
    [SFinite μ] [SFinite ν] {F : α → β → ℝ} {G : α → ℝ} (hm : Measurable (uncurry F)) (h0 : ∀ x y, 0 ≤ F x y)
    (h1 : ∀ x, Integrable (F x) ν) (h2 : ∀ x, ∫ y, F x y ∂ν ≤ G x) (hG : Integrable G μ) :
    Integrable (uncurry F) (μ.prod ν) := by
  refine (integrable_prod_iff hm.aestronglyMeasurable).2 ⟨ae_of_all _ h1, ?_⟩
  --> ⊢ Integrable (fun x => ∫ (y : β), ‖uncurry F (x, y)‖ ∂ν) μ
  refine hG.mono' hm.aestronglyMeasurable.norm.integral_prod_right' (ae_of_all _ fun x => ?_)
  --> x : α  ⊢ ‖∫ (y : β), ‖uncurry F (x, y)‖ ∂ν‖ ≤ G x
  simpa [abs_of_nonneg (h0 _ _), abs_of_nonneg (integral_nonneg (μ := ν) (f := F x) (h0 x))] using h2 x
end

section
variable {E : Type*} [NormedAddCommGroup E] [NormedSpace ℝ E] [FiniteDimensional ℝ E] [MeasureSpace E]
  [BorelSpace E] [(volume : Measure E).IsAddHaarMeasure] {f g V : E → ℝ}

lemma Tst.hi (h : Tst f) : HI f (∫ x, f x) := ⟨h.1.continuous.integrable_of_hasCompactSupport h.2, rfl⟩
lemma Tst.hiV (h : Tst f) (hV : LocallyIntegrable V) : HI (fun x => V x * f x) (∫ x, V x * f x) :=
  ⟨hV.integrable_smul_right_of_hasCompactSupport h.1.continuous h.2, rfl⟩
lemma Tst.ibp (h : Tst f) (v : E) : HI (D v f) 0 := by
  refine ⟨(h.d v).hi.1, ?_⟩
  --> ⊢ ∫ (x : E), D v f x = 0
  simpa [D] using integral_mul_fderiv_eq_neg_fderiv_mul_of_integrable (μ := volume) (f := fun _ => (1 : ℝ)) (g := f) (v := v)
    (by simp) (by simpa [D] using (h.d v).hi.1) (by simpa using h.hi.1) (by simp) (fun x _ => dif h.1 x)
lemma tI (f : E → ℝ) (h : Tst f := by tst) : HI f (∫ x, f x) := h.hi
lemma tD (v : E) (f : E → ℝ) (h : Tst f := by tst) : HI (D v f) 0 := h.ibp v

lemma sq_int_le {p : ℝ → ℝ} (hp : Continuous p) : (∫ t in (0:ℝ)..1, p t) ^ 2 ≤ ∫ t in (0:ℝ)..1, p t ^ 2 := by
  set a := ∫ t in (0:ℝ)..1, p t with ha
  --> ⊢ a ^ 2 ≤ ∫ (t : ℝ) in 0..1, p t ^ 2
  have : ∫ t in (0:ℝ)..1, (2 * a * p t - a ^ 2) ≤ ∫ t in (0:ℝ)..1, p t ^ 2 :=
    intervalIntegral.integral_mono zero_le_one (Continuous.intervalIntegrable (by fun_prop) _ _)
      (Continuous.intervalIntegrable (by fun_prop) _ _) fun t => by nlinarith [sq_nonneg (p t - a)]
  rw [intervalIntegral.integral_sub (Continuous.intervalIntegrable (by fun_prop) _ _) (by simp)] at this
  --> this : (∫ (x : ℝ) in 0..1, 2 * a * p x) - ∫ (x : ℝ) in 0..1, a ^ 2 ≤ ∫ (t : ℝ) in 0..1, p t ^ 2
  simp [← ha] at this; /-> this : 2 * a * a ≤ (∫ (t : ℝ) in 0..1, p t ^ 2) + a ^ 2 -/ nlinarith

/-- A finite difference is bounded by the derivative. -/
lemma Tst.diff_le (h : Tst f) (v : E) : ∫ x, (f (x + v) - f x) ^ 2 ≤ ∫ x, D v f x ^ 2 := by
  have := h.1
  --> this : ContDiff ℝ ∞ f
  have e (t : ℝ) := (h.d v).sq.hi.shift (t • v)
  --> e : ∀ (t : ℝ), HI (fun x => D v f (x + t • v) ^ 2) (∫ (x : E), D v f x ^ 2)
  have I := tonelli (μ := volume.restrict (Ioc (0:ℝ) 1)) (ν := volume) (F := fun t x => D v f (x + t • v) ^ 2)
    (Continuous.measurable (by fun_prop)) (fun _ _ => sq_nonneg _) (fun t => (e t).1) (fun t => (e t).2.le)
    (integrable_const _)
  --> I : Integrable (uncurry fun t x => D v f (x + t • v) ^ 2) ((volume.restrict (Ioc 0 1)).prod volume)
  refine le_trans (integral_mono ((h.shift v).sub h).sq.hi.1 I.integral_prod_right fun x => ?_) ?_
  --> x : E
  --> ⊢ (f (x + v) - f x) ^ 2 ≤ ∫ (x_1 : ℝ) in Ioc 0 1, uncurry (fun t x => D v f (x + t • v) ^ 2) (x_1, x)
  · have k := sq_int_le (p := fun t => D v f (x + t • v)) (by fun_prop)
    --> k : (∫ (t : ℝ) in 0..1, D v f (x + t • v)) ^ 2 ≤ ∫ (t : ℝ) in 0..1, D v f (x + t • v) ^ 2
    rw [intervalIntegral.integral_eq_sub_of_hasDerivAt (fun t _ => D_line h.1 x v t)
      (Continuous.intervalIntegrable (by fun_prop) _ _), intervalIntegral.integral_of_le zero_le_one] at k
    --> k : (f (x + 1 • v) - f (x + 0 • v)) ^ 2 ≤ ∫ (x_1 : ℝ) in Ioc 0 1, D v f (x + x_1 • v) ^ 2 ∂volume
    simpa using k
  --> ⊢ ∫ (x : E), ∫ (x_1 : ℝ) in Ioc 0 1, uncurry (fun t x => D v f (x + t • v) ^ 2) (x_1, x) ≤ ∫ (x : E), D v f x ^ 2
  · simp only [uncurry]
    --> ⊢ ∫ (x : E), ∫ (x_1 : ℝ) in Ioc 0 1, D v f (x + x_1 • v) ^ 2 ≤ ∫ (x : E), D v f x ^ 2
    rw [← integral_integral_swap I]; /-> ⊢ ∫ (x : ℝ) in Ioc 0 1, ∫ (y : E), D v f (y + x • v) ^ 2 ≤ ∫ (x : E), D v f x ^ 2 -/ simp [fun t => (e t).2]
end

def ev (k : Fin 3) : Space := EuclideanSpace.single k 1
@[simp] lemma ev_apply (k c : Fin 3) : ev k c = if c = k then 1 else 0 := by simp [ev]
@[simp] lemma norm_ev (k : Fin 3) : ‖ev k‖ = 1 := by simp [ev]
lemma nsq (x : Space) : ‖x‖ ^ 2 = ∑ k, x k ^ 2 := by simp [EuclideanSpace.norm_sq_eq]
lemma inn (x y : Space) : ⟪x, y⟫ = ∑ k, x k * y k := by simp [PiLp.inner_apply, mul_comm]
lemma coord_le (x : Space) (k) : |x k| ≤ ‖x‖ := PiLp.norm_apply_le x k
lemma sum_ev (x : Space) : ∑ k, x k • ev k = x := by ext c; simp
@[fun_prop] lemma sm_coord (k : Fin 3) : Sm fun x : Space => x k := (EuclideanSpace.proj k : Space →L[ℝ] ℝ).contDiff

def sq2 (x : Space) : ℝ := ‖x‖ ^ 2
@[fun_prop] lemma sm_sq2 : Sm sq2 := contDiff_norm_sq ℝ
@[fun_prop] lemma cont_sq2 : Continuous sq2 := sm_sq2.continuous
lemma sq2_nonneg (x : Space) : 0 ≤ sq2 x := sq_nonneg _
@[simp] lemma sq2_zero : sq2 0 = 0 := by simp [sq2]
lemma sq2_eq (x : Space) : sq2 x = x 0 ^ 2 + x 1 ^ 2 + x 2 ^ 2 := by rw [sq2, nsq, Fin.sum_univ_three]
lemma D_coord (v : Space) (k) : D v (fun x : Space => x k) = fun _ => v k :=
  funext fun x => D_eq (sm_coord k) (by simpa using ((hasDerivAt_id (0:ℝ)).mul_const (v k)))
lemma D_sq2 (k) : D (ev k) sq2 = fun x => 2 * x k := by
  ext x; unfold D sq2; /-> x : Space  ⊢ (fderiv ℝ (fun x => ‖x‖ ^ 2) x) (ev k) = 2 * x.ofLp k -/ simp [fderiv_norm_sq_apply, inn]
lemma D_rad {φ : ℝ → ℝ} (h : Sm φ) (k) : D (ev k) (fun x => φ (sq2 x)) = fun x => deriv φ (sq2 x) * (2 * x k) := by
  rw [D_comp h sm_sq2, D_sq2]

lemma int_radial (f : ℝ → ℝ) : ∫ x : Space, f ‖x‖ = 4 * π * ∫ r in Ioi 0, r ^ 2 * f r := by
  rw [integral_fun_norm_addHaar]
  simp [Measure.real, ENNReal.toReal_ofReal (show 0 ≤ π * 4 / 3 by positivity)]; ring

lemma int_radial' {f p : ℝ → ℝ} {R : ℝ} (hR : 0 ≤ R) (h1 : ∀ r, R < r → f r = 0)
    (h2 : ∀ r, 0 < r → r < R → r ^ 2 * f r = p r) : ∫ x : Space, f ‖x‖ = 4 * π * ∫ r in (0:ℝ)..R, p r := by
  rw [int_radial, intervalIntegral.integral_of_le hR,
    setIntegral_eq_of_subset_of_forall_diff_eq_zero measurableSet_Ioi (Ioc_subset_Ioi_self : Ioc 0 R ⊆ _)
      (fun r hr => by simp [h1 r (by grind)]), integral_Ioc_eq_integral_Ioo, integral_Ioc_eq_integral_Ioo,
    setIntegral_congr_fun measurableSet_Ioo fun r hr => h2 r hr.1 hr.2]

def ρ : ℝ := 3 / (4 * π)
lemma ρ_pos : 0 < ρ := by unfold ρ; /-> ⊢ 0 < 3 / (4 * π) -/ positivity
/-- The points whose coordinates are all at least `d` inside the cube of side `L`. -/
def core (L d : ℝ) : Set Space := {y | ∀ k, d ≤ y k ∧ y k ≤ L - d}
abbrev cube (L : ℝ) := core L 0
lemma core_eq (L d : ℝ) : core L d = (WithLp.ofLp : Space → _) ⁻¹' Icc (fun _ => d) (fun _ => L - d) := by
  ext y; /-> y : Space  ⊢ y ∈ core L d ↔ y ∈ WithLp.ofLp ⁻¹' Icc (fun x => d) fun x => L - d -/ simp [core, Pi.le_def, forall_and]
lemma core_compact (L d : ℝ) : IsCompact (core L d) := by
  rw [core_eq]; /-> ⊢ IsCompact (WithLp.ofLp ⁻¹' Icc (fun x => d) fun x => L - d) -/ exact (PiLp.homeomorph 2 _).isCompact_preimage.2 isCompact_Icc
lemma core_meas (L d : ℝ) : MeasurableSet (core L d) := (core_compact L d).measurableSet
instance (L d : ℝ) : IsFiniteMeasure (volume.restrict (core L d)) :=
  isFiniteMeasure_restrict.2 (core_compact L d).measure_ne_top
lemma core_vol {L d : ℝ} (h : 2 * d ≤ L) : volume.real (core L d) = (L - 2 * d) ^ 3 := by
  rw [core_eq, Measure.real, (PiLp.volume_preserving_ofLp _).measure_preimage measurableSet_Icc.nullMeasurableSet,
    Real.volume_Icc_pi_toReal (fun _ => by linarith)]
  --> ⊢ ∏ i, (L - d - d) = (L - 2 * d) ^ 3
  simp; /-> ⊢ (L - d - d) ^ 3 = (L - 2 * d) ^ 3 -/ ring
lemma core_add {L d e : ℝ} {y h : Space} (hy : y ∈ core L d) (hh : ‖h‖ ≤ d - e) : y + h ∈ core L e := fun k => by
  --> ⊢ e ≤ (y + h).ofLp k ∧ (y + h).ofLp k ≤ L - e
  have := abs_le.1 ((coord_le h k).trans hh); have := hy k; simp; /-> this✝ : -(d - e) ≤ h.ofLp k ∧ h.ofLp k ≤ d - e;  this : d ≤ y.ofLp k ∧ y.ofLp k ≤ L - d  ⊢ e ≤ y.ofLp k + h.ofLp k ∧ y.ofLp k + h.ofLp k ≤ L - e -/ constructor <;> linarith
lemma core_near {L d e : ℝ} {y z : Space} (hy : y ∈ core L d) (hh : ‖z - y‖ ≤ d - e) : z ∈ core L e := by
  simpa using core_add hy hh
lemma core_mono {L d e : ℝ} {y : Space} (hy : y ∈ core L d) (hh : e ≤ d) : y ∈ core L e :=
  core_near hy (by simpa)

end Gas
end

noncomputable section
namespace Gas
open MeasureTheory Set Filter Topology Real Function
open scoped ContDiff RealInnerProductSpace

/-! ## Newton's theorem -/

lemma axial (F : ℝ → ℝ → ENNReal) (hF : Measurable (uncurry F)) :
    ∫⁻ h : Space, F (h 0) (sq2 h) = ∫⁻ u, ENNReal.ofReal π * ∫⁻ z in Ioo (-√u) (√u), F z u := by
  have m1 : MeasurePreserving (fun h : Space => (h 0, h 1, h 2)) :=
    (((MeasurePreserving.id (volume : Measure ℝ)).prod (volume_preserving_finTwoArrow ℝ)).comp
      (volume_preserving_piFinSuccAbove (fun _ : Fin 3 => ℝ) 0)).comp (PiLp.volume_preserving_ofLp _)
  have mG : Measurable fun p : ℝ × ℝ × ℝ => F p.1 (p.1 ^ 2 + p.2.1 ^ 2 + p.2.2 ^ 2) := by fun_prop
  simp only [sq2_eq]
  --> ⊢ ∫⁻ (h : Space), F (h.ofLp 0) (h.ofLp 0 ^ 2 + h.ofLp 1 ^ 2 + h.ofLp 2 ^ 2) = …
  rw [m1.lintegral_comp mG, Measure.volume_eq_prod, lintegral_prod _ mG.aemeasurable]
  --> ⊢ ∫⁻ (x : ℝ), ∫⁻ (y : ℝ × ℝ), F (x, y).1 ((x, y).1 ^ 2 + (x, y).2.1 ^ 2 + (x, y).2.2 ^ 2) ∂volume ∂volume = …
  have e (z : ℝ) : ∫⁻ p : ℝ × ℝ, F z (z ^ 2 + p.1 ^ 2 + p.2 ^ 2) =
      ∫⁻ u, ENNReal.ofReal π * if z ^ 2 < u then F z u else 0 := by
    have e1 (p : ℝ × ℝ) : z ^ 2 + (p.1 * cos p.2) ^ 2 + (p.1 * sin p.2) ^ 2 = z ^ 2 + p.1 ^ 2 := by
      linear_combination p.1 ^ 2 * sin_sq_add_cos_sq p.2
    have e2 : (fun r : ℝ => z ^ 2 + r ^ 2) '' Ioi 0 = Ioi (z ^ 2) := by
      ext u; constructor
      --> u : ℝ  ⊢ u ∈ (fun r => z ^ 2 + r ^ 2) '' Ioi 0 → u ∈ Ioi (z ^ 2)
      · rintro ⟨r, hr, rfl⟩; /-> r : ℝ;  hr : r ∈ Ioi 0  ⊢ (fun r => z ^ 2 + r ^ 2) r ∈ Ioi (z ^ 2) -/ simpa using pow_pos hr 2
      --> u : ℝ  ⊢ u ∈ Ioi (z ^ 2) → u ∈ (fun r => z ^ 2 + r ^ 2) '' Ioi 0
      · intro (hu : _ < u); /-> hu : z ^ 2 < u -/ exact ⟨√(u - z ^ 2), by simpa, by simp [sq_sqrt (sub_nonneg.2 hu.le)]⟩
    have e3 := lintegral_image_eq_lintegral_abs_deriv_mul (s := Ioi 0) (f := fun r : ℝ => z ^ 2 + r ^ 2) (f' := fun r => 2 * r)
      measurableSet_Ioi (fun r _ => HasDerivAt.hasDerivWithinAt (by simpa using hasDerivAt_pow 2 r))
      (fun a (ha : 0 < a) b (hb : 0 < b) h => by simp only at h; nlinarith) (F z)
    --> e3 : ∫⁻ (x : ℝ) in (fun r => z ^ 2 + r ^ 2) '' Ioi 0, F z x = ∫⁻ (x : ℝ) in Ioi 0, ENNReal.ofReal |2 * x| * F z (z ^ 2 + x ^ 2)
    rw [e2, ← lintegral_indicator measurableSet_Ioi] at e3
    --> e3 : ∫⁻ (a : ℝ), (Ioi (z ^ 2)).indicator (F z) a = …
    simp only [indicator, mem_Ioi] at e3
    --> e3 : (∫⁻ (a : ℝ), if z ^ 2 < a then F z a else 0) = …
    rw [lintegral_const_mul' _ _ (by simp), e3, ← lintegral_comp_polarCoord_symm]
    --> ⊢ ∫⁻ (p : ℝ × ℝ) in polarCoord.target, ENNReal.ofReal p.1 • F z (z ^ 2 + (↑polarCoord.symm p).1 ^ 2 + (↑polarCoord.symm p).2 ^ 2) = ENNReal.ofReal π * ∫⁻ (x : ℝ) in Ioi 0, ENNReal.ofReal |2 * x| * F z (z ^ 2 + x ^ 2)
    simp only [polarCoord_symm_apply, e1, polarCoord_target]
    --> ⊢ ∫⁻ (p : ℝ × ℝ) in Ioi 0 ×ˢ Ioo (-π) π, ENNReal.ofReal p.1 • F z (z ^ 2 + p.1 ^ 2) = …
    rw [Measure.volume_eq_prod, ← Measure.prod_restrict, lintegral_prod _ (by simp only [smul_eq_mul]; /-> ⊢ AEMeasurable (fun p => ENNReal.ofReal p.1 * F z (z ^ 2 + p.1 ^ 2)) ((volume.restrict (Ioi 0)).prod (volume.restrict (Ioo (-π) π))) -/ fun_prop),
      ← lintegral_const_mul' _ _ (by simp)]
    --> ⊢ ∫⁻ (x : ℝ) in Ioi 0, ∫⁻ (y : ℝ) in Ioo (-π) π, ENNReal.ofReal (x, y).1 • F z (z ^ 2 + (x, y).1 ^ 2) = ∫⁻ (a : ℝ) in Ioi 0, ENNReal.ofReal π * (ENNReal.ofReal |2 * a| * F z (z ^ 2 + a ^ 2))
    refine setLIntegral_congr_fun measurableSet_Ioi fun r (hr : 0 < r) => ?_
    --> r : ℝ;  hr : 0 < r
    --> ⊢ ∫⁻ (y : ℝ) in Ioo (-π) π, ENNReal.ofReal (r, y).1 • F z (z ^ 2 + (r, y).1 ^ 2) = ENNReal.ofReal π * (ENNReal.ofReal |2 * r| * F z (z ^ 2 + r ^ 2))
    simp [abs_of_pos hr, ← two_mul]; /-> ⊢ ENNReal.ofReal r * F z (z ^ 2 + r ^ 2) * (2 * ENNReal.ofReal π) = ENNReal.ofReal π * (2 * ENNReal.ofReal r * F z (z ^ 2 + r ^ 2)) -/ ring
  simp only [e]
  --> ⊢ ∫⁻ (x : ℝ), ∫⁻ (u : ℝ), ENNReal.ofReal π * if x ^ 2 < u then F x u else 0 ∂volume = …
  rw [lintegral_lintegral_swap]
  --> ⊢ ∫⁻ (y : ℝ), ∫⁻ (x : ℝ), ENNReal.ofReal π * if x ^ 2 < y then F x y else 0 ∂volume = …
  · congr 1; ext u
    --> u : ℝ  ⊢ ∫⁻ (x : ℝ), ENNReal.ofReal π * if x ^ 2 < u then F x u else 0 ∂volume = …
    rw [lintegral_const_mul' _ _ (by simp), ← lintegral_indicator measurableSet_Ioo]
    --> ⊢ ENNReal.ofReal π * ∫⁻ (a : ℝ), if a ^ 2 < u then F a u else 0 ∂volume = ENNReal.ofReal π * ∫⁻ (a : ℝ), (Ioo (-√u) √u).indicator (fun z => F z u) a
    simp only [indicator, mem_Ioo, Real.sq_lt]
  --> ⊢ AEMeasurable (uncurry fun x u => ENNReal.ofReal π * if x ^ 2 < u then F x u else 0) (volume.prod volume)
  · exact (Measurable.const_mul (Measurable.ite (measurableSet_lt (by fun_prop) (by fun_prop)) hF measurable_const) _).aemeasurable

lemma shell_int {a s : ℝ} (ha : 0 < a) (hs : 0 < s) (hne : s ≠ a) :
    ∫⁻ z in Ioo (-s) s, ENNReal.ofReal (1 / √(a ^ 2 + 2 * a * z + s ^ 2)) =
    ∫⁻ z in Ioo (-s) s, ENNReal.ofReal (1 / max a s) := by
  have le : -s ≤ s := by linarith
  have pos : ∀ z ∈ Icc (-s) s, 0 < a ^ 2 + 2 * a * z + s ^ 2 := fun z hz => by
    --> z : ℝ;  hz : z ∈ Icc (-s) s  ⊢ 0 < a ^ 2 + 2 * a * z + s ^ 2
    nlinarith [sq_pos_of_ne_zero (sub_ne_zero.2 hne), hz.1]
  have c : ContinuousOn (fun z => 1 / √(a ^ 2 + 2 * a * z + s ^ 2)) (Icc (-s) s) :=
    continuousOn_const.div (by fun_prop) fun z hz => (sqrt_pos.2 (pos z hz)).ne'
  rw [← ofReal_integral_eq_lintegral_ofReal (c.integrableOn_Icc.mono_set Ioo_subset_Icc_self)
    (ae_of_all _ fun z => by simp), ← integral_Ioc_eq_integral_Ioo, ← intervalIntegral.integral_of_le le,
    intervalIntegral.integral_eq_sub_of_hasDerivAt (f := fun z => √(a ^ 2 + 2 * a * z + s ^ 2) / a) _
      (c.intervalIntegrable_of_Icc le), setLIntegral_const, Real.volume_Ioo, ← ENNReal.ofReal_mul (by positivity)]
  --> ⊢ ENNReal.ofReal (√(a ^ 2 + 2 * a * s + s ^ 2) / a - √(a ^ 2 + 2 * a * -s + s ^ 2) / a) = ENNReal.ofReal (1 / max a s * (s - -s))
  · congr 1
    --> ⊢ √(a ^ 2 + 2 * a * s + s ^ 2) / a - √(a ^ 2 + 2 * a * -s + s ^ 2) / a = 1 / max a s * (s - -s)
    rw [show a ^ 2 + 2 * a * s + s ^ 2 = (a + s) ^ 2 by ring, show a ^ 2 + 2 * a * -s + s ^ 2 = (a - s) ^ 2 by ring,
      sqrt_sq (by positivity), sqrt_sq_eq_abs]
    --> ⊢ (a + s) / a - |a - s| / a = 1 / max a s * (s - -s)
    rcases le_total a s with h | h
    --> h : a ≤ s
    · rw [max_eq_right h, abs_of_nonpos (by linarith)]; field_simp; /-> ⊢ a + s - -(a - s) = a * (1 - -1) -/ ring
    --> h : s ≤ a
    · rw [max_eq_left h, abs_of_nonneg (by linarith)]; field_simp; /-> ⊢ a + s - (a - s) = s * (1 - -1) -/ ring
  --> ⊢ ∀ x ∈ uIcc (-s) s, HasDerivAt (fun z => √(a ^ 2 + 2 * a * z + s ^ 2) / a) (1 / √(a ^ 2 + 2 * a * x + s ^ 2)) x
  · intro z hz
    --> z : ℝ;  hz : z ∈ uIcc (-s) s
    --> ⊢ HasDerivAt (fun z => √(a ^ 2 + 2 * a * z + s ^ 2) / a) (1 / √(a ^ 2 + 2 * a * z + s ^ 2)) z
    have p := pos z (uIcc_of_le le ▸ hz)
    --> p : 0 < a ^ 2 + 2 * a * z + s ^ 2
    refine ((((((hasDerivAt_id' z).const_mul (2 * a)).const_add (a ^ 2)).add_const (s ^ 2)).sqrt p.ne').div_const a).congr_deriv ?_
    --> ⊢ 2 * a * 1 / (2 * √(a ^ 2 + 2 * a * z + s ^ 2)) / a = 1 / √(a ^ 2 + 2 * a * z + s ^ 2)
    field_simp

lemma coul_loc : LocallyIntegrable fun x : Space => 1 / ‖x‖ :=
  locallyIntegrable_of_norm_le_rpow (C := 1) (α := 1) (by simp) (by simp)
    (ae_of_all _ fun x => by simp [rpow_neg_one]) (Measurable.aestronglyMeasurable (by fun_prop))

lemma loc_shift {E : Type*} [NormedAddCommGroup E] [NormedSpace ℝ E] [FiniteDimensional ℝ E] [MeasureSpace E]
    [BorelSpace E] [(volume : Measure E).IsAddHaarMeasure] {V : E → ℝ} (h : LocallyIntegrable V) (a : E) :
    LocallyIntegrable fun x => V (x + a) :=
  (locallyIntegrable_map_homeomorph (Homeomorph.addRight a) (f := V)).1 (by simpa [map_add_right_eq_self] using h)

/-- A radial probability density in the ball of radius `R`. -/
structure Rad (m : Space → ℝ) (R : ℝ) : Prop where
  cont : Continuous m
  nn : ∀ x, 0 ≤ m x
  rad : ∀ x y, ‖x‖ = ‖y‖ → m x = m y
  supp : ∀ x, m x ≠ 0 → ‖x‖ ≤ R
  one : ∫ x, m x = 1

def mom (m : Space → ℝ) : ℝ := ∫ h, m h * sq2 h
def pot (m : Space → ℝ) (x : Space) : ℝ := ∫ h, m h * (1 / ‖h + x‖)

namespace Rad
variable {m : Space → ℝ} {R : ℝ} (H : Rad m R)
include H
lemma cs : HasCompactSupport m :=
  HasCompactSupport.intro (isCompact_closedBall 0 R) fun x hx => by_contra fun h => hx (by simpa using H.supp x h)
lemma hi {f : Space → ℝ} (hf : Continuous f) : HI (fun h => m h * f h) (∫ h, m h * f h) :=
  ⟨(H.cont.mul hf).integrable_of_hasCompactSupport H.cs.mul_right, rfl⟩
lemma hi1 : HI m 1 := ⟨H.cont.integrable_of_hasCompactSupport H.cs, H.one⟩
lemma himom : HI (fun h => m h * sq2 h) (mom m) := H.hi cont_sq2
lemma hipot (x : Space) : HI (fun h => m h * (1 / ‖h + x‖)) (pot m x) :=
  ⟨(loc_shift coul_loc x).integrable_smul_left_of_hasCompactSupport H.cont H.cs, rfl⟩
lemma mul_le {h : Space} {a b : ℝ} (k : m h ≠ 0 → a ≤ b) : m h * a ≤ m h * b := by
  by_cases e : m h = 0
  --> e : m h = 0
  · simp [e]
  --> e : ¬m h = 0
  · exact mul_le_mul_of_nonneg_left (k e) (H.nn h)
lemma mom_le : mom m ≤ R ^ 2 := by
  simpa using H.himom.le (H.hi1.mul (R ^ 2)) fun h =>
    (H.mul_le fun e => pow_le_pow_left₀ (norm_nonneg _) (H.supp h e) 2).trans (mul_comm _ _).le
lemma rot (f : ℝ → ℝ → ℝ) {x y : Space} (e : ‖x‖ = ‖y‖) :
    ∫ h, m h * f ⟪h, x⟫ (sq2 h) = ∫ h, m h * f ⟪h, y⟫ (sq2 h) := by
  obtain ⟨T, rfl⟩ : ∃ T : Space ≃ₗᵢ[ℝ] Space, T x = y := ⟨_, Submodule.reflection_sub e⟩
  --> ⊢ ∫ (h : Space), m h * f ⟪h, x⟫ (sq2 h) = ∫ (h : Space), m h * f ⟪h, T x⟫ (sq2 h)
  conv_rhs => rw [← T.measurePreserving.integral_comp T.toHomeomorph.measurableEmbedding]
  --> ⊢ ∫ (h : Space), m h * f ⟪h, x⟫ (sq2 h) = ∫ (x_1 : Space), m (T x_1) * f ⟪T x_1, T x⟫ (sq2 (T x_1)) ∂volume
  simp [sq2, fun h => H.rad (T h) h (by simp)]

lemma newton {x : Space} (hx : x ≠ 0) : HI (fun h => m h * (1 / max ‖x‖ ‖h‖)) (pot m x) := by
  have ha := norm_pos_iff.2 hx
  --> ha : 0 < ‖x‖
  have I := H.hi (f := fun h => 1 / max ‖x‖ ‖h‖) (continuous_const.div (by fun_prop) fun h => by positivity)
  --> I : HI (fun h => m h * (1 / max ‖x‖ ‖h‖)) (∫ (h : Space), m h * (1 / max ‖x‖ ‖h‖))
  refine ⟨I.1, ?_⟩
  --> ⊢ ∫ (x_1 : Space), m x_1 * (1 / max ‖x‖ ‖x_1‖) = pot m x
  have e1 := H.rot (fun z u => 1 / √(‖x‖ ^ 2 + 2 * z + u)) (x := x) (y := ‖x‖ • ev 0) (by simp [norm_smul])
  --> e1 : ∫ (h : Space), m h * (1 / √(‖x‖ ^ 2 + 2 * ⟪h, x⟫ + sq2 h)) = ∫ (h : Space), m h * (1 / √(‖x‖ ^ 2 + 2 * ⟪h, ‖x‖ • ev 0⟫ + sq2 h))
  have e2 (h : Space) : √(‖x‖ ^ 2 + 2 * ⟪h, x⟫ + sq2 h) = ‖h + x‖ := by
    rw [← sqrt_sq (norm_nonneg (h + x)), norm_add_sq_real, sq2]; /-> ⊢ √(‖x‖ ^ 2 + 2 * ⟪h, x⟫ + ‖h‖ ^ 2) = √(‖h‖ ^ 2 + 2 * ⟪h, x⟫ + ‖x‖ ^ 2) -/ ring_nf
  have e3 (h : Space) : 2 * ⟪h, ‖x‖ • ev 0⟫ = 2 * ‖x‖ * h 0 := by simp [inn]; /-> ⊢ 2 * (h.ofLp 0 * ‖x‖) = 2 * ‖x‖ * h.ofLp 0 -/ ring
  have e4 (h : Space) : √(sq2 h) = ‖h‖ := by simp [sq2]
  have e5 (h : Space) : m (‖h‖ • ev 0) = m h := H.rad _ _ (by simp [norm_smul])
  simp only [e2, e3] at e1
  --> e1 : ∫ (h : Space), m h * (1 / ‖h + x‖) = ∫ (h : Space), m h * (1 / √(‖x‖ ^ 2 + 2 * ‖x‖ * h.ofLp 0 + sq2 h))
  have := H.cont.measurable
  --> this : Measurable m
  have a1 := axial (fun z u => .ofReal (m (√u • ev 0) * (1 / √(‖x‖ ^ 2 + 2 * ‖x‖ * z + u)))) (by fun_prop)
  --> a1 : ∫⁻ (h : Space), ENNReal.ofReal (m (√(sq2 h) • ev 0) * (1 / √(‖x‖ ^ 2 + 2 * ‖x‖ * h.ofLp 0 + sq2 h))) = ∫⁻ (u : ℝ), ENNReal.ofReal π * ∫⁻ (z : ℝ) in Ioo (-√u) √u, ENNReal.ofReal (m (√u • ev 0) * (1 / √(‖x‖ ^ 2 + 2 * ‖x‖ * z + u)))
  have a2 := axial (fun z u => .ofReal (m (√u • ev 0) * (1 / max ‖x‖ √u))) (by fun_prop)
  --> a2 : ∫⁻ (h : Space), ENNReal.ofReal (m (√(sq2 h) • ev 0) * (1 / max ‖x‖ √(sq2 h))) = ∫⁻ (u : ℝ), ENNReal.ofReal π * ∫⁻ (z : ℝ) in Ioo (-√u) √u, ENNReal.ofReal (m (√u • ev 0) * (1 / max ‖x‖ √u))
  simp only [e4, e5] at a1 a2
  --> a1 : ∫⁻ (h : Space), ENNReal.ofReal (m h * …) = …
  --> a2 : ∫⁻ (h : Space), ENNReal.ofReal (m h * (1 / max ‖x‖ ‖h‖)) = …
  rw [pot, e1, integral_eq_lintegral_of_nonneg_ae (ae_of_all _ fun h => mul_nonneg (H.nn h) (by positivity)) I.1.1,
    integral_eq_lintegral_of_nonneg_ae (ae_of_all _ fun h => mul_nonneg (H.nn h) (by positivity))
      (Measurable.aestronglyMeasurable (by fun_prop)), a1, a2]
  --> ⊢ (∫⁻ (u : ℝ), ENNReal.ofReal π * ∫⁻ (z : ℝ) in Ioo (-√u) √u, ENNReal.ofReal (m (√u • ev 0) * (1 / max ‖x‖ √u))).toReal = (∫⁻ (u : ℝ), ENNReal.ofReal π * ∫⁻ (z : ℝ) in Ioo (-√u) √u, ENNReal.ofReal (m (√u • ev 0) * (1 / √(‖x‖ ^ 2 + 2 * ‖x‖ * z + u)))).toReal
  congr 1; apply lintegral_congr_ae
  --> ⊢ (fun a => ENNReal.ofReal π * ∫⁻ (z : ℝ) in Ioo (-√a) √a, ENNReal.ofReal (m (√a • ev 0) * (1 / max ‖x‖ √a))) =ᵐ[volume] fun a => ENNReal.ofReal π * ∫⁻ (z : ℝ) in Ioo (-√a) √a, ENNReal.ofReal (m (√a • ev 0) * (1 / √(‖x‖ ^ 2 + 2 * ‖x‖ * z + a)))
  filter_upwards [Measure.ae_ne volume (‖x‖ ^ 2)] with u hu
  --> u : ℝ;  hu : u ≠ ‖x‖ ^ 2
  --> ⊢ ENNReal.ofReal π * ∫⁻ (z : ℝ) in Ioo (-√u) √u, ENNReal.ofReal (m (√u • ev 0) * (1 / max ‖x‖ √u)) = ENNReal.ofReal π * ∫⁻ (z : ℝ) in Ioo (-√u) √u, ENNReal.ofReal (m (√u • ev 0) * (1 / √(‖x‖ ^ 2 + 2 * ‖x‖ * z + u)))
  rcases le_or_gt u 0 with h | h
  --> h : u ≤ 0
  · simp [sqrt_eq_zero_of_nonpos h]
  --> h : 0 < u
  have := shell_int ha (sqrt_pos.2 h) (fun e => hu (by rw [← e, sq_sqrt h.le]))
  --> this : ∫⁻ (z : ℝ) in Ioo (-√u) √u, ENNReal.ofReal (1 / √(‖x‖ ^ 2 + 2 * ‖x‖ * z + √u ^ 2)) = ∫⁻ (z : ℝ) in Ioo (-√u) √u, ENNReal.ofReal (1 / max ‖x‖ √u)
  rw [sq_sqrt h.le] at this
  --> this : ∫⁻ (z : ℝ) in Ioo (-√u) √u, ENNReal.ofReal (1 / √(‖x‖ ^ 2 + 2 * ‖x‖ * z + u)) = …
  simp only [ENNReal.ofReal_mul (H.nn _)]
  --> ⊢ ENNReal.ofReal π * ∫⁻ (z : ℝ) in Ioo (-√u) √u, ENNReal.ofReal (m (√u • ev 0)) * ENNReal.ofReal (1 / max ‖x‖ √u) = ENNReal.ofReal π * ∫⁻ (z : ℝ) in Ioo (-√u) √u, ENNReal.ofReal (m (√u • ev 0)) * ENNReal.ofReal (1 / √(‖x‖ ^ 2 + 2 * ‖x‖ * z + u))
  rw [lintegral_const_mul' _ _ (by simp), lintegral_const_mul' _ _ (by simp), this]

lemma pot_nn (x : Space) : 0 ≤ pot m x := integral_nonneg fun h => mul_nonneg (H.nn h) (by positivity)
lemma pot_le_max {x : Space} (hx : x ≠ 0) {a : ℝ} (ha : ∀ h, m h ≠ 0 → a ≤ ‖h‖) : pot m x ≤ 1 / max ‖x‖ a := by
  have := norm_pos_iff.2 hx
  --> this : 0 < ‖x‖
  simpa using (H.newton hx).le (H.hi1.mul (1 / max ‖x‖ a)) fun h =>
    (H.mul_le fun e => by have := ha h e; gcongr).trans (mul_comm _ _).le
lemma pot_le {x : Space} (hx : x ≠ 0) : pot m x ≤ 1 / ‖x‖ := by
  simpa using H.pot_le_max hx (a := 0) (by simp)
lemma pot_le_zero (x : Space) : pot m x ≤ pot m 0 := by
  by_cases hx : x = 0
  --> hx : x = 0
  · rw [hx]
  --> hx : ¬x = 0
  refine (H.newton hx).le_ae (H.hipot 0) ?_
  --> ⊢ ∀ᵐ (x_1 : Space), m x_1 * (1 / max ‖x‖ ‖x_1‖) ≤ m x_1 * (1 / ‖x_1 + 0‖)
  filter_upwards [Measure.ae_ne volume 0] with h hh
  --> h : Space;  hh : h ≠ 0  ⊢ m h * (1 / max ‖x‖ ‖h‖) ≤ m h * (1 / ‖h + 0‖)
  exact H.mul_le fun _ => one_div_le_one_div_of_le (by simpa) (by simp)
lemma pot_inside {x : Space} (ha : ∀ h, m h ≠ 0 → ‖x‖ ≤ ‖h‖) : pot m x = pot m 0 := by
  by_cases hx : x = 0
  --> hx : x = 0
  · rw [hx]
  --> hx : ¬x = 0
  refine (H.newton hx).uniq (H.hipot 0) fun h => ?_
  --> h : Space  ⊢ m h * (1 / max ‖x‖ ‖h‖) = m h * (1 / ‖h + 0‖)
  by_cases e : m h = 0
  --> e : m h = 0
  · simp [e]
  --> e : ¬m h = 0
  · simp [ha h e]

lemma first (x : Space) : HI (fun h => m h * ⟪h, x⟫) 0 := by
  refine ⟨(H.hi (by fun_prop)).1, ?_⟩
  --> ⊢ ∫ (x_1 : Space), m x_1 * ⟪x_1, x⟫ = 0
  have := H.rot (fun z _ => z) (norm_neg x)
  --> this : ∫ (h : Space), m h * ⟪h, -x⟫ = ∫ (h : Space), m h * ⟪h, x⟫
  simp [integral_neg] at this; /-> this : -∫ (a : Space), m a * ⟪a, x⟫ = ∫ (h : Space), m h * ⟪h, x⟫ -/ linarith
lemma second (x : Space) : HI (fun h => m h * ⟪h, x⟫ ^ 2) (sq2 x * (mom m / 3)) := by
  have I (x : Space) := H.hi (f := fun h => ⟪h, x⟫ ^ 2) (by fun_prop)
  --> I : ∀ (x : Space), HI (fun h => m h * ⟪h, x⟫ ^ 2) (∫ (h : Space), m h * ⟪h, x⟫ ^ 2)
  refine ⟨(I x).1, ?_⟩
  --> ⊢ ∫ (x_1 : Space), m x_1 * ⟪x_1, x⟫ ^ 2 = sq2 x * (mom m / 3)
  have k (c : Fin 3) := (I (‖x‖ • ev c)).congr (fun _ => rfl) (H.rot (fun z _ => z ^ 2) (y := x) (by simp [norm_smul]))
  --> k : ∀ (c : Fin 3), HI (fun x_1 => m x_1 * ⟪x_1, ‖x‖ • ev c⟫ ^ 2) (∫ (h : Space), m h * ⟪h, x⟫ ^ 2)
  have := (HI.sum k).uniq (H.himom.mul (‖x‖ ^ 2)) fun h => by simp [inn, Fin.sum_univ_three, sq2_eq]; /-> h : Space  ⊢ m h * (h.ofLp 0 * ‖x‖) ^ 2 + m h * (h.ofLp 1 * ‖x‖) ^ 2 + m h * (h.ofLp 2 * ‖x‖) ^ 2 = ‖x‖ ^ 2 * (m h * (h.ofLp 0 ^ 2 + h.ofLp 1 ^ 2 + h.ofLp 2 ^ 2)) -/ ring
  --> this : ∑ i, ∫ (h : Space), m h * ⟪h, x⟫ ^ 2 = ‖x‖ ^ 2 * mom m
  simp at this; unfold sq2; /-> this : 3 * ∫ (h : Space), m h * ⟪h, x⟫ ^ 2 = ‖x‖ ^ 2 * mom m  ⊢ ∫ (x_1 : Space), m x_1 * ⟪x_1, x⟫ ^ 2 = ‖x‖ ^ 2 * (mom m / 3) -/ linarith
lemma second' (a b : Fin 3) : HI (fun h => m h * (h a * h b)) (if a = b then mom m / 3 else 0) := by
  refine (((H.second (ev a + ev b)).sub (H.second (ev a - ev b))).mul (1 / 4)).congr (fun h => ?_) ?_
  --> h : Space
  --> ⊢ 1 / 4 * (m h * ⟪h, ev a + ev b⟫ ^ 2 - m h * ⟪h, ev a - ev b⟫ ^ 2) = m h * (h.ofLp a * h.ofLp b)
  · simp only [inner_add_right, inner_sub_right]; simp [inn]; /-> ⊢ 4⁻¹ * (m h * (h.ofLp a + h.ofLp b) ^ 2 - m h * (h.ofLp a - h.ofLp b) ^ 2) = m h * (h.ofLp a * h.ofLp b) -/ ring
  --> ⊢ 1 / 4 * (sq2 (ev a + ev b) * (mom m / 3) - sq2 (ev a - ev b) * (mom m / 3)) = if a = b then mom m / 3 else 0
  · fin_cases a <;> fin_cases b <;> simp [sq2_eq] <;> ring

/-- Smearing commutes with an integral over the position of the other charge. -/
lemma swap {α : Type*} [MeasurableSpace α] {μ : Measure α} [SFinite μ] {w : α → ℝ} {z : α → Space}
    (hw : Integrable w μ) (mw : Measurable w) (w0 : ∀ x, 0 ≤ w x) (mz : Measurable z) :
    Integrable (fun x => pot m (z x) * w x) μ ∧
      HI (fun h => m h * ∫ x, 1 / ‖h + z x‖ * w x ∂μ) (∫ x, pot m (z x) * w x ∂μ) := by
  have := H.cont.measurable
  --> this : Measurable m
  have I := tonelli (μ := μ) (ν := volume) (F := fun x h => m h * (1 / ‖h + z x‖) * w x) (by fun_prop)
    (fun x h => by have := H.nn h; have := w0 x; positivity) (fun x => (H.hipot _).1.mul_const _)
    (fun x => by rw [integral_mul_const]; exact mul_le_mul_of_nonneg_right (H.pot_le_zero _) (w0 x)) (hw.const_mul _)
  --> I : Integrable (uncurry fun x h => m h * (1 / ‖h + z x‖) * w x) (μ.prod volume)
  refine ⟨by simpa only [uncurry, integral_mul_const, pot] using I.integral_prod_left,
    by simpa only [uncurry, mul_assoc, integral_const_mul] using I.integral_prod_right, ?_⟩
  --> ⊢ ∫ (x : Space), m x * ∫ (x_1 : α), 1 / ‖x + z x_1‖ * w x_1 ∂μ = ∫ (x : α), pot m (z x) * w x ∂μ
  simp only [pot, ← integral_mul_const, ← integral_const_mul, ← mul_assoc]
  --> ⊢ ∫ (x : Space), ∫ (a : α), m x * (1 / ‖x + z a‖) * w a ∂μ = ∫ (x : α), ∫ (a : Space), m a * (1 / ‖a + z x‖) * w x ∂μ
  exact (integral_integral_swap I).symm
end Rad

lemma shell_exists {a b : ℝ} (ha : 0 ≤ a) (hb : a < b) : ∃ m, Rad m b ∧ ∀ h, m h ≠ 0 → a ≤ ‖h‖ := by
  let f : Space → ℝ := fun h => max 0 (min (‖h‖ - a) (b - ‖h‖))
  have s (h) (k : f h ≠ 0) : a ≤ ‖h‖ ∧ ‖h‖ ≤ b := by simp [f] at k; /-> k : a < ‖h‖ ∧ ‖h‖ < b -/ exact ⟨k.1.le, k.2.le⟩
  have p : 0 < ∫ h, f h := Continuous.integral_pos_of_hasCompactSupport_nonneg_nonzero (x := ((a + b) / 2) • ev 0) (by fun_prop)
    (HasCompactSupport.intro (isCompact_closedBall 0 b) fun x hx => by_contra fun h => hx (by simpa using (s x h).2))
    (fun h => le_max_left _ _) (by simp [f, norm_smul, abs_of_pos (show 0 < a + b by linarith)]; /-> ⊢ a < (a + b) / 2 ∧ (a + b) / 2 < b -/ constructor <;> linarith)
  exact ⟨fun h => f h / ∫ h, f h, ⟨by fun_prop, fun h => by positivity, fun x y e => by simp only [f, e],
    fun h k => (s h (left_ne_zero_of_mul k)).2, by rw [integral_div, div_self p.ne']⟩, fun h k => (s h (left_ne_zero_of_mul k)).1⟩

/-- The potential of the background. -/
def U0 (L : ℝ) (x : Space) : ℝ := ρ * ∫ y in cube L, 1 / ‖x - y‖

lemma coul_on (x : Space) {K : Set Space} (hK : IsCompact K) : IntegrableOn (fun y => 1 / ‖x - y‖) K := by
  simpa only [← sub_eq_add_neg, norm_sub_rev] using (loc_shift coul_loc (-x)).integrableOn_isCompact hK

lemma HI.refl {f : Space → ℝ} {a : ℝ} (h : HI f a) (x : Space) : HI (fun y => f (x - y)) a :=
  ⟨h.1.comp_sub_left x, by rw [integral_sub_left_eq_self, h.2]⟩

lemma defect {s : ℝ} (hs : 0 < s) : HI (fun y : Space => max (1 / ‖y‖ - 1 / s) 0) (2 * π / 3 * s ^ 2) := by
  have : ∫ y : Space, max (1 / ‖y‖ - 1 / s) 0 = 2 * π / 3 * s ^ 2 := by
    rw [int_radial' (f := fun r => max (1 / r - 1 / s) 0) (p := fun r => r - r ^ 2 / s) hs.le,
      intervalIntegral.integral_sub (by simp) (Continuous.intervalIntegrable (by fun_prop) _ _)]
    --> ⊢ 4 * π * ((∫ (x : ℝ) in 0..s, x) - ∫ (x : ℝ) in 0..s, x ^ 2 / s) = 2 * π / 3 * s ^ 2
    · simp; field_simp; /-> ⊢ 4 * (2 + 1 - 2) * 3 = 2 ^ 2 * (2 + 1) -/ ring
    --> ⊢ ∀ (r : ℝ), s < r → max (1 / r - 1 / s) 0 = 0
    · exact fun r hr => max_eq_right (sub_nonpos.2 (one_div_le_one_div_of_le hs hr.le))
    --> ⊢ ∀ (r : ℝ), 0 < r → r < s → r ^ 2 * max (1 / r - 1 / s) 0 = r - r ^ 2 / s
    · intro r h0 hr; rw [max_eq_left (sub_nonneg.2 (one_div_le_one_div_of_le h0 hr.le))]; /-> r : ℝ;  h0 : 0 < r;  hr : r < s  ⊢ r ^ 2 * (1 / r - 1 / s) = r - r ^ 2 / s -/ field_simp
  exact ⟨Integrable.of_integral_ne_zero (by rw [this]; positivity), this⟩

lemma cap_int (L : ℝ) (x : Space) {s : ℝ} (hs : 0 < s) : IntegrableOn (fun y => 1 / max ‖x - y‖ s) (cube L) :=
  (continuous_const.div (by fun_prop) fun h => by positivity).continuousOn.integrableOn_compact (core_compact _ _)

lemma U0_cap (L : ℝ) (x : Space) {s : ℝ} (hs : 0 < s) : U0 L x - s ^ 2 / 2 ≤ ρ * ∫ y in cube L, 1 / max ‖x - y‖ s := by
  have d := (defect hs).refl x
  --> d : HI (fun y => max (1 / ‖x - y‖ - 1 / s) 0) (2 * π / 3 * s ^ 2)
  have h1 := (setIntegral_le_integral (s := cube L) d.1 (ae_of_all _ fun y => le_max_right _ _)).trans d.2.le
  --> h1 : ∫ (x_1 : Space) in cube L, max (1 / ‖x - x_1‖ - 1 / s) 0 ≤ 2 * π / 3 * s ^ 2
  have h2 := integral_mono ((coul_on x (core_compact L 0)).sub (cap_int L x hs)) d.1.integrableOn fun y => by
    --> y : Space  ⊢ ((fun y => 1 / ‖x - y‖) - fun y => 1 / max ‖x - y‖ s) y ≤ max (1 / ‖x - y‖ - 1 / s) 0
    rcases le_total ‖x - y‖ s with h | h <;> simp [h]
  --> h2 : ∫ (x_1 : Space) in core L 0, ((fun y => 1 / ‖x - y‖) - fun y => 1 / max ‖x - y‖ s) x_1 ≤ ∫ (x_1 : Space) in core L 0, max (1 / ‖x - x_1‖ - 1 / s) 0
  rw [integral_sub' (coul_on x (core_compact L 0)) (cap_int L x hs)] at h2
  --> h2 : (∫ (a : Space) in core L 0, 1 / ‖x - a‖) - ∫ (a : Space) in core L 0, 1 / max ‖x - a‖ s ≤ …
  have := mul_le_mul_of_nonneg_left (h2.trans h1) ρ_pos.le
  --> this : ρ * ((∫ (a : Space) in core L 0, 1 / ‖x - a‖) - ∫ (a : Space) in core L 0, 1 / max ‖x - a‖ s) ≤ ρ * (2 * π / 3 * s ^ 2)
  have e : ρ * (2 * π / 3 * s ^ 2) = s ^ 2 / 2 := by unfold ρ; field_simp; /-> ⊢ 2 ^ 2 = 4 -/ ring
  unfold U0; /-> ⊢ (ρ * ∫ (y : Space) in cube L, 1 / ‖x - y‖) - s ^ 2 / 2 ≤ ρ * ∫ (y : Space) in cube L, 1 / max ‖x - y‖ s -/ linarith

lemma U0_nn (L x) : 0 ≤ U0 L x := mul_nonneg ρ_pos.le (integral_nonneg fun y => by positivity)
lemma U0_bdd (L : ℝ) : ∃ C, ∀ x, U0 L x ≤ C := by
  refine ⟨1 / 2 + ρ * ∫ y in cube L, 1, fun x => ?_⟩
  --> x : Space  ⊢ U0 L x ≤ 1 / 2 + ρ * ∫ (y : Space) in cube L, 1
  have := integral_mono (cap_int L x one_pos) (integrable_const 1) fun y => (div_le_one (by positivity)).2 (le_max_right _ _)
  --> this : ∫ (x_1 : Space) in cube L, 1 / max ‖x - x_1‖ 1 ≤ ∫ (x : Space) in cube L, 1
  linarith [U0_cap L x one_pos, mul_le_mul_of_nonneg_left this ρ_pos.le]
@[fun_prop] lemma U0_meas (L : ℝ) : Measurable (U0 L) :=
  (StronglyMeasurable.integral_prod_right (f := fun x y : Space => 1 / ‖x - y‖)
    (Measurable.stronglyMeasurable (by fun_prop))).measurable.const_mul _

lemma Rad.U0_avg {m R} (H : Rad m R) (L : ℝ) (x : Space) :
    HI (fun h => m h * U0 L (x + h)) (ρ * ∫ y in cube L, pot m (x - y)) := by
  refine ((H.swap (μ := volume.restrict (cube L)) (w := fun _ => 1) (z := fun y => x - y) (integrable_const _)
    measurable_const (by simp) (by fun_prop)).2.mul ρ).congr (fun h => ?_) (by simp)
  --> h : Space  ⊢ ρ * (m h * ∫ (x_1 : Space) in cube L, 1 / ‖h + (x - x_1)‖ * 1) = m h * U0 L (x + h)
  simp only [U0, mul_one, add_comm x, add_sub]; /-> ⊢ ρ * (m h * ∫ (x_1 : Space) in cube L, 1 / ‖h + x - x_1‖) = m h * (ρ * ∫ (y : Space) in cube L, 1 / ‖h + x - y‖) -/ ring

lemma Rad.U0_ge {m R} (H : Rad m R) (L : ℝ) (x : Space) : U0 L x - mom m / 2 ≤ ρ * ∫ y in cube L, pot m (x - y) := by
  have N (z : Space) : HI (fun h => m h * (1 / max ‖z‖ ‖h‖)) (pot m z) := by
    by_cases e : z = 0
    --> e : z = 0
    · simpa [e] using H.hipot 0
    --> e : ¬z = 0
    · exact H.newton e
  have := H.cont.measurable
  --> this : Measurable m
  have I := tonelli (μ := volume.restrict (cube L)) (ν := volume) (F := fun y h => m h * (1 / max ‖x - y‖ ‖h‖)) (by fun_prop)
    (fun x h => by have := H.nn h; positivity) (fun y => (N _).1) (fun y => (N _).2.le.trans (H.pot_le_zero _)) (integrable_const _)
  --> I : Integrable (uncurry fun y h => m h * (1 / max ‖x - y‖ ‖h‖)) ((volume.restrict (cube L)).prod volume)
  simp only [← fun z => (N z).2]
  --> ⊢ U0 L x - mom m / 2 ≤ ρ * ∫ (y : Space) in cube L, ∫ (x_1 : Space), m x_1 * (1 / max ‖x - y‖ ‖x_1‖)
  rw [integral_integral_swap I]
  --> ⊢ U0 L x - mom m / 2 ≤ ρ * ∫ (y : Space), ∫ (x_1 : Space) in cube L, m y * (1 / max ‖x - x_1‖ ‖y‖)
  refine le_trans (by linarith) (((H.hi1.mul (U0 L x)).sub (H.himom.mul (1 / 2))).le_ae ((Gas.hi I.integral_prod_right).mul ρ) ?_)
  --> ⊢ ∀ᵐ (x_1 : Space), U0 L x * m x_1 - 1 / 2 * (m x_1 * sq2 x_1) ≤ ρ * ∫ (x_2 : Space) in cube L, uncurry (fun y h => m h * (1 / max ‖x - y‖ ‖h‖)) (x_2, x_1)
  filter_upwards [Measure.ae_ne volume 0] with h hh
  --> h : Space;  hh : h ≠ 0
  --> ⊢ U0 L x * m h - 1 / 2 * (m h * sq2 h) ≤ ρ * ∫ (x_1 : Space) in cube L, uncurry … (x_1, h)
  simp only [uncurry, integral_const_mul, sq2]
  --> ⊢ U0 L x * m h - 1 / 2 * (m h * ‖h‖ ^ 2) ≤ ρ * (m h * ∫ (a : Space) in cube L, 1 / max ‖x - a‖ ‖h‖)
  linarith [mul_le_mul_of_nonneg_left (U0_cap L x (norm_pos_iff.2 hh)) (H.nn h)]

lemma Rad.U0_out {m R} (H : Rad m R) (hR : 0 ≤ R) {L : ℝ} {x : Space} (hx : ∀ y ∈ cube L, R < ‖x - y‖) :
    ρ * ∫ y in cube L, pot m (x - y) = U0 L x := by
  unfold U0; congr 1
  --> ⊢ ∫ (y : Space) in cube L, pot m (x - y) = ∫ (y : Space) in cube L, 1 / ‖x - y‖
  refine setIntegral_congr_fun (core_meas _ _) fun y hy => ?_
  --> y : Space;  hy : y ∈ cube L  ⊢ pot m (x - y) = 1 / ‖x - y‖
  refine ((H.newton (norm_pos_iff.1 (hR.trans_lt (hx y hy)))).uniq (H.hi1.mul (1 / ‖x - y‖)) fun h => ?_).trans (mul_one _)
  --> h : Space  ⊢ m h * (1 / max ‖x - y‖ ‖h‖) = 1 / ‖x - y‖ * m h
  by_cases e : m h = 0
  --> e : m h = 0
  · simp [e]
  --> e : ¬m h = 0
  · rw [max_eq_left ((H.supp h e).trans (hx y hy).le), mul_comm]

end Gas
end

noncomputable section
namespace Gas
open MeasureTheory Set Filter Topology Real Function
open scoped ContDiff RealInnerProductSpace

/-! ## The quadratic form of the Hamiltonian, and antisymmetrisation -/

abbrev Conf (N : ℕ) := Fin N → Space
instance (N : ℕ) : (volume : Measure (Conf N)).IsAddHaarMeasure := Measure.pi.isAddHaarMeasure _
section
variable {N : ℕ} {f g V V' : Conf N → ℝ} {k L : ℝ} {σ : Fin N → Prop}

def dir (i : Fin N) (c : Fin 3) : Conf N := Pi.single i (ev c)
def gri (i : Fin N) (f g : Conf N → ℝ) (x : Conf N) : ℝ := ∑ c, D (dir i c) f x * D (dir i c) g x
def gr (f g : Conf N → ℝ) (x : Conf N) : ℝ := ∑ j, gri j f g x
def Q (k : ℝ) (V f g : Conf N → ℝ) : ℝ := k * (∫ x, gr f g x) + ∫ x, V x * (f x * g x)
def nrm (f : Conf N → ℝ) : ℝ := ∫ x, f x * f x
def kin (i : Fin N) (f : Conf N → ℝ) : ℝ := ∫ x, gri i f f x
def H1 (f : Conf N → ℝ) : ℝ := (∫ x, gr f f x) + nrm f

lemma gri_nn (i : Fin N) (f x) : 0 ≤ gri i f f x := Finset.sum_nonneg fun _ _ => mul_self_nonneg _
lemma gr_nn (f : Conf N → ℝ) (x) : 0 ≤ gr f f x := Finset.sum_nonneg fun _ _ => gri_nn _ _ _
lemma gri_le (i : Fin N) (f x) : gri i f f x ≤ gr f f x :=
  Finset.single_le_sum (f := fun j => gri j f f x) (fun _ _ => gri_nn _ _ _) (Finset.mem_univ i)
lemma nrm_nn (f : Conf N → ℝ) : 0 ≤ nrm f := integral_nonneg fun _ => mul_self_nonneg _
lemma kin_nn (i) (f : Conf N → ℝ) : 0 ≤ kin i f := integral_nonneg (gri_nn i f)
lemma H1_nn (f : Conf N → ℝ) : 0 ≤ H1 f := add_nonneg (integral_nonneg (gr_nn f)) (nrm_nn f)
lemma Tst.higr (hf : Tst f) (hg : Tst g) : HI (gr f g) (∫ x, gr f g x) := by
  have := hf.1; /-> this : ContDiff ℝ ∞ f -/ exact tI _ (by unfold gr gri; /-> ⊢ Tst fun x => ∑ j, ∑ c, D (dir j c) f x * D (dir j c) g x -/ tst)
lemma Tst.hikin (hf : Tst f) (i) : HI (gri i f f) (kin i f) := by
  have := hf.1; exact tI _ (by unfold gri; /-> this : ContDiff ℝ ∞ f  ⊢ Tst fun x => ∑ c, D (dir i c) f x * D (dir i c) f x -/ tst)
lemma Tst.hin (hf : Tst f) : HI (fun x => f x * f x) (nrm f) := (hf.mulr hf.1).hi
lemma Tst.hiH (hf : Tst f) : HI (fun x => gr f f x + f x * f x) (H1 f) := (hf.higr hf).add hf.hin
lemma hiQ (k : ℝ) (hV : LocallyIntegrable V) (f g : Conf N → ℝ) (hf : Tst f := by tst) (hg : Tst g := by tst) :
    HI (fun x => k * gr f g x + V x * (f x * g x)) (Q k V f g) := ((hf.higr hg).mul k).add ((hf.mulr hg.1).hiV hV)
lemma Q_comm (f g : Conf N → ℝ) : Q k V f g = Q k V g f := by simp [Q, gr, gri, mul_comm]

/-- The uncertainty principle. -/
lemma uncertainty (hf : Tst f) (i : Fin N) {W : Fin 3 → Conf N → ℝ} (hW : ∀ c, Sm (W c)) :
    ∃ a, HI (fun x => (∑ c, (D (dir i c) (W c) x - W c x ^ 2)) * (f x * f x)) a ∧ a ≤ kin i f := by
  have := hf.1
  --> this : ContDiff ℝ ∞ f
  refine ⟨_, tI _, ((tI _).le ((hf.hikin i).add (HI.sum fun c => tD (dir i c) fun x => W c x * (f x * f x))) fun x => ?_).trans (by simp)⟩
  --> x : Conf N  ⊢ … ≤ gri i f f x + ∑ i_1, D (dir i i_1) (fun x => W i_1 x * (f x * f x)) x
  rw [gri, Finset.sum_mul, ← Finset.sum_add_distrib]
  --> ⊢ ∑ i_1, (D (dir i i_1) (W i_1) x - W i_1 x ^ 2) * (f x * f x) ≤ ∑ x_1, (D (dir i x_1) f x * D (dir i x_1) f x + D (dir i x_1) (fun x => W x_1 x * (f x * f x)) x)
  refine Finset.sum_le_sum fun c _ => ?_
  --> c : Fin 3;  x✝ : c ∈ Finset.univ
  --> ⊢ (D (dir i c) (W c) x - W c x ^ 2) * (f x * f x) ≤ D (dir i c) f x * D (dir i c) f x + D (dir i c) (fun x => W c x * (f x * f x)) x
  dsimpD; /-> ⊢ … ≤ D (dir i c) f x * D (dir i c) f x + (D (dir i c) (W c) x * (f x * f x) + W c x * (D (dir i c) f x * f x + f x * D (dir i c) f x)) -/ nlinarith [sq_nonneg (D (dir i c) f x + W c x * f x)]

/-- A potential that is bounded by the kinetic energy. -/
structure FB (V : Conf N → ℝ) : Prop where
  loc : LocallyIntegrable V
  bd : ∃ C, ∀ f, Tst f → ∫ x, V x * (f x * f x) ≤ C * H1 f

lemma FB.add (h : FB V) (h' : FB V') : FB fun x => V x + V' x := by
  obtain ⟨a, ha⟩ := h.2; obtain ⟨b, hb⟩ := h'.2
  --> a : ℝ;  ha : ∀ (f : Conf N → ℝ), Tst f → ∫ (x : Conf N), V x * (f x * f x) ≤ a * H1 f;  b : ℝ
  --> hb : ∀ (f : Conf N → ℝ), Tst f → ∫ (x : Conf N), V' x * (f x * f x) ≤ b * H1 f
  refine ⟨h.1.add h'.1, a + b, fun f hf => ?_⟩
  --> f : Conf N → ℝ;  hf : Tst f  ⊢ ∫ (x : Conf N), (V x + V' x) * (f x * f x) ≤ (a + b) * H1 f
  simp only [add_mul]
  --> ⊢ ∫ (x : Conf N), V x * (f x * f x) + V' x * (f x * f x) ≤ a * H1 f + b * H1 f
  rw [(((hf.mulr hf.1).hiV h.1).add ((hf.mulr hf.1).hiV h'.1)).2]; /-> ⊢ (∫ (x : Conf N), V x * (f x * f x)) + ∫ (x : Conf N), V' x * (f x * f x) ≤ a * H1 f + b * H1 f -/ exact add_le_add (ha f hf) (hb f hf)
lemma FB.bdd (hm : Measurable V) (C : ℝ) (h : ∀ x, |V x| ≤ C) : FB V := by
  have l : LocallyIntegrable V := (memLp_top_of_bound hm.aestronglyMeasurable C (ae_of_all _ h)).locallyIntegrable le_top
  exact ⟨l, C, fun f hf => ((hf.mulr hf.1).hiV l).le (hf.hiH.mul C) fun x => by
    --> f : Conf N → ℝ;  hf : Tst f;  x : Conf N  ⊢ V x * (f x * f x) ≤ C * (gr f f x + f x * f x)
    nlinarith [abs_le.1 (h x), gr_nn f x, mul_self_nonneg (f x), (abs_nonneg _).trans (h x)]⟩
lemma FB.const (c : ℝ) : FB fun _ : Conf N => c := FB.bdd measurable_const _ fun _ => le_rfl
lemma FB.sum {ι : Type*} {s : Finset ι} {V : ι → Conf N → ℝ} (h : ∀ i, FB (V i)) : FB fun x => ∑ i ∈ s, V i x := by
  classical
  induction s using Finset.induction with
  --> ⊢ FB fun x => ∑ i ∈ ∅, V i x
  | empty => exact FB.const 0
  --> a : ι;  e : a ∉ s;  ih : FB fun x => ∑ i ∈ s, V i x  ⊢ FB fun x => ∑ i ∈ insert a s, V i x
  | insert a s e ih => simpa [Finset.sum_insert e] using (h a).add ih
lemma FB.half (h : FB V) : FB fun x => 1 / 2 * V x := by
  obtain ⟨a, ha⟩ := h.2
  --> a : ℝ;  ha : ∀ (f : Conf N → ℝ), Tst f → ∫ (x : Conf N), V x * (f x * f x) ≤ a * H1 f
  refine ⟨h.1.smul (1 / 2 : ℝ), a / 2, fun f hf => ?_⟩
  --> f : Conf N → ℝ;  hf : Tst f  ⊢ ∫ (x : Conf N), 1 / 2 * V x * (f x * f x) ≤ a / 2 * H1 f
  simp only [mul_assoc, integral_const_mul]; /-> ⊢ 1 / 2 * ∫ (a : Conf N), V a * (f a * f a) ≤ a / 2 * H1 f -/ linarith [ha f hf]

lemma hardy (i : Fin N) {l : Conf N → Space} (hl : Sm l) (e : ∀ x c (t : ℝ), l (x + t • dir i c) = l x + t • ev c) :
    FB fun x => 1 / ‖l x‖ := by
  have lc := hl.continuous
  --> lc : Continuous l
  have key (f : Conf N → ℝ) (hf : Tst f) : ∫⁻ x, .ofReal (1 / ‖l x‖ * (f x * f x)) ≤ .ofReal (H1 f) := by
    have fc := hf.1.continuous
    --> fc : Continuous f
    have step (δ : ℝ) (hδ : 0 < δ) : ∫⁻ x, .ofReal (‖l x‖ / (‖l x‖ ^ 2 + δ) * (f x * f x)) ≤ .ofReal (H1 f) := by
      have p (z) : 0 < sq2 z + δ := by have := sq2_nonneg z; /-> this : 0 ≤ sq2 z -/ positivity
      have s : Sm fun z => (√(sq2 z + δ))⁻¹ := ((sm_sq2.add contDiff_const).sqrt fun z => (p z).ne').inv fun z => (sqrt_pos.2 (p z)).ne'
      obtain ⟨a, ha, le⟩ := uncertainty hf i (W := fun c x => l x c * (√(sq2 (l x) + δ))⁻¹) fun c => ((sm_coord c).mul s).comp hl
      --> a : ℝ
      --> ha : HI (fun x => (∑ c, (D (dir i c) (fun x => (l x).ofLp c * (√(sq2 (l x) + δ))⁻¹) x - ((l x).ofLp c * (√(sq2 (l x) + δ))⁻¹) ^ 2)) * (f x * f x)) a
      --> le : a ≤ kin i f
      have I := (hf.mulr hf.1).hiV (V := fun x => ‖l x‖ / (‖l x‖ ^ 2 + δ))
        (Continuous.locallyIntegrable (lc.norm.div (by fun_prop) fun x => by positivity))
      --> I : HI (fun x => ‖l x‖ / (‖l x‖ ^ 2 + δ) * (f x * f x)) (∫ (x : Conf N), ‖l x‖ / (‖l x‖ ^ 2 + δ) * (f x * f x))
      rw [← ofReal_integral_eq_lintegral_ofReal I.1 (ae_of_all _ fun x => mul_nonneg (by positivity) (mul_self_nonneg _))]
      --> ⊢ ENNReal.ofReal (∫ (x : Conf N), ‖l x‖ / (‖l x‖ ^ 2 + δ) * (f x * f x)) ≤ ENNReal.ofReal (H1 f)
      refine ENNReal.ofReal_le_ofReal ((I.le (ha.add hf.hin) fun x => ?_).trans
        (add_le_add (le.trans ((hf.hikin i).le (hf.higr hf) (gri_le i f))) le_rfl))
      --> x : Conf N
      --> ⊢ … ≤ (∑ c, (D (dir i c) (fun x => (l x).ofLp c * (√(sq2 (l x) + δ))⁻¹) x - ((l x).ofLp c * (√(sq2 (l x) + δ))⁻¹) ^ 2)) * (f x * f x) + f x * f x
      rw [← add_one_mul]; refine mul_le_mul_of_nonneg_right ?_ (mul_self_nonneg _)
      --> ⊢ ‖l x‖ / (‖l x‖ ^ 2 + δ) ≤ ∑ c, … + 1
      have d (c z) := D_comp' (v := ev c) (x := z) sm_sq2 ((((hasDerivAt_id' (sq2 z)).add_const δ).sqrt (p z).ne').fun_inv (sqrt_pos.2 (p z)).ne')
      --> d : ∀ (c : Fin 3) (z : Space), D (ev c) (fun x => (√(sq2 x + δ))⁻¹) z = -(1 / (2 * √(sq2 z + δ))) / √(sq2 z + δ) ^ 2 * D (ev c) sq2 z
      simp only [fun c => D_aff ((sm_coord c).mul s) l _ hl (e · c), fun c => D_mul (v := ev c) (sm_coord c) s, d, D_coord, D_sq2]
      --> ⊢ ‖l x‖ / (‖l x‖ ^ 2 + δ) ≤ ∑ x_1, ((ev x_1).ofLp x_1 * (√(sq2 (l x) + δ))⁻¹ + (l x).ofLp x_1 * (-(1 / (2 * √(sq2 (l x) + δ))) / √(sq2 (l x) + δ) ^ 2 * (2 * (l x).ofLp x_1)) - ((l x).ofLp x_1 * (√(sq2 (l x) + δ))⁻¹) ^ 2) + 1
      generalize l x = z
      --> z : Space
      --> ⊢ ‖z‖ / (‖z‖ ^ 2 + δ) ≤ ∑ x, ((ev x).ofLp x * (√(sq2 z + δ))⁻¹ + z.ofLp x * (-(1 / (2 * √(sq2 z + δ))) / √(sq2 z + δ) ^ 2 * (2 * z.ofLp x)) - (z.ofLp x * (√(sq2 z + δ))⁻¹) ^ 2) + 1
      have q := sqrt_pos.2 (p z); have q2 := sq_sqrt (p z).le
      --> q : 0 < √(sq2 z + δ);  q2 : √(sq2 z + δ) ^ 2 = sq2 z + δ
      generalize √(sq2 z + δ) = w at *
      --> w : ℝ;  q : 0 < w;  q2 : w ^ 2 = sq2 z + δ
      --> ⊢ ‖z‖ / (‖z‖ ^ 2 + δ) ≤ ∑ x, ((ev x).ofLp x * w⁻¹ + z.ofLp x * (-(1 / (2 * w)) / w ^ 2 * (2 * z.ofLp x)) - (z.ofLp x * w⁻¹) ^ 2) + 1
      have n : ‖z‖ ≤ w := abs_le_of_sq_le_sq' (by rw [q2, sq2]; linarith) q.le |>.2
      calc _ = ‖z‖ / w ^ 2 := by rw [q2, sq2]
        _ ≤ (3 / w - w ^ 2 / w ^ 3 - w ^ 2 / w ^ 2) + 1 := by field_simp; /-> ⊢ ‖z‖ ≤ w * (3 - 1 - w + w) -/ nlinarith
        _ ≤ (3 / w - sq2 z / w ^ 3 - sq2 z / w ^ 2) + 1 := by gcongr <;> linarith
        _ = _ := by simp [Fin.sum_univ_three, sq2_eq]; field_simp; /-> ⊢ 3 * w ^ 2 - (z.ofLp 0 ^ 2 + z.ofLp 1 ^ 2 + z.ofLp 2 ^ 2) - w * (z.ofLp 0 ^ 2 + z.ofLp 1 ^ 2 + z.ofLp 2 ^ 2) = w ^ 2 + -z.ofLp 0 ^ 2 + (w ^ 2 + -z.ofLp 1 ^ 2) + (w ^ 2 + -z.ofLp 2 ^ 2) - w * (z.ofLp 0 ^ 2 + z.ofLp 1 ^ 2 + z.ofLp 2 ^ 2) -/ ring
    have lim (x) : Tendsto (fun n : ℕ => ENNReal.ofReal (‖l x‖ / (‖l x‖ ^ 2 + 1 / (n + 1)) * (f x * f x))) atTop
        (𝓝 (.ofReal (1 / ‖l x‖ * (f x * f x)))) := by
      refine ENNReal.tendsto_ofReal (Tendsto.mul_const _ ?_)
      --> ⊢ Tendsto (fun n => ‖l x‖ / (‖l x‖ ^ 2 + 1 / (↑n + 1))) atTop (𝓝 (1 / ‖l x‖))
      by_cases z : ‖l x‖ = 0
      --> z : ‖l x‖ = 0
      · simp [z]
      --> z : ¬‖l x‖ = 0
      rw [show 1 / ‖l x‖ = ‖l x‖ / (‖l x‖ ^ 2 + 0) by rw [add_zero]; /-> ⊢ 1 / ‖l x‖ = ‖l x‖ / ‖l x‖ ^ 2 -/ field_simp]
      --> ⊢ Tendsto (fun n => ‖l x‖ / (‖l x‖ ^ 2 + 1 / (↑n + 1))) atTop (𝓝 (‖l x‖ / (‖l x‖ ^ 2 + 0)))
      exact tendsto_const_nhds.div (tendsto_one_div_add_atTop_nhds_zero_nat.const_add _) (by simpa using z)
    simp only [← fun x => (lim x).liminf_eq]
    --> ⊢ ∫⁻ (x : Conf N), liminf (fun n => ENNReal.ofReal (‖l x‖ / (‖l x‖ ^ 2 + 1 / (↑n + 1)) * (f x * f x))) atTop ≤ ENNReal.ofReal (H1 f)
    exact (lintegral_liminf_le fun n => by fun_prop).trans (liminf_le_of_frequently_le' (Frequently.of_forall fun n => step _ (by positivity)))
  have nn (f : Conf N → ℝ) : 0 ≤ᵐ[volume] fun x => 1 / ‖l x‖ * (f x * f x) :=
    ae_of_all _ fun x => mul_nonneg (by positivity) (mul_self_nonneg _)
  have I (f : Conf N → ℝ) (hf : Tst f) : Integrable fun x => 1 / ‖l x‖ * (f x * f x) :=
    ⟨by have := hf.1.continuous; /-> f : Conf N → ℝ;  hf : Tst f;  this : Continuous f  ⊢ AEStronglyMeasurable (fun x => 1 / ‖l x‖ * (f x * f x)) volume -/ exact Measurable.aestronglyMeasurable (by fun_prop),
      (hasFiniteIntegral_iff_ofReal (nn f)).2 ((key f hf).trans_lt (by simp))⟩
  refine ⟨fun x => ?_, 1, fun f hf => ?_⟩
  --> x : Conf N  ⊢ IntegrableAtFilter (fun x => 1 / ‖l x‖) (𝓝 x) volume
  · let b : ContDiffBump x := ⟨1, 2, one_pos, one_lt_two⟩
    exact ⟨_, Metric.closedBall_mem_nhds x one_pos, (I b ⟨b.contDiff, b.hasCompactSupport⟩).integrableOn.congr_fun
      (fun y hy => by simp [b.one_of_mem_closedBall hy]) measurableSet_closedBall⟩
  --> f : Conf N → ℝ;  hf : Tst f  ⊢ ∫ (x : Conf N), 1 / ‖l x‖ * (f x * f x) ≤ 1 * H1 f
  · rw [one_mul, ← ENNReal.ofReal_le_ofReal_iff (H1_nn f), ofReal_integral_eq_lintegral_ofReal (I f hf) (nn f)]
    --> ⊢ ∫⁻ (x : Conf N), ENNReal.ofReal (1 / ‖l x‖ * (f x * f x)) ≤ ENNReal.ofReal (H1 f)
    exact key f hf

lemma FB.point (j : Fin N) (y : Space) : FB fun x : Conf N => 1 / ‖y - x j‖ := by
  simp only [norm_sub_rev y]
  --> ⊢ FB fun x => 1 / ‖x j - y‖
  exact hardy j (by fun_prop) fun x c t => by simp [dir]; /-> x : Conf N;  c : Fin 3;  t : ℝ  ⊢ x j + t • ev c - y = x j - y + t • ev c -/ abel
lemma FB.pair (i j : Fin N) : FB fun x : Conf N => 1 / ‖x i - x j‖ := by
  by_cases e : j = i
  --> e : j = i
  · simpa [e] using FB.const 0
  --> e : ¬j = i
  exact hardy i (by fun_prop) fun x c t => by simp [dir, e]; /-> x : Conf N;  c : Fin 3;  t : ℝ  ⊢ x i + t • ev c - x j = x i - x j + t • ev c -/ abel

def Box (L : ℝ) (f : Conf N → ℝ) : Prop := ∀ x, f x ≠ 0 → ∀ i, x i ∈ cube L
def Anti (σ : Fin N → Prop) (f : Conf N → ℝ) : Prop := ∀ i j, i ≠ j → (σ i ↔ σ j) → ∀ x, f (x ∘ Equiv.swap i j) = - f x
structure Adm (σ : Fin N → Prop) (L : ℝ) (f : Conf N → ℝ) : Prop where
  t : Tst f
  anti : Anti σ f
  box : Box L f
def Symm (V : Conf N → ℝ) : Prop := ∀ (p : Equiv.Perm (Fin N)) x, V (x ∘ p) = V x

lemma Adm.mul (h : Adm σ L f) (hg : Sm g) (s : Symm g) : Adm σ L fun x => g x * f x :=
  ⟨h.t.mull hg, fun i j a b x => by simp [h.anti i j a b, s _ x], fun x hx => h.box x (right_ne_zero_of_mul hx)⟩
lemma Adm.add (h : Adm σ L f) (h' : Adm σ L g) : Adm σ L fun x => f x + g x :=
  ⟨h.t.add h'.t, fun i j a b x => by simp [h.anti i j a b, h'.anti i j a b, add_comm], fun x hx => by
    --> ⊢ ∀ (i : Fin N), x i ∈ cube L
    by_cases e : f x = 0
    --> e : f x = 0
    · exact h'.box x (by simpa [e] using hx)
    --> e : ¬f x = 0
    · exact h.box x e⟩

def sgn (p : Equiv.Perm (Fin N)) : ℝ := (Equiv.Perm.sign p : ℤ)
lemma sgn_mul (p q : Equiv.Perm (Fin N)) : sgn (p * q) = sgn p * sgn q := by simp [sgn]
lemma sgn_sq (p : Equiv.Perm (Fin N)) : sgn p * sgn p = 1 := by rw [← sgn_mul]; simp [sgn]
lemma sgn_swap {i j : Fin N} (h : i ≠ j) : sgn (Equiv.swap i j) = -1 := by simp [sgn, h]

lemma anti_perm {β : Type*} (c : Fin N → β) (h : ∀ i j, i ≠ j → c i = c j → ∀ x, f (x ∘ Equiv.swap i j) = - f x)
    (p : Equiv.Perm (Fin N)) (hp : ∀ i, c (p i) = c i) (x : Conf N) : f (x ∘ p) = sgn p * f x := by
  induction' e : p.support.card using Nat.strong_induction_on with n ih generalizing p x
  --> n : ℕ
  --> ih : ∀ m < n, ∀ (p : Equiv.Perm (Fin N)), (∀ (i : Fin N), c (p i) = c i) → ∀ (x : Conf N), p.support.card = m → f (x ∘ ⇑p) = sgn p * f x
  --> e : p.support.card = n
  by_cases h1 : p = 1
  --> h1 : p = 1
  · simp [h1, sgn]
  --> h1 : ¬p = 1
  obtain ⟨i, hi⟩ : ∃ i, p i ≠ i := by contrapose! h1; /-> h1 : ∀ (i : Fin N), p i = i  ⊢ p = 1 -/ exact Equiv.ext h1
  have := ih _ (e ▸ Equiv.Perm.card_support_swap_mul hi) (Equiv.swap i (p i) * p)
    (fun j => by rw [Equiv.Perm.mul_apply, Equiv.apply_swap_eq_self (hp i).symm, hp]) (x ∘ Equiv.swap i (p i)) rfl
  --> this : f ((x ∘ ⇑(Equiv.swap i (p i))) ∘ ⇑(Equiv.swap i (p i) * p)) = sgn (Equiv.swap i (p i) * p) * f (x ∘ ⇑(Equiv.swap i (p i)))
  rw [h _ _ hi.symm (hp i).symm, sgn_mul, sgn_swap hi.symm] at this
  --> this : f ((x ∘ ⇑(Equiv.swap i (p i))) ∘ ⇑(Equiv.swap i (p i) * p)) = -1 * sgn p * -f x
  simpa [comp_def] using this

def permE (p : Equiv.Perm (Fin N)) : Conf N ≃ₜ Conf N := (Homeomorph.piCongrLeft (Y := fun _ => Space) p).symm
lemma int_perm (p : Equiv.Perm (Fin N)) (f : Conf N → ℝ) : ∫ x : Conf N, f (x ∘ p) = ∫ x, f x :=
  (volume_measurePreserving_piCongrLeft (fun _ => Space) p).symm.integral_comp' f
lemma sm_perm (p : Equiv.Perm (Fin N)) : Sm fun x : Conf N => x ∘ p := by simp only [comp_def]; fun_prop
def act (p : Equiv.Perm (Fin N)) (f : Conf N → ℝ) (x : Conf N) : ℝ := sgn p * f (x ∘ p)
lemma Tst.act (h : Tst f) (p : Equiv.Perm (Fin N)) : Tst (act p f) :=
  Tst.mull ⟨h.1.comp (sm_perm p), h.2.comp_homeomorph (permE p)⟩ contDiff_const
lemma gr_act (hf : Sm f) (hg : Sm g) (p : Equiv.Perm (Fin N)) (x) : gr (act p f) (act p g) x = gr f g (x ∘ p) := by
  have d {f : Conf N → ℝ} (hf : Sm f) (j c) : D (dir (p j) c) (act p f) x = sgn p * D (dir j c) f (x ∘ p) := by
    unfold act
    --> ⊢ D (dir (p j) c) (fun x => sgn p * f (x ∘ ⇑p)) x = sgn p * D (dir j c) f (x ∘ ⇑p)
    rw [D_mul (g := fun x => f (x ∘ p)) contDiff_const (hf.comp (sm_perm p)), D_aff hf _ (dir j c) (sm_perm p) fun x t => by
      --> t : ℝ  ⊢ (x + t • dir (p j) c) ∘ ⇑p = x ∘ ⇑p + t • dir j c
      ext1 a; /-> a : Fin N  ⊢ ((x + t • dir (p j) c) ∘ ⇑p) a = (x ∘ ⇑p + t • dir j c) a -/ simp [dir, Pi.single_apply]]
    --> ⊢ (fun x => D (dir (p j) c) (fun x => sgn p) x * f (x ∘ ⇑p) + sgn p * (fun x => D (dir j c) f (x ∘ ⇑p)) x) x = sgn p * D (dir j c) f (x ∘ ⇑p)
    simp
  rw [gr, ← Equiv.sum_comp p]
  --> ⊢ ∑ i, gri (p i) (act p f) (act p g) x = gr f g (x ∘ ⇑p)
  simp only [gr, gri, d hf, d hg, mul_mul_mul_comm (sgn p), sgn_sq, one_mul]
lemma act_mul (p : Equiv.Perm (Fin N)) (x) : act p f x * act p g x = f (x ∘ p) * g (x ∘ p) := by
  simp only [act, mul_mul_mul_comm (sgn p), sgn_sq, one_mul]
lemma Q_act (s : Symm V) (hf : Sm f) (hg : Sm g) (p : Equiv.Perm (Fin N)) : Q k V (act p f) (act p g) = Q k V f g := by
  simp only [Q, gr_act hf hg, act_mul, int_perm p (gr f g)]
  --> ⊢ (k * ∫ (x : Conf N), gr f g x) + ∫ (x : Conf N), V x * (f (x ∘ ⇑p) * g (x ∘ ⇑p)) = (k * ∫ (x : Conf N), gr f g x) + ∫ (x : Conf N), V x * (f x * g x)
  rw [← int_perm p fun x => V x * (f x * g x)]; /-> ⊢ … = (k * ∫ (x : Conf N), gr f g x) + ∫ (x : Conf N), V (x ∘ ⇑p) * (f (x ∘ ⇑p) * g (x ∘ ⇑p)) -/ simp only [s p]

def spinG (σ : Fin N → Prop) : Subgroup (Equiv.Perm (Fin N)) where
  carrier := {p | ∀ i, σ (p i) = σ i}
  one_mem' _ := rfl
  mul_mem' a b i := (a _).trans (b i)
  inv_mem' {p} a i := by simpa using (a (p⁻¹ i)).symm
instance : Fintype (spinG σ) := Fintype.ofFinite _
def asym (σ : Fin N → Prop) (f : Conf N → ℝ) (x : Conf N) : ℝ := ∑ p : spinG σ, act p f x

lemma Anti.act (h : Anti σ f) (p : spinG σ) : act p f = f := by
  ext x; /-> x : Conf N  ⊢ Gas.act (↑p) f x = f x -/ rw [Gas.act, anti_perm σ (fun i j a b => h i j a (by rw [b])) p p.2, ← mul_assoc, sgn_sq, one_mul]
lemma asym_adm (hf : Tst f) (b : Box L f) : Adm σ L (asym σ f) := by
  refine ⟨Tst.sum fun p => hf.act _, fun i j a e x => ?_, fun x hx i => ?_⟩
  --> i j : Fin N;  a : i ≠ j;  e : σ i ↔ σ j;  x : Fin N → Space
  --> ⊢ asym σ f (x ∘ ⇑(Equiv.swap i j)) = -asym σ f x
  · let s : spinG σ := ⟨Equiv.swap i j, Equiv.apply_swap_eq_self (propext e)⟩
    conv_rhs => rw [asym, ← Equiv.sum_comp (Equiv.mulLeft s)]
    --> ⊢ asym σ f (x ∘ ⇑(Equiv.swap i j)) = -∑ i, act (↑((Equiv.mulLeft s) i)) f x
    simp [asym, act, s, sgn_mul, sgn_swap a, comp_assoc]
  --> x : Conf N;  hx : asym σ f x ≠ 0;  i : Fin N  ⊢ x i ∈ cube L
  · obtain ⟨p, -, hp⟩ := Finset.exists_ne_zero_of_sum_ne_zero hx
    --> p : ↥(spinG σ);  hp : act (↑p) f x ≠ 0
    simpa using b _ (right_ne_zero_of_mul hp) (p.1.symm i)
lemma Q_sum {ι : Type*} [Fintype ι] (hV : LocallyIntegrable V) (hg : Tst g) {f : ι → Conf N → ℝ} (hf : ∀ p, Tst (f p)) :
    Q k V g (fun x => ∑ p, f p x) = ∑ p, Q k V g (f p) := by
  refine (hiQ k hV _ _ hg (Tst.sum hf)).uniq (HI.sum fun p => hiQ k hV _ _ hg (hf p)) fun x => ?_
  --> x : Conf N
  --> ⊢ k * gr g (fun x => ∑ i, f i x) x + V x * (g x * ∑ i, f i x) = ∑ i, (k * gr g (f i) x + V x * (g x * f i x))
  simp only [gr, gri, D_sum fun p => (hf p).1, Finset.sum_add_distrib, Finset.mul_sum]
  --> ⊢ ∑ x_1, ∑ x_2, ∑ i, k * (D (dir x_1 x_2) g x * D (dir x_1 x_2) (f i) x) + ∑ i, V x * (g x * f i x) = ∑ x_1, ∑ x_2, ∑ i, k * (D (dir x_2 i) g x * D (dir x_2 i) (f x_1) x) + ∑ x_1, V x * (g x * f x_1 x)
  simp only [Finset.sum_comm (t := (Finset.univ : Finset ι))]
lemma Q_asym (hV : LocallyIntegrable V) (s : Symm V) (hg : Adm σ L g) (hf : Tst f) :
    Q k V g (asym σ f) = Fintype.card (spinG σ) * Q k V g f := by
  have (p : spinG σ) : Q k V g (act p f) = Q k V g f := by rw [← Q_act s hg.t.1 hf.1 p, hg.anti.act]
  unfold asym; rw [Q_sum hV hg.t fun p => hf.act _]; /-> ⊢ ∑ p, Q k V g (act (↑p) f) = ↑(Fintype.card ↥(spinG σ)) * Q k V g f -/ simp [this]

/-- The potential `V` includes minus the ground state energy. -/
structure Ground (k : ℝ) (V : Conf N → ℝ) (σ : Fin N → Prop) (L : ℝ) : Prop where
  fb : FB V
  symm : Symm V
  pos : ∀ f, Adm σ L f → 0 ≤ Q k V f f

lemma Q_disj (hf : Sm f) (hg : Sm g) (h : ∀ x, f x * g x = 0) : Q k V f g = 0 := by
  have a {f g : Conf N → ℝ} (hf : Sm f) (hg : Sm g) (h : ∀ x, f x * g x = 0) (v x) : D v g x * f x = 0 := by
    have := congrFun (D_mul (v := v) hf hg) x
    --> this : D v (fun x => f x * g x) x = D v f x * g x + f x * D v g x
    simp only [h, D_const] at this
    --> this : 0 = D v f x * g x + f x * D v g x
    rcases mul_eq_zero.1 (h x) with e | e
    --> e : f x = 0
    · simp [e]
    --> e : g x = 0
    · rw [e] at this; /-> this : 0 = D v f x * 0 + f x * D v g x -/ linarith
  have b (v x) := a (sm_D hg) hf (a hf hg h v) v x
  --> b : ∀ (v x : Conf N), D v f x * D v g x = 0
  simp [Q, gr, gri, b, h]

lemma Ground.disj (G : Ground k V σ L) (hf : Tst f) (b : Box L f)
    (h : ∀ p : spinG σ, act p f = f ∨ ∀ x, f x * f (x ∘ p.1) = 0) : 0 ≤ Q k V f f := by
  have A := asym_adm (σ := σ) hf b
  --> A : Adm σ L (asym σ f)
  have := G.pos _ A
  --> this : 0 ≤ Q k V (asym σ f) (asym σ f)
  rw [Q_asym G.fb.1 G.symm A hf, Q_comm, mul_nonneg_iff_of_pos_left (Nat.cast_pos.2 Fintype.card_pos)] at this
  --> this : 0 ≤ Q k V f (asym σ f)
  unfold asym at this; rw [Q_sum G.fb.1 hf fun p => hf.act _] at this
  --> this : 0 ≤ ∑ p, Q k V f (act (↑p) f)
  contrapose! this
  --> this : Q k V f f < 0  ⊢ ∑ p, Q k V f (act (↑p) f) < 0
  refine Finset.sum_neg' (fun p _ => ?_) ⟨1, Finset.mem_univ _, by convert this; ext; /-> x✝ : Conf N  ⊢ act (↑1) f x✝ = f x✝ -/ simp [act, sgn]⟩
  --> p : ↥(spinG σ);  x✝ : p ∈ Finset.univ  ⊢ Q k V f (act (↑p) f) ≤ 0
  rcases h p with e | e
  --> e : act (↑p) f = f
  · rw [e]; /-> ⊢ Q k V f f ≤ 0 -/ exact this.le
  --> e : ∀ (x : Conf N), f x * f (x ∘ ⇑↑p) = 0
  · exact (Q_disj hf.1 (hf.act _).1 fun x => by rw [act, mul_left_comm, e, mul_zero]).le

/-- A family that is bounded in `H¹`, with supports in one ball. -/
structure Bdd {ι : Type*} (f : ι → Conf N → ℝ) : Prop where
  t : ∀ t, Tst (f t)
  supp : ∃ B, ∀ t x, B < ‖x‖ → f t x = 0
  bd : ∃ C, ∀ t, H1 (f t) ≤ C

variable {ι : Type*} {F F' : ι → Conf N → ℝ}
lemma Bdd.add (h : Bdd F) (h' : Bdd F') : Bdd fun t x => F t x + F' t x := by
  obtain ⟨a, ⟨B, b⟩, C, c⟩ := h; obtain ⟨a', ⟨B', b'⟩, C', c'⟩ := h'
  --> a : ∀ (t : ι), Tst (F t);  B : ℝ;  b : ∀ (t : ι) (x : Conf N), B < ‖x‖ → F t x = 0;  C : ℝ
  --> c : ∀ (t : ι), H1 (F t) ≤ C;  a' : ∀ (t : ι), Tst (F' t);  B' : ℝ
  --> b' : ∀ (t : ι) (x : Conf N), B' < ‖x‖ → F' t x = 0;  C' : ℝ;  c' : ∀ (t : ι), H1 (F' t) ≤ C'
  refine ⟨fun t => (a t).add (a' t), ⟨max B B', fun t x hx => by simp [b t x (max_lt_iff.1 hx).1, b' t x (max_lt_iff.1 hx).2]⟩,
    2 * (C + C'), fun t => (((a t).add (a' t)).hiH.le (((a t).hiH.add (a' t).hiH).mul 2) fun x => ?_).trans (by linarith [c t, c' t])⟩
  --> t : ι;  x : Conf N
  --> ⊢ gr (fun x => F t x + F' t x) (fun x => F t x + F' t x) x + (F t x + F' t x) * (F t x + F' t x) ≤ 2 * (gr (F t) (F t) x + F t x * F t x + (gr (F' t) (F' t) x + F' t x * F' t x))
  have : gr (fun x => F t x + F' t x) (fun x => F t x + F' t x) x ≤ 2 * (gr (F t) (F t) x + gr (F' t) (F' t) x) := by
    simp only [gr, gri, D_add (a t).1 (a' t).1, ← Finset.sum_add_distrib, Finset.mul_sum, ← sq]
    --> ⊢ ∑ j, ∑ x_1, (D (dir j x_1) (F t) x + D (dir j x_1) (F' t) x) ^ 2 ≤ ∑ x_1, ∑ i, 2 * (D (dir x_1 i) (F t) x ^ 2 + D (dir x_1 i) (F' t) x ^ 2)
    gcongr with j _ c; /-> j : Fin N;  a✝¹ : j ∈ Finset.univ;  c : Fin 3;  a✝ : c ∈ Finset.univ  ⊢ (D (dir j c) (F t) x + D (dir j c) (F' t) x) ^ 2 ≤ 2 * (D (dir j c) (F t) x ^ 2 + D (dir j c) (F' t) x ^ 2) -/ exact add_sq_le
  nlinarith [sq_nonneg (F t x - F' t x)]
lemma Bdd.mul (h : Bdd F) (hg : Sm g) : Bdd fun t x => g x * F t x := by
  obtain ⟨a, ⟨B, b⟩, C, c⟩ := h
  --> a : ∀ (t : ι), Tst (F t);  B : ℝ;  b : ∀ (t : ι) (x : Conf N), B < ‖x‖ → F t x = 0;  C : ℝ
  --> c : ∀ (t : ι), H1 (F t) ≤ C
  obtain ⟨K, hK⟩ := (isCompact_closedBall (0 : Conf N) B).exists_bound_of_continuousOn (f := fun x => gr g g x + g x * g x)
    (Continuous.continuousOn (by have := hg.continuous; unfold gr gri; /-> this : Continuous g  ⊢ Continuous fun x => ∑ j, ∑ c, D (dir j c) g x * D (dir j c) g x + g x * g x -/ fun_prop))
  --> K : ℝ;  hK : ∀ x ∈ Metric.closedBall 0 B, ‖gr g g x + g x * g x‖ ≤ K
  refine ⟨fun t => (a t).mull hg, ⟨B, fun t x hx => by simp [b t x hx]⟩, 2 * |K| * C, fun t =>
    (((a t).mull hg).hiH.le ((a t).hiH.mul (2 * |K|)) fun x => ?_).trans (by have := c t; /-> t : ι;  this : H1 (F t) ≤ C  ⊢ 2 * |K| * H1 (F t) ≤ 2 * |K| * C -/ gcongr)⟩
  --> t : ι;  x : Conf N
  --> ⊢ gr (fun x => g x * F t x) (fun x => g x * F t x) x + g x * F t x * (g x * F t x) ≤ 2 * |K| * (gr (F t) (F t) x + F t x * F t x)
  have : gr (fun x => g x * F t x) (fun x => g x * F t x) x ≤ 2 * (F t x * F t x * gr g g x + g x * g x * gr (F t) (F t) x) := by
    simp only [gr, gri, D_mul hg (a t).1, ← Finset.sum_add_distrib, Finset.mul_sum, ← sq]
    --> ⊢ ∑ j, ∑ x_1, (D (dir j x_1) g x * F t x + g x * D (dir j x_1) (F t) x) ^ 2 ≤ ∑ x_1, ∑ i, 2 * (F t x ^ 2 * D (dir x_1 i) g x ^ 2 + g x ^ 2 * D (dir x_1 i) (F t) x ^ 2)
    gcongr with j _ c; /-> j : Fin N;  a✝¹ : j ∈ Finset.univ;  c : Fin 3;  a✝ : c ∈ Finset.univ  ⊢ (D (dir j c) g x * F t x + g x * D (dir j c) (F t) x) ^ 2 ≤ 2 * (F t x ^ 2 * D (dir j c) g x ^ 2 + g x ^ 2 * D (dir j c) (F t) x ^ 2) -/ exact add_sq_le.trans (le_of_eq (by ring))
  rcases le_or_gt ‖x‖ B with l | l
  --> l : ‖x‖ ≤ B
  · have k := ((le_abs_self _).trans (hK x (by simpa))).trans (le_abs_self _)
    --> k : gr g g x + g x * g x ≤ |K|
    have p := gr_nn (F t) x; have q := mul_self_nonneg (F t x)
    --> p : 0 ≤ gr (F t) (F t) x;  q : 0 ≤ F t x * F t x
    nlinarith [mul_le_mul_of_nonneg_right k (add_nonneg p q), mul_nonneg (gr_nn g x) p, mul_nonneg (mul_self_nonneg (g x)) q]
  --> l : B < ‖x‖
  · have z : F t =ᶠ[𝓝 x] fun _ => 0 := (continuous_norm.continuousAt.eventually (lt_mem_nhds l)).mono (b t)
    --> z : F t =ᶠ[𝓝 x] fun x => 0
    have z2 : gr (F t) (F t) x = 0 := by simp [gr, gri, D, z.fderiv_eq]
    simpa [z2, b t x l] using this
lemma Bdd.smul (h : Bdd F) {s : ι → ℝ} (hs : ∀ t, |s t| ≤ 1) : Bdd fun t x => s t * F t x := by
  obtain ⟨a, ⟨B, b⟩, C, c⟩ := h
  --> a : ∀ (t : ι), Tst (F t);  B : ℝ;  b : ∀ (t : ι) (x : Conf N), B < ‖x‖ → F t x = 0;  C : ℝ
  --> c : ∀ (t : ι), H1 (F t) ≤ C
  refine ⟨fun t => (a t).mull contDiff_const, ⟨B, fun t x hx => by simp [b t x hx]⟩, C, fun t =>
    (((a t).mull contDiff_const).hiH.le (a t).hiH fun x => ?_).trans (c t)⟩
  --> t : ι;  x : Conf N
  --> ⊢ gr (fun x => s t * F t x) (fun x => s t * F t x) x + s t * F t x * (s t * F t x) ≤ gr (F t) (F t) x + F t x * F t x
  have e (y : ℝ) : s t * y * (s t * y) ≤ y * y := by nlinarith [(sq_le_one_iff_abs_le_one _).2 (hs t), mul_self_nonneg y]
  simp only [gr, gri, D_mul contDiff_const (a t).1, D_const, zero_mul, zero_add]
  --> ⊢ ∑ j, ∑ x_1, s t * D (dir j x_1) (F t) x * (s t * D (dir j x_1) (F t) x) + s t * F t x * (s t * F t x) ≤ ∑ j, ∑ c, D (dir j c) (F t) x * D (dir j c) (F t) x + F t x * F t x
  exact add_le_add (Finset.sum_le_sum fun _ _ => Finset.sum_le_sum fun _ _ => e _) (e _)
lemma Bdd.sub (h : Bdd F) (h' : Bdd F') : Bdd fun t x => F t x - F' t x := by
  simpa [sub_eq_add_neg] using h.add (h'.smul (s := fun _ => -1) (by simp))
lemma Bdd.shift (h : Bdd F) {s : ι → Conf N} (hs : ∀ t, ‖s t‖ ≤ 1) : Bdd fun t x => F t (x + s t) := by
  obtain ⟨a, ⟨B, b⟩, C, c⟩ := h
  --> a : ∀ (t : ι), Tst (F t);  B : ℝ;  b : ∀ (t : ι) (x : Conf N), B < ‖x‖ → F t x = 0;  C : ℝ
  --> c : ∀ (t : ι), H1 (F t) ≤ C
  refine ⟨fun t => (a t).shift _, ⟨B + 1, fun t x hx => b t _ (by linarith [norm_le_add_norm_add x (s t), hs t])⟩, C, fun t =>
    (((a t).shift _).hiH.le ((a t).hiH.shift (s t)) fun x => ?_).trans (c t)⟩
  --> t : ι;  x : Conf N
  --> ⊢ gr (fun x => F t (x + s t)) (fun x => F t (x + s t)) x + F t (x + s t) * F t (x + s t) ≤ gr (F t) (F t) (x + s t) + F t (x + s t) * F t (x + s t)
  simp only [gr, gri, D_shift (a t).1, le_rfl]
lemma Bdd.sum {κ : Type*} [Fintype κ] [Nonempty κ] {F : κ → ι → Conf N → ℝ} (h : ∀ i, Bdd (F i)) : Bdd fun t x => ∑ i, F i t x := by
  have ne := Finset.univ_nonempty (α := κ)
  --> ne : Finset.univ.Nonempty
  generalize (Finset.univ : Finset κ) = s at ne ⊢
  --> s : Finset κ;  ne : s.Nonempty  ⊢ Bdd fun t x => ∑ i ∈ s, F i t x
  induction ne using Finset.Nonempty.cons_induction with
  --> a : κ  ⊢ Bdd fun t x => ∑ i ∈ {a}, F i t x
  | singleton a => simpa using h a
  --> a : κ;  e : a ∉ s;  ih : Bdd fun t x => ∑ i ∈ s, F i t x
  --> ⊢ Bdd fun t x => ∑ i ∈ Finset.cons a s e, F i t x
  | cons a s e _ ih => simpa only [Finset.sum_cons] using (h a).add ih
lemma Bdd.act (h : Bdd F) (p : Equiv.Perm (Fin N)) : Bdd fun t => act p (F t) := by
  obtain ⟨a, ⟨B, b⟩, C, c⟩ := h
  --> a : ∀ (t : ι), Tst (F t);  B : ℝ;  b : ∀ (t : ι) (x : Conf N), B < ‖x‖ → F t x = 0;  C : ℝ
  --> c : ∀ (t : ι), H1 (F t) ≤ C
  refine ⟨fun t => (a t).act _, ⟨B, fun t x hx => ?_⟩, C, fun t => ?_⟩
  --> t : ι;  x : Conf N;  hx : B < ‖x‖  ⊢ Gas.act p (F t) x = 0
  · rw [Gas.act, b t _ (hx.trans_le ((pi_norm_le_iff_of_nonneg (norm_nonneg _)).2 fun i => by
      --> i : Fin N  ⊢ ‖x i‖ ≤ ‖x ∘ ⇑p‖
      simpa using norm_le_pi_norm (x ∘ p) (p.symm i))), mul_zero]
  --> t : ι  ⊢ H1 (Gas.act p (F t)) ≤ C
  · simpa only [H1, nrm, gr_act (a t).1 (a t).1, act_mul, int_perm p (gr _ _), int_perm p fun x => F t x * F t x] using c t

/-- A state of almost the lowest energy almost solves the Schrödinger equation. -/
lemma Ground.weak (G : Ground k V σ L) (h : Bdd F) {ε : ℝ} (hε : 0 < ε) :
    ∃ δ, 0 < δ ∧ ∀ ψ, Adm σ L ψ → Q k V ψ ψ ≤ δ → ∀ t, Box L (F t) → Q k V ψ (F t) ≤ ε := by
  obtain ⟨C, hC⟩ := (Bdd.sum fun p : spinG σ => h.act p).bd
  --> C : ℝ;  hC : ∀ (t : ι), (H1 fun x => ∑ i, act (↑i) (F t) x) ≤ C
  obtain ⟨K, hK⟩ := G.fb.2
  --> K : ℝ;  hK : ∀ (f : Conf N → ℝ), Tst f → ∫ (x : Conf N), V x * (f x * f x) ≤ K * H1 f
  set B := (|k| + |K|) * |C| + 1 with hB
  have B0 : 0 < B := by positivity
  refine ⟨ε ^ 2 / B, by positivity, fun ψ hψ le t b => ?_⟩
  --> ψ : Conf N → ℝ;  hψ : Adm σ L ψ;  le : Q k V ψ ψ ≤ ε ^ 2 / B;  t : ι;  b : Box L (F t)
  have A := asym_adm (σ := σ) (h.t t) b
  --> A : Adm σ L (asym σ (F t))
  have e := Q_asym (k := k) G.fb.1 G.symm hψ (h.t t)
  --> e : Q k V ψ (asym σ (F t)) = ↑(Fintype.card ↥(spinG σ)) * Q k V ψ (F t)
  have c : H1 (asym σ (F t)) ≤ |C| := (hC t).trans (le_abs_self _)
  generalize asym σ (F t) = f at A e c
  --> f : Conf N → ℝ;  A : Adm σ L f;  e : Q k V ψ f = ↑(Fintype.card ↥(spinG σ)) * Q k V ψ (F t)
  --> c : H1 f ≤ |C|
  have b : Q k V f f ≤ B := by
    have g0 : 0 ≤ ∫ x, gr f f x := integral_nonneg (gr_nn f)
    have : k * ∫ x, gr f f x ≤ |k| * |C| := mul_le_mul (le_abs_self _) (by unfold H1 at c; linarith [nrm_nn f]) g0 (abs_nonneg _)
    have := (hK f A.t).trans (mul_le_mul (le_abs_self _) c (H1_nn f) (abs_nonneg _))
    --> this : ∫ (x : Conf N), V x * (f x * f x) ≤ |K| * |C|
    unfold Q; /-> ⊢ (k * ∫ (x : Conf N), gr f f x) + ∫ (x : Conf N), V x * (f x * f x) ≤ B -/ linarith
  have A2 := hψ.add (A.mul (g := fun _ => -(ε / B)) contDiff_const fun _ _ => rfl)
  --> A2 : Adm σ L fun x => ψ x + -(ε / B) * f x
  have p := G.pos _ A2
  --> p : 0 ≤ Q k V (fun x => ψ x + -(ε / B) * f x) fun x => ψ x + -(ε / B) * f x
  have tf := A.t; have tψ := hψ.t; have := tf.1; have := tψ.1
  --> tf : Tst f;  tψ : Tst ψ;  this✝ : ContDiff ℝ ∞ f;  this : ContDiff ℝ ∞ ψ
  rw [(hiQ k G.fb.1 _ _ A2.t A2.t).uniq (((hiQ k G.fb.1 ψ ψ).add ((hiQ k G.fb.1 f f).mul ((ε / B) ^ 2))).sub ((hiQ k G.fb.1 ψ f).mul (2 * (ε / B))))] at p
  --> p : 0 ≤ Q k V ψ ψ + (ε / B) ^ 2 * Q k V f f - 2 * (ε / B) * Q k V ψ f
  · have n : (1 : ℝ) ≤ Fintype.card (spinG σ) := Nat.one_le_cast.2 Fintype.card_pos
    have q : Q k V ψ f ≤ ε := le_of_mul_le_mul_left (a := 2 * (ε / B)) (by
      --> ⊢ 2 * (ε / B) * Q k V ψ f ≤ 2 * (ε / B) * ε
      have : (ε / B) ^ 2 * B + ε ^ 2 / B = 2 * (ε / B) * ε := by field_simp; /-> ⊢ 1 + 1 = 2 -/ ring
      linarith [mul_le_mul_of_nonneg_left b (sq_nonneg (ε / B))]) (by positivity)
    by_contra! u; /-> u : ε < Q k V ψ (F t)  ⊢ False -/ nlinarith
  --> ⊢ ∀ (x : Conf N), k * gr (fun x => ψ x + -(ε / B) * f x) (fun x => ψ x + -(ε / B) * f x) x + V x * ((ψ x + -(ε / B) * f x) * (ψ x + -(ε / B) * f x)) = k * gr ψ ψ x + V x * (ψ x * ψ x) + (ε / B) ^ 2 * (k * gr f f x + V x * (f x * f x)) - 2 * (ε / B) * (k * gr ψ f x + V x * (ψ x * f x))
  · intro x
    --> x : Conf N
    have : gr (fun x => ψ x + -(ε / B) * f x) (fun x => ψ x + -(ε / B) * f x) x = gr ψ ψ x + (ε / B) ^ 2 * gr f f x - 2 * (ε / B) * gr ψ f x := by
      simp only [gr, gri, Finset.mul_sum, ← Finset.sum_add_distrib, ← Finset.sum_sub_distrib]
      --> ⊢ ∑ j, ∑ c, D (dir j c) (fun x => ψ x + -(ε / B) * f x) x * D (dir j c) (fun x => ψ x + -(ε / B) * f x) x = ∑ x_1, ∑ x_2, (D (dir x_1 x_2) ψ x * D (dir x_1 x_2) ψ x + (ε / B) ^ 2 * (D (dir x_1 x_2) f x * D (dir x_1 x_2) f x) - 2 * (ε / B) * (D (dir x_1 x_2) ψ x * D (dir x_1 x_2) f x))
      dsimpD; congr! 2; /-> x✝¹ : Fin N;  a✝¹ : x✝¹ ∈ Finset.univ;  x✝ : Fin 3;  a✝ : x✝ ∈ Finset.univ  ⊢ (D (dir x✝¹ x✝) ψ x + (-0 * f x + -(ε / B) * D (dir x✝¹ x✝) f x)) * (D (dir x✝¹ x✝) ψ x + (-0 * f x + -(ε / B) * D (dir x✝¹ x✝) f x)) = D (dir x✝¹ x✝) ψ x * D (dir x✝¹ x✝) ψ x + (ε / B) ^ 2 * (D (dir x✝¹ x✝) f x * D (dir x✝¹ x✝) f x) - 2 * (ε / B) * (D (dir x✝¹ x✝) ψ x * D (dir x✝¹ x✝) f x) -/ ring
    rw [this]; /-> ⊢ k * (gr ψ ψ x + (ε / B) ^ 2 * gr f f x - 2 * (ε / B) * gr ψ f x) + … = … -/ ring
end

end Gas
end

noncomputable section
namespace Gas
open MeasureTheory Set Filter Topology Real Function
open scoped ContDiff RealInnerProductSpace

/-! ## One electron as a fixed charge among the others -/
section
variable {N M : ℕ} {k L E : ℝ}

def Pot (L E : ℝ) (x : Conf N) : ℝ := 1 / 2 * (∑ i, ∑ j, 1 / ‖x i - x j‖) + (∑ i, - U0 L (x i)) + -E
def Vy (L E : ℝ) (y : Space) (x : Conf M) : ℝ := Pot L E x + (∑ j, 1 / ‖y - x j‖) + - U0 L y
lemma fb_U0 (L : ℝ) (i : Fin N) : FB fun x : Conf N => - U0 L (x i) := by
  obtain ⟨C, h⟩ := U0_bdd L
  --> C : ℝ;  h : ∀ (x : Space), U0 L x ≤ C
  exact FB.bdd (by fun_prop) C fun x => by rw [abs_neg, abs_of_nonneg (U0_nn _ _)]; /-> x : Conf N  ⊢ U0 L (x i) ≤ C -/ exact h _
lemma fb_Pot (L E : ℝ) : FB (Pot (N := N) L E) :=
  ((FB.sum fun i => FB.sum fun j => FB.pair i j).half.add (FB.sum (fb_U0 L))).add (FB.const _)
lemma fb_Vy (L E : ℝ) (y) : FB (Vy (M := M) L E y) := ((fb_Pot L E).add (FB.sum fun j => FB.point j y)).add (FB.const _)
lemma symm_Pot : Symm (Pot (N := N) L E) := fun p x => by
  --> ⊢ Pot L E (x ∘ ⇑p) = Pot L E x
  simp only [Pot, comp_apply, Equiv.sum_comp p fun i => - U0 L (x i), fun z => Equiv.sum_comp p fun j => 1 / ‖z - x j‖,
    Equiv.sum_comp p fun i => ∑ j, 1 / ‖x i - x j‖]

def ins (i : Fin (M + 1)) (y : Space) (x : Conf M) : Conf (M + 1) := i.insertNth y x
@[simp] lemma ins_same (i : Fin (M + 1)) (y x) : ins i y x i = y := by simp [ins]
@[simp] lemma ins_other (i : Fin (M + 1)) (y x j) : ins i y x (i.succAbove j) = x j := by simp [ins]
lemma ext_at (i : Fin (M + 1)) {x z : Conf (M + 1)} (a : x i = z i) (b : ∀ j, x (i.succAbove j) = z (i.succAbove j)) : x = z :=
  funext ((Fin.forall_iff_succAbove i).2 ⟨a, b⟩)
lemma Pot_ins (i : Fin (M + 1)) (y x) : Pot L E (ins i y x) = Vy L E y x := by
  simp [Pot, Vy, Fin.sum_univ_succAbove _ i, Finset.sum_add_distrib, norm_sub_rev _ y]; /-> ⊢ 2⁻¹ * (∑ x_1, ‖y - x x_1‖⁻¹ + (∑ x_1, ‖y - x x_1‖⁻¹ + ∑ x_1, ∑ x_2, ‖x x_1 - x x_2‖⁻¹)) + (-U0 L y + -∑ x_1, U0 L (x x_1)) + -E = 2⁻¹ * ∑ x_1, ∑ x_2, ‖x x_1 - x x_2‖⁻¹ + -∑ x_1, U0 L (x x_1) + -E + ∑ x_1, ‖y - x x_1‖⁻¹ + -U0 L y -/ ring
lemma sm_ins (i : Fin (M + 1)) (y) : Sm (ins i y) :=
  contDiff_pi.2 ((Fin.forall_iff_succAbove i).2 ⟨by simp; fun_prop, fun j => by simp; /-> ⊢ ContDiff ℝ ∞ fun x => x j -/ fun_prop⟩)
lemma Tst.slice {f : Conf (M + 1) → ℝ} (h : Tst f) (i y) : Tst fun x => f (ins i y x) :=
  ⟨h.1.comp (sm_ins i y), HasCompactSupport.intro (h.2.image (f := fun x j => x (i.succAbove j)) (by fun_prop))
    fun x hx => by_contra fun e => hx ⟨_, subset_tsupport f e, by simp⟩⟩
lemma HI.slice {f : Conf (M + 1) → ℝ} {a : ℝ} (h : HI f a) (i) : HI (fun y => ∫ x, f (ins i y x)) a := by
  have m := (volume_preserving_piFinSuccAbove (fun _ => Space) i).symm
  --> m : MeasurePreserving (⇑(MeasurableEquiv.piFinSuccAbove (fun x => Space) i).symm) volume volume
  have I := m.integrable_comp_of_integrable h.1
  --> I : Integrable (f ∘ ⇑(MeasurableEquiv.piFinSuccAbove (fun x => Space) i).symm) volume
  exact ⟨I.integral_prod_left, (integral_prod _ I).symm.trans ((m.integral_comp' f).trans h.2)⟩

lemma Q_slice {f : Conf (M + 1) → ℝ} (h : Tst f) (i) :
    HI (fun y => Q k (Vy L E y) (fun x => f (ins i y x)) (fun x => f (ins i y x))) (Q k (Pot L E) f f - k * kin i f) := by
  refine (((hiQ k (fb_Pot L E).1 f f).sub ((h.hikin i).mul k)).slice i).congr (fun y => ?_) rfl
  --> y : Space
  --> ⊢ ∫ (x : Conf M), k * gr f f (ins i y x) + Pot L E (ins i y x) * (f (ins i y x) * f (ins i y x)) - k * gri i f f (ins i y x) = …
  rw [← (hiQ k (fb_Vy L E y).1 _ _ (h.slice i y) (h.slice i y)).2]
  --> ⊢ … = ∫ (x : Conf M), k * gr (fun x => f (ins i y x)) (fun x => f (ins i y x)) x + Vy L E y x * (f (ins i y x) * f (ins i y x))
  have d (j c) := D_aff (v := dir j c) h.1 (ins i y) (dir (i.succAbove j) c) (sm_ins i y) fun x t =>
    ext_at i (by simp [dir]) fun a => by simp [dir, Pi.single_apply]
  --> d : ∀ (j : Fin M) (c : Fin 3), (D (dir j c) fun x => f (ins i y x)) = fun x => D (dir (i.succAbove j) c) f (ins i y x)
  congr 1; ext x
  --> x : Conf M
  --> ⊢ k * gr f f (ins i y x) + Pot L E (ins i y x) * (f (ins i y x) * f (ins i y x)) - k * gri i f f (ins i y x) = k * gr (fun x => f (ins i y x)) (fun x => f (ins i y x)) x + Vy L E y x * (f (ins i y x) * f (ins i y x))
  simp only [gr, Fin.sum_univ_succAbove _ i, gri, d, Pot_ins]; /-> ⊢ k * (∑ c, D (dir i c) f (ins i y x) * D (dir i c) f (ins i y x) + ∑ i_1, ∑ c, D (dir (i.succAbove i_1) c) f (ins i y x) * D (dir (i.succAbove i_1) c) f (ins i y x)) + … - k * ∑ c, D (dir i c) f (ins i y x) * D (dir i c) f (ins i y x) = k * ∑ i_1, ∑ c, D (dir (i.succAbove i_1) c) f (ins i y x) * D (dir (i.succAbove i_1) c) f (ins i y x) + Vy L E y x * (f (ins i y x) * f (ins i y x)) -/ ring

lemma D_at {f : Space → ℝ} (hf : Sm f) (i j : Fin N) (c) :
    D (dir i c) (fun x => f (x j)) = fun x => if j = i then D (ev c) f (x j) else 0 := by
  rw [D_aff hf (fun x : Conf N => x j) (dir i c j) (by fun_prop) fun _ _ => rfl]
  --> ⊢ (fun x => D (dir i c j) f (x j)) = fun x => if j = i then D (ev c) f (x j) else 0
  by_cases e : j = i <;> simp [dir, e]

def rep (y : Space) (Φ : Conf M → ℝ) : ℝ := ∑ j, ∫ x, 1 / ‖y - x j‖ * (Φ x * Φ x)
lemma Tst.hirep {Φ : Conf M → ℝ} (h : Tst Φ) (y) : HI (fun x => (∑ j, 1 / ‖y - x j‖) * (Φ x * Φ x)) (rep y Φ) :=
  (HI.sum fun j => (h.mulr h.1).hiV (FB.point j y).1).congr (fun x => (Finset.sum_mul ..).symm) rfl
lemma Q_Vy {Φ : Conf M → ℝ} (h : Tst Φ) (y) : Q k (Vy L E y) Φ Φ = Q k (Pot L E) Φ Φ + rep y Φ - U0 L y * nrm Φ :=
  (hiQ k (fb_Vy L E y).1 Φ Φ).uniq (((hiQ k (fb_Pot L E).1 Φ Φ).add (h.hirep y)).sub (h.hin.mul _)) fun x => by unfold Vy; /-> ⊢ k * gr Φ Φ x + (Pot L E x + ∑ j, 1 / ‖y - x j‖ + -U0 L y) * (Φ x * Φ x) = k * gr Φ Φ x + Pot L E x * (Φ x * Φ x) + (∑ j, 1 / ‖y - x j‖) * (Φ x * Φ x) - U0 L y * (Φ x * Φ x) -/ ring

def avgQ (k L E : ℝ) (m : Space → ℝ) (y : Space) (Φ : Conf M → ℝ) : ℝ := ∫ h, m h * Q k (Vy L E (y + h)) Φ Φ
lemma Rad.avg {m R} (H : Rad m R) {Φ : Conf M → ℝ} (h : Tst Φ) (k L E y) :
    HI (fun h => m h * Q k (Vy L E (y + h)) Φ Φ) (avgQ k L E m y Φ) ∧
    HI (fun x => ((∑ j, pot m (y - x j)) - ρ * ∫ z in cube L, pot m (y - z)) * (Φ x * Φ x)) (avgQ k L E m y Φ - Q k (Pot L E) Φ Φ) := by
  have s (j) := H.swap (z := fun x : Conf M => y - x j) h.hin.1 (h.1.mul h.1).continuous.measurable (fun _ => mul_self_nonneg _) (by fun_prop)
  --> s : ∀ (j : Fin M), Integrable (fun x => pot m (y - x j) * (Φ x * Φ x)) volume ∧ HI (fun h => m h * ∫ (x : Conf M), 1 / ‖h + (y - x j)‖ * (Φ x * Φ x) ∂volume) (∫ (x : Conf M), pot m (y - x j) * (Φ x * Φ x) ∂volume)
  have a := (((H.hi1.mul (Q k (Pot L E) Φ Φ)).add (HI.sum fun j => (s j).2)).sub ((H.U0_avg L y).mul (nrm Φ))).congr
    (g := fun h => m h * Q k (Vy L E (y + h)) Φ Φ) (fun z => by simp only [Q_Vy h, rep, ← Finset.mul_sum, add_sub, add_comm y]; ring) rfl
  --> a : HI (fun h => m h * Q k (Vy L E (y + h)) Φ Φ) (Q k (Pot L E) Φ Φ * 1 + ∑ i, ∫ (x : Conf M), pot m (y - x i) * (Φ x * Φ x) ∂volume - nrm Φ * (ρ * ∫ (y_1 : Space) in cube L, pot m (y - y_1)))
  refine ⟨Gas.hi a.1, ((HI.sum fun j => Gas.hi (s j).1).sub (h.hin.mul (ρ * ∫ z in cube L, pot m (y - z)))).congr
    (fun x => by rw [sub_mul, Finset.sum_mul]) ?_⟩
  --> ⊢ (∑ i, ∫ (x : Conf M), pot m (y - x i) * (Φ x * Φ x)) - (ρ * …) * nrm Φ = avgQ k L E m y Φ - Q k (Pot L E) Φ Φ
  rw [avgQ, a.2]; /-> ⊢ … = Q k (Pot L E) Φ Φ * 1 + ∑ i, ∫ (x : Conf M), pot m (y - x i) * (Φ x * Φ x) ∂volume - nrm Φ * (ρ * ∫ (y_1 : Space) in cube L, pot m (y - y_1)) - Q k (Pot L E) Φ Φ -/ ring

lemma ae_ne_pt (y : Space) : ∀ᵐ x : Conf M, ∀ j, y - x j ≠ 0 :=
  ae_all_iff.2 fun j => (Measure.ae_eval_ne (fun _ : Fin M => (volume : Measure Space)) j y).mono fun x h => sub_ne_zero.2 h.symm

lemma Rad.avg_le {m R} (H : Rad m R) {Φ : Conf M → ℝ} (h : Tst Φ) {y} {c : ℝ} (hc : U0 L y - c ≤ ρ * ∫ z in cube L, pot m (y - z)) :
    avgQ k L E m y Φ ≤ Q k (Vy L E y) Φ Φ + c * nrm Φ := by
  have := (H.avg h k L E y).2.le_ae ((h.hirep y).sub (h.hin.mul (U0 L y - c))) ((ae_ne_pt y).mono fun x hx => by
    --> x : Conf M;  hx : ∀ (j : Fin M), y - x j ≠ 0
    --> ⊢ (∑ j, pot m (y - x j) - ρ * ∫ (z : Space) in cube L, pot m (y - z)) * (Φ x * Φ x) ≤ (∑ j, 1 / ‖y - x j‖) * (Φ x * Φ x) - (U0 L y - c) * (Φ x * Φ x)
    rw [← sub_mul]; /-> ⊢ … ≤ (∑ j, 1 / ‖y - x j‖ - (U0 L y - c)) * (Φ x * Φ x) -/ exact mul_le_mul_of_nonneg_right (sub_le_sub (Finset.sum_le_sum fun j _ => H.pot_le (hx j)) hc) (mul_self_nonneg _))
  --> this : avgQ k L E m y Φ - Q k (Pot L E) Φ Φ ≤ rep y Φ - (U0 L y - c) * nrm Φ
  rw [Q_Vy h]; /-> ⊢ avgQ k L E m y Φ ≤ Q k (Pot L E) Φ Φ + rep y Φ - U0 L y * nrm Φ + c * nrm Φ -/ linarith

/-- A radial wave packet in a ball of radius `R`, with energy at most `K` in the field of the background. -/
def Packet (k R K : ℝ) : Prop := ∃ g : Space → ℝ, Tst g ∧ Rad (fun x => g x * g x) R ∧
  k * (∫ x, ∑ c, D (ev c) g x * D (ev c) g x) + mom (fun x => g x * g x) / 2 ≤ K

lemma insertion {σ : Fin (M + 1) → Prop} (G : Ground k (Pot L E) σ L) (i : Fin (M + 1)) {R K : ℝ} (P : Packet k R K)
    {y} (hy : y ∈ core L R) {Φ : Conf M → ℝ} (A : Adm (σ ∘ i.succAbove) L Φ) (far : ∀ x, Φ x ≠ 0 → ∀ j, R < ‖y - x j‖) :
    0 ≤ Q k (Vy L E y) Φ Φ + K * nrm Φ := by
  obtain ⟨g, tg, H, le⟩ := P
  --> g : Space → ℝ;  tg : Tst g;  H : Rad (fun x => g x * g x) R
  --> le : (k * ∫ (x : Space), ∑ c, D (ev c) g x * D (ev c) g x) + (mom fun x => g x * g x) / 2 ≤ K
  have sg := tg.1; have sΦ := A.t.1
  --> sg : ContDiff ℝ ∞ g;  sΦ : ContDiff ℝ ∞ Φ
  let f : Conf (M + 1) → ℝ := fun x => g (x i - y) * Φ fun j => x (i.succAbove j)
  have sp (x) (h : f x ≠ 0) : ‖x i - y‖ ≤ R := H.supp _ (mul_self_ne_zero.2 (left_ne_zero_of_mul h))
  have b : Box L f := fun x h => (Fin.forall_iff_succAbove i).2 ⟨core_near hy (by simpa using sp x h), A.box _ (right_ne_zero_of_mul h)⟩
  have t : Tst f := ⟨by fun_prop, HasCompactSupport.intro (isCompact_univ_pi fun _ => core_compact L 0)
    fun x hx => by_contra fun e => hx fun j _ => b x e j⟩
  have pos := G.disj t b fun p => by
    --> p : ↥(spinG σ)  ⊢ act (↑p) f = f ∨ ∀ (x : Conf (M + 1)), f x * f (x ∘ ⇑↑p) = 0
    by_cases e : p.1 i = i
    --> e : ↑p i = i
    · left; ext x
      --> x : Conf (M + 1)  ⊢ act (↑p) f x = f x
      rw [act, anti_perm (f := f) (fun j => (σ j, j = i)) _ p.1 fun j => Prod.ext (p.2 j) (propext (p.1.injective.eq_iff' e)),
        ← mul_assoc, sgn_sq, one_mul]
      --> ⊢ ∀ (i_1 j : Fin (M + 1)), i_1 ≠ j → (σ i_1, i_1 = i) = (σ j, j = i) → ∀ (x : Fin (M + 1) → Space), f (x ∘ ⇑(Equiv.swap i_1 j)) = -f x
      intro a b ne h x
      --> a b : Fin (M + 1);  ne : a ≠ b;  h : (σ a, a = i) = (σ b, b = i);  x : Fin (M + 1) → Space
      --> ⊢ f (x ∘ ⇑(Equiv.swap a b)) = -f x
      simp only [Prod.mk.injEq, eq_iff_iff] at h
      --> h : (σ a ↔ σ b) ∧ (a = i ↔ b = i)
      obtain ⟨a, rfl⟩ := Fin.exists_succAbove_eq (show a ≠ i by grind)
      --> a : Fin M;  ne : i.succAbove a ≠ b;  h : (σ (i.succAbove a) ↔ σ b) ∧ (i.succAbove a = i ↔ b = i)
      --> ⊢ f (x ∘ ⇑(Equiv.swap (i.succAbove a) b)) = -f x
      obtain ⟨b, rfl⟩ := Fin.exists_succAbove_eq (show b ≠ i by grind)
      --> b : Fin M;  ne : i.succAbove a ≠ i.succAbove b
      --> h : (σ (i.succAbove a) ↔ σ (i.succAbove b)) ∧ (i.succAbove a = i ↔ i.succAbove b = i)
      --> ⊢ f (x ∘ ⇑(Equiv.swap (i.succAbove a) (i.succAbove b))) = -f x
      simp only [f, comp_apply, Equiv.swap_apply_of_ne_of_ne (Fin.ne_succAbove i a) (Fin.ne_succAbove i b),
        Fin.succAbove_right_injective.swap_apply]
      --> ⊢ (g (x i - y) * Φ fun j => x (i.succAbove ((Equiv.swap a b) j))) = -(g (x i - y) * Φ fun j => x (i.succAbove j))
      rw [← mul_neg, ← A.anti a b (by grind) h.1]; /-> ⊢ … = g (x i - y) * Φ ((fun j => x (i.succAbove j)) ∘ ⇑(Equiv.swap a b)) -/ rfl
    --> e : ¬↑p i = i
    · right; intro x
      --> x : Conf (M + 1)
      by_contra h
      --> h : ¬f x * f (x ∘ ⇑↑p) = 0  ⊢ False
      obtain ⟨j, hj⟩ := Fin.exists_succAbove_eq e
      --> j : Fin M;  hj : i.succAbove j = ↑p i
      have := far _ (right_ne_zero_of_mul (left_ne_zero_of_mul h)) j
      --> this : R < ‖y - x (i.succAbove j)‖
      rw [hj, norm_sub_rev] at this
      --> this : R < ‖x (↑p i) - y‖
      exact this.not_ge (sp (x ∘ p.1) (right_ne_zero_of_mul h))
  --> pos : 0 ≤ Q k (Pot L E) f f
  have e1 : Q k (Pot L E) f f - k * kin i f = avgQ k L E (fun x => g x * g x) y Φ :=
    ((Q_slice t i).shift y).uniq (H.avg A.t k L E y).1 fun h => by
      --> h : Space
      --> ⊢ (Q k (Vy L E (h + y)) (fun x => f (ins i (h + y) x)) fun x => f (ins i (h + y) x)) = g h * g h * Q k (Vy L E (y + h)) Φ Φ
      simp only [f, ins_same, ins_other, add_sub_cancel_right, add_comm y, Q, gr, gri]; dsimpD
      --> ⊢ (k * ∫ (x : Conf M), ∑ x_1, ∑ x_2, ((0 * Φ fun j => x j) + g h * D (dir x_1 x_2) (fun x => Φ fun j => x j) x) * ((0 * Φ fun j => x j) + g h * D (dir x_1 x_2) (fun x => Φ fun j => x j) x)) + ∫ (x : Conf M), Vy L E (h + y) x * ((g h * Φ fun j => x j) * (g h * Φ fun j => x j)) = g h * g h * ((k * ∫ (x : Conf M), ∑ j, ∑ c, D (dir j c) Φ x * D (dir j c) Φ x) + ∫ (x : Conf M), Vy L E (h + y) x * (Φ x * Φ x))
      simp only [zero_mul, zero_add, mul_mul_mul_comm (g h) _ (g h), ← Finset.mul_sum, mul_left_comm _ (g h * g h), integral_const_mul]; /-> ⊢ g h * g h * (k * ∫ (a : Conf M), ∑ i, ∑ i_1, D (dir i i_1) (fun x => Φ fun j => x j) a * D (dir i i_1) (fun x => Φ fun j => x j) a) + g h * g h * ∫ (a : Conf M), Vy L E (h + y) a * ((Φ fun j => a j) * Φ fun j => a j) = … -/ ring
  have e2 := ((t.hikin i).slice i |>.shift y).uniq ((tI fun x => ∑ c, D (ev c) g x * D (ev c) g x).mul (nrm Φ)) fun h => by
    --> h : Space  ⊢ ∫ (x : Conf M), gri i f f (ins i (h + y) x) = nrm Φ * ∑ c, D (ev c) g h * D (ev c) g h
    have d (c) := D_aff (v := dir i c) sΦ (fun x j => x (i.succAbove j)) 0 (by fun_prop) fun x t => by simp [dir]
    --> d : ∀ (c : Fin 3), (D (dir i c) fun x => Φ fun j => x (i.succAbove j)) = fun x => D 0 Φ fun j => x (i.succAbove j)
    have d' (c) := D_aff (v := dir i c) sg (fun x => x i - y) (ev c) (by fun_prop) fun x t => by simp [dir]; /-> c : Fin 3;  x : Conf (M + 1);  t : ℝ  ⊢ x i + t • ev c - y = x i - y + t • ev c -/ abel
    --> d' : ∀ (c : Fin 3), (D (dir i c) fun x => g (x i - y)) = fun x => D (ev c) g (x i - y)
    simp only [gri, f]; dsimpD
    simp only [d, d', D_zero, mul_zero, add_zero, ins_same, ins_other, add_sub_cancel_right, mul_mul_mul_comm _ (Φ _), ← Finset.sum_mul, integral_const_mul]
    --> ⊢ ((∑ i, D (ev i) g h * D (ev i) g h) * ∫ (a : Conf M), (Φ fun j => a j) * Φ fun j => a j) = …
    exact mul_comm _ _
  --> e2 : kin i f = nrm Φ * ∫ (x : Space), ∑ c, D (ev c) g x * D (ev c) g x
  have := H.avg_le (k := k) (E := E) A.t (H.U0_ge L y)
  --> this : avgQ k L E (fun x => g x * g x) y Φ ≤ Q k (Vy L E y) Φ Φ + (mom fun x => g x * g x) / 2 * nrm Φ
  rw [e2] at e1
  --> e1 : Q k (Pot L E) f f - k * (nrm Φ * ∫ (x : Space), ∑ c, D (ev c) g x * D (ev c) g x) = avgQ k L E (fun x => g x * g x) y Φ
  linarith [mul_le_mul_of_nonneg_right le (nrm_nn Φ)]
end

end Gas
end

noncomputable section
namespace Gas
open MeasureTheory Set Filter Topology Real Function
open scoped ContDiff RealInnerProductSpace

/-! ## Making one electron distinguishable and heavy gains at most `Δ` -/
section
variable {M : ℕ} {k L E : ℝ} {σ : Fin M → Prop}

lemma softmin (M : ℕ) (y : Space) {ε : ℝ} (hε : 0 < ε) : ∃ d : Conf M → ℝ, Sm d ∧ Symm d ∧ ∀ x, gr d d x ≤ 1 ∧
    (∀ j, d x ≤ ‖y - x j‖ + ε) ∧ (1 ≤ d x + ε ∨ ∃ j, ‖y - x j‖ ≤ d x + ε) := by
  obtain ⟨l, l0, hl⟩ : ∃ l : ℝ, 0 < l ∧ l * ε = M + 1 := ⟨(M + 1) / ε, by positivity, by field_simp⟩
  have p (z) : 0 < sq2 z + ε ^ 2 := by have := sq2_nonneg z; positivity
  let e : Space → ℝ := fun z => exp (-l * √(sq2 z + ε ^ 2))
  have se : Sm e := (contDiff_const.mul ((sm_sq2.add contDiff_const).sqrt fun z => (p z).ne')).exp
  have de (z) : ∑ c, D (ev c) e z ^ 2 ≤ l ^ 2 * e z ^ 2 := by
    simp only [e, D_comp' sm_sq2 ((((hasDerivAt_id' (sq2 z)).add_const _).sqrt (p z).ne').const_mul (-l)).exp, D_sq2]
    --> ⊢ ∑ x, (rexp (-l * √(sq2 z + ε ^ 2)) * (-l * (1 / (2 * √(sq2 z + ε ^ 2)))) * (2 * z.ofLp x)) ^ 2 ≤ l ^ 2 * rexp (-l * √(sq2 z + ε ^ 2)) ^ 2
    have q := sqrt_pos.2 (p z); have q2 := sq_sqrt (p z).le
    --> q : 0 < √(sq2 z + ε ^ 2);  q2 : √(sq2 z + ε ^ 2) ^ 2 = sq2 z + ε ^ 2
    generalize √(sq2 z + ε ^ 2) = w at *
    --> w : ℝ;  q : 0 < w;  q2 : w ^ 2 = sq2 z + ε ^ 2
    --> ⊢ ∑ x, (rexp (-l * w) * (-l * (1 / (2 * w))) * (2 * z.ofLp x)) ^ 2 ≤ l ^ 2 * rexp (-l * w) ^ 2
    rw [Fin.sum_univ_three]; field_simp; /-> ⊢ z.ofLp 0 ^ 2 + z.ofLp 1 ^ 2 + z.ofLp 2 ^ 2 ≤ w ^ 2 -/ nlinarith [sq2_eq z]
  let S : Conf M → ℝ := fun x => exp (-l) + ∑ j, e (x j - y)
  have e0 (z) : 0 < e z := exp_pos _
  have S0 (x) : 0 < S x := by positivity
  have sS : Sm S := contDiff_const.add (ContDiff.sum fun j _ => se.comp (by fun_prop))
  refine ⟨fun x => -l⁻¹ * log (S x), contDiff_const.mul (sS.log fun x => (S0 x).ne'), fun p x => ?_, fun x => ⟨?_, fun j => ?_, ?_⟩⟩
  --> p : Equiv.Perm (Fin M);  x : Fin M → Space
  --> ⊢ (fun x => -l⁻¹ * log (S x)) (x ∘ ⇑p) = (fun x => -l⁻¹ * log (S x)) x
  · simp only [S, comp_apply, Equiv.sum_comp p fun j => e (x j - y)]
  --> x : Conf M  ⊢ gr (fun x => -l⁻¹ * log (S x)) (fun x => -l⁻¹ * log (S x)) x ≤ 1
  · have d (j c) : D (dir j c) S x = D (ev c) e (x j - y) := by
      clear_value e; simp only [S]; dsimpD
      --> ⊢ 0 + ∑ i, D (dir j c) (fun x => e (x i - y)) x = D (ev c) e (x j - y)
      simp [D_at (f := fun z => e (z - y)) (by fun_prop), D_shift' se]
    simp only [gr, gri, D_comp' sS ((hasDerivAt_log (S0 x).ne').const_mul (-l⁻¹)), d, ← sq, mul_pow, ← Finset.mul_sum]
    --> ⊢ (-l⁻¹) ^ 2 * (S x)⁻¹ ^ 2 * ∑ i, ∑ i_1, D (ev i_1) e (x i - y) ^ 2 ≤ 1
    have : ∑ j, ∑ c, D (ev c) e (x j - y) ^ 2 ≤ l ^ 2 * S x ^ 2 := by
      refine (Finset.sum_le_sum fun j _ => de _).trans ?_
      --> ⊢ ∑ i, l ^ 2 * e (x i - y) ^ 2 ≤ l ^ 2 * S x ^ 2
      rw [← Finset.mul_sum]; gcongr l ^ 2 * ?_
      --> ⊢ ∑ i, e (x i - y) ^ 2 ≤ S x ^ 2
      refine (Finset.sum_sq_le_sq_sum_of_nonneg fun j _ => (e0 _).le).trans ?_
      --> ⊢ (∑ i, e (x i - y)) ^ 2 ≤ S x ^ 2
      gcongr; /-> ⊢ ∑ i, e (x i - y) ≤ S x -/ exact le_add_of_nonneg_left (exp_pos _).le
    have s0 := S0 x
    --> s0 : 0 < S x
    exact (mul_le_mul_of_nonneg_left this (by positivity)).trans (le_of_eq (by field_simp))
  --> x : Conf M;  j : Fin M  ⊢ (fun x => -l⁻¹ * log (S x)) x ≤ ‖y - x j‖ + ε
  · have h1 : -l * √(sq2 (x j - y) + ε ^ 2) ≤ log (S x) := (le_log_iff_exp_le (S0 x)).2
      ((Finset.single_le_sum (f := fun j => e (x j - y)) (fun _ _ => (e0 _).le) (Finset.mem_univ j)).trans (le_add_of_nonneg_left (exp_pos _).le))
    have h2 : √(sq2 (x j - y) + ε ^ 2) ≤ ‖y - x j‖ + ε := sqrt_le_iff.2 ⟨by positivity, by rw [sq2, norm_sub_rev]; /-> ⊢ ‖y - x j‖ ^ 2 + ε ^ 2 ≤ (‖y - x j‖ + ε) ^ 2 -/ nlinarith [norm_nonneg (y - x j)]⟩
    beta_reduce; rw [neg_mul_comm, inv_mul_le_iff₀ l0]; /-> ⊢ -log (S x) ≤ l * (‖y - x j‖ + ε) -/ nlinarith
  --> x : Conf M
  --> ⊢ 1 ≤ (fun x => -l⁻¹ * log (S x)) x + ε ∨ ∃ j, ‖y - x j‖ ≤ (fun x => -l⁻¹ * log (S x)) x + ε
  · beta_reduce
    --> ⊢ 1 ≤ -l⁻¹ * log (S x) + ε ∨ ∃ j, ‖y - x j‖ ≤ -l⁻¹ * log (S x) + ε
    have h0 : exp (-l * (-l⁻¹ * log (S x) + ε)) = S x / exp (M + 1) := by
      rw [← hl, ← exp_log (S0 x), ← exp_sub, log_exp]; congr 1; field_simp; /-> ⊢ -(-log (S x) + l * ε) = log (S x) - l * ε -/ ring
    generalize -l⁻¹ * log (S x) + ε = d at h0
    --> d : ℝ;  h0 : rexp (-l * d) = S x / rexp (↑M + 1)  ⊢ 1 ≤ d ∨ ∃ j, ‖y - x j‖ ≤ d
    by_contra! h
    --> h : d < 1 ∧ ∀ (j : Fin M), d < ‖y - x j‖  ⊢ False
    have : S x ≤ exp (-l * d) + ∑ j : Fin M, exp (-l * d) :=
      add_le_add (exp_le_exp.2 (by nlinarith [h.1])) (Finset.sum_le_sum fun j _ => exp_le_exp.2 (by
        --> j : Fin M;  x✝ : j ∈ Finset.univ  ⊢ -l * √(sq2 (x j - y) + ε ^ 2) ≤ -l * d
        have : ‖y - x j‖ ≤ √(sq2 (x j - y) + ε ^ 2) := le_sqrt_of_sq_le (by rw [sq2, norm_sub_rev]; /-> ⊢ ‖x j - y‖ ^ 2 ≤ ‖x j - y‖ ^ 2 + ε ^ 2 -/ nlinarith)
        nlinarith [h.2 j]))
    rw [eq_div_iff (exp_pos _).ne'] at h0
    --> h0 : rexp (-l * d) * rexp (↑M + 1) = S x
    rw [Finset.sum_const, Finset.card_fin, nsmul_eq_mul] at this
    --> this : S x ≤ rexp (-l * d) + ↑M * rexp (-l * d)
    nlinarith [add_one_le_exp ((M : ℝ) + 1), exp_pos (-l * d)]

/-- With a fixed charge at `y`, the other electrons have an energy of at least the ground state's less `Δ`. -/
def Bound (k L E : ℝ) (σ : Fin M → Prop) (y : Space) (Δ : ℝ) : Prop := ∀ Φ, Adm σ L Φ → 0 ≤ Q k (Vy L E y) Φ Φ + Δ * nrm Φ
lemma Bound.mono {y a b} (h : Bound k L E σ y a) (l : a ≤ b) : Bound k L E σ y b := fun Φ A => by
  --> ⊢ 0 ≤ Q k (Vy L E y) Φ Φ + b * nrm Φ
  nlinarith [h Φ A, nrm_nn Φ]

lemma Rad.avg_ge {m R} (H : Rad m R) {y} {Δ : Space → ℝ} {a} (I : HI (fun h => m h * Δ h) a)
    (B : ∀ h, m h ≠ 0 → Bound k L E σ (y + h) (Δ h)) {Φ} (A : Adm σ L Φ) : 0 ≤ avgQ k L E m y Φ + nrm Φ * a :=
  HI.zero.le ((H.avg A.t k L E y).1.add (I.mul _)) fun h => by linarith [H.mul_le fun e => B h e Φ A]

/-- A partition of unity between `no electron is within R` and `smearing the charge gains δ`. -/
def Angle (k R δ C : ℝ) : Prop := ∃ (Θ : ℝ → ℝ) (ε : ℝ), Sm Θ ∧ 0 < ε ∧ (∀ d, d ≤ R + ε → cos (Θ d) = 0) ∧
  ∀ d r, 0 < r → r ≤ d + ε → k * deriv Θ d ^ 2 ≤ cos (Θ d) ^ 2 * C + sin (Θ d) ^ 2 * (1 / r - 1.51 - δ)

lemma step {σ : Fin (M + 1) → Prop} (hk : 0 ≤ k) (G : Ground k (Pot L E) σ L) (i : Fin (M + 1)) {R K δ C Δ : ℝ} (P : Packet k R K)
    (an : Angle k R δ C) (hΔ : K + C ≤ Δ) {y} (hy : y ∈ core L R)
    (B : ∀ h, ‖h‖ ≤ 2 → Bound k L E (σ ∘ i.succAbove) (y + h) (Δ + δ)) : Bound k L E (σ ∘ i.succAbove) y Δ := by
  intro Φ A
  --> Φ : Conf M → ℝ;  A : Adm (σ ∘ i.succAbove) L Φ  ⊢ 0 ≤ Q k (Vy L E y) Φ Φ + Δ * nrm Φ
  obtain ⟨Θ, ε, sΘ, hε, z, key⟩ := an
  --> Θ : ℝ → ℝ;  ε : ℝ;  sΘ : ContDiff ℝ ∞ Θ;  hε : 0 < ε;  z : ∀ d ≤ R + ε, cos (Θ d) = 0
  --> key : ∀ (d r : ℝ), 0 < r → r ≤ d + ε → k * deriv Θ d ^ 2 ≤ cos (Θ d) ^ 2 * C + sin (Θ d) ^ 2 * (1 / r - 1.51 - δ)
  obtain ⟨d, sd, sy, hd⟩ := softmin M y hε
  --> d : Conf M → ℝ;  sd : ContDiff ℝ ∞ d;  sy : Symm d
  --> hd : ∀ (x : Conf M), gr d d x ≤ 1 ∧ (∀ (j : Fin M), d x ≤ ‖y - x j‖ + ε) ∧ (1 ≤ d x + ε ∨ ∃ j, ‖y - x j‖ ≤ d x + ε)
  obtain ⟨m, H, hm⟩ := shell_exists (a := 1) (b := 1.001) (by norm_num) (by norm_num)
  --> m : Space → ℝ;  H : Rad m 1.001;  hm : ∀ (h : Space), m h ≠ 0 → 1 ≤ ‖h‖
  have A1 := A.mul (g := fun x => cos (Θ (d x))) (by fun_prop) fun p x => by simp only [sy p x]
  --> A1 : Adm (σ ∘ i.succAbove) L fun x => cos (Θ (d x)) * Φ x
  have A2 := A.mul (g := fun x => sin (Θ (d x))) (by fun_prop) fun p x => by simp only [sy p x]
  --> A2 : Adm (σ ∘ i.succAbove) L fun x => sin (Θ (d x)) * Φ x
  have h1 := insertion G i P hy A1 fun x h j => by
    --> x : Conf M;  h : cos (Θ (d x)) * Φ x ≠ 0;  j : Fin M  ⊢ R < ‖y - x j‖
    by_contra! l; /-> l : ‖y - x j‖ ≤ R  ⊢ False -/ exact left_ne_zero_of_mul h (z _ (by linarith [(hd x).2.1 j]))
  --> h1 : 0 ≤ (Q k (Vy L E y) (fun x => cos (Θ (d x)) * Φ x) fun x => cos (Θ (d x)) * Φ x) + K * nrm fun x => cos (Θ (d x)) * Φ x
  have h2 := H.avg_ge (Δ := fun _ => Δ + δ) ((H.hi1.mul (Δ + δ)).congr (fun _ => mul_comm _ _) (mul_one _))
    (fun h e => B h (by linarith [H.supp h e])) A2
  --> h2 : 0 ≤ (avgQ k L E m y fun x => sin (Θ (d x)) * Φ x) + (nrm fun x => sin (Θ (d x)) * Φ x) * (Δ + δ)
  have l := (fb_Vy (M := M) L E y).1
  --> l : LocallyIntegrable (Vy L E y) volume
  have := ((((hiQ k l _ _ A1.t A1.t).add (A1.t.hin.mul K)).add ((H.avg A2.t k L E y).2.add (hiQ k (fb_Pot L E).1 _ _ A2.t A2.t))).add
    (A2.t.hin.mul (Δ + δ))).le_ae ((hiQ k l _ _ A.t A.t).add (A.t.hin.mul Δ)) ((ae_ne_pt y).mono fun x hx => ?_)
  --> this : (((Q k (Vy L E y) (fun x => cos (Θ (d x)) * Φ x) fun x => cos (Θ (d x)) * Φ x) + K * nrm fun x => cos (Θ (d x)) * Φ x) + (((avgQ k L E m y fun x => sin (Θ (d x)) * Φ x) - Q k (Pot L E) (fun x => sin (Θ (d x)) * Φ x) fun x => sin (Θ (d x)) * Φ x) + Q k (Pot L E) (fun x => sin (Θ (d x)) * Φ x) fun x => sin (Θ (d x)) * Φ x) + (Δ + δ) * nrm fun x => sin (Θ (d x)) * Φ x) ≤ Q k (Vy L E y) Φ Φ + Δ * nrm Φ
  · linarith
  --> x : Conf M;  hx : ∀ (j : Fin M), y - x j ≠ 0  ⊢ (long)
  have g : gr (fun x => cos (Θ (d x)) * Φ x) (fun x => cos (Θ (d x)) * Φ x) x + gr (fun x => sin (Θ (d x)) * Φ x) (fun x => sin (Θ (d x)) * Φ x) x
      = gr Φ Φ x + deriv Θ (d x) ^ 2 * (Φ x * Φ x) * gr d d x := by
    have := A.t.1
    --> this : ContDiff ℝ ∞ Φ
    simp only [gr, gri, Finset.mul_sum, ← Finset.sum_add_distrib]; dsimpD
    simp only [D_comp' sd (dif sΘ (d x)).hasDerivAt.cos, D_comp' sd (dif sΘ (d x)).hasDerivAt.sin]
    refine Finset.sum_congr rfl fun j _ => Finset.sum_congr rfl fun c _ => ?_
    --> j : Fin M;  x✝¹ : j ∈ Finset.univ;  c : Fin 3;  x✝ : c ∈ Finset.univ  ⊢ (long)
    linear_combination (D (dir j c) Φ x ^ 2 + (deriv Θ (d x) * Φ x * D (dir j c) d x) ^ 2) * sin_sq_add_cos_sq (Θ (d x))
  obtain ⟨r, r0, r1, r2⟩ : ∃ r, 0 < r ∧ r ≤ d x + ε ∧ 1 / r - 1 ≤ ∑ j, (1 / ‖y - x j‖ - pot m (y - x j)) := by
    have nn (j) (_ : j ∈ Finset.univ) := sub_nonneg.2 (H.pot_le (hx j))
    --> nn : ∀ j ∈ Finset.univ, 0 ≤ 1 / ‖y - x j‖ - pot m (y - x j)
    rcases (hd x).2.2 with h | ⟨j, h⟩
    --> h : 1 ≤ d x + ε
    · exact ⟨1, one_pos, h, le_trans (by norm_num) (Finset.sum_nonneg nn)⟩
    --> j : Fin M;  h : ‖y - x j‖ ≤ d x + ε
    · refine ⟨_, norm_pos_iff.2 (hx j), h, le_trans ?_ (Finset.single_le_sum nn (Finset.mem_univ j))⟩
      --> ⊢ 1 / ‖y - x j‖ - 1 ≤ 1 / ‖y - x j‖ - pot m (y - x j)
      exact sub_le_sub_left ((H.pot_le_max (hx j) hm).trans ((div_le_one (by positivity)).2 (le_max_right _ _))) _
  rw [Finset.sum_sub_distrib] at r2
  --> r2 : 1 / r - 1 ≤ ∑ x_1, 1 / ‖y - x x_1‖ - ∑ x_1, pot m (y - x x_1)  ⊢ (long)
  have a : (∑ j, pot m (y - x j)) - ρ * ∫ z in cube L, pot m (y - z) ≤ (∑ j, 1 / ‖y - x j‖) - U0 L y - (1 / r - 1.51) := by
    linarith [H.U0_ge L y, H.mom_le]
  have p := mul_self_nonneg (Φ x)
  --> p : 0 ≤ Φ x * Φ x  ⊢ (long)
  unfold Vy
  linear_combination mul_le_mul_of_nonneg_right a (sq_nonneg (sin (Θ (d x)) * Φ x)) + mul_le_mul_of_nonneg_right (key _ r r0 r1) p + k * g
    + mul_le_mul_of_nonneg_right (hd x).1 (mul_nonneg hk (sq_nonneg (deriv Θ (d x) * Φ x)))
    + mul_le_mul_of_nonneg_right hΔ (sq_nonneg (cos (Θ (d x)) * Φ x))
    + (Pot L E x + (∑ j, 1 / ‖y - x j‖) - U0 L y + Δ) * Φ x ^ 2 * sin_sq_add_cos_sq (Θ (d x))

lemma ramp {a b w : ℝ} (hw : 0 < w) (h : w < b - a) : ∃ f : ℝ → ℝ, Sm f ∧ (∀ x, x ≤ a → f x = 1 ∧ deriv f x = 0) ∧
    (∀ x, b ≤ x → f x = 0 ∧ deriv f x = 0) ∧ ∀ x, |deriv f x| ≤ 1 / w ∧ 0 ≤ f x ∧ f x ≤ 1 := by
  let B : ContDiffBump ((a + b) / 2) := ⟨w / 2, (b - a) / 2, by linarith, by linarith⟩
  have c := B.continuous_normed (μ := volume)
  --> c : Continuous (B.normed volume)
  have z (x) (hx : x ≤ a ∨ b ≤ x) : B.normed volume x = 0 := by
    rw [← notMem_support, B.support_normed_eq]; simp only [Metric.mem_ball, Real.dist_eq, abs_lt, B]; /-> ⊢ ¬(-((b - a) / 2) < x - (a + b) / 2 ∧ x - (a + b) / 2 < (b - a) / 2) -/ grind
  let f := fun x => - ∫ t in b..x, B.normed volume t
  have d (x) : HasDerivAt f (- B.normed volume x) x := (c.integral_hasStrictDerivAt b x).hasDerivAt.neg
  have d' : deriv f = fun x => - B.normed volume x := funext fun x => (d x).deriv
  have l (x) (hx : x ≤ a) : f x = 1 := by
    simp only [f]
    --> ⊢ -∫ (t : ℝ) in b..x, B.normed volume t = 1
    rw [← intervalIntegral.integral_symm, intervalIntegral.integral_eq_integral_of_support_subset, B.integral_normed]
    --> ⊢ support (B.normed volume) ⊆ Ioc x b
    intro t ht; have := mt (z t) ht; /-> t : ℝ;  ht : t ∈ support (B.normed volume);  this : ¬(t ≤ a ∨ b ≤ t)  ⊢ t ∈ Ioc x b -/ grind
  have r (x) (hx : b ≤ x) : f x = 0 := neg_eq_zero.2 (intervalIntegral.integral_zero_ae (ae_of_all _ fun t ht => z t (by
    --> x : ℝ;  hx : b ≤ x;  t : ℝ;  ht : t ∈ uIoc b x  ⊢ t ≤ a ∨ b ≤ t
    rw [uIoc_of_le hx] at ht; /-> ht : t ∈ Ioc b x -/ exact Or.inr ht.1.le)))
  have m : Antitone f := antitone_of_hasDerivAt_nonpos d fun x => neg_nonpos.2 (B.nonneg_normed x)
  refine ⟨f, contDiff_infty_iff_deriv.2 ⟨fun x => (d x).differentiableAt, d' ▸ B.contDiff_normed.neg⟩,
    fun x hx => ⟨l x hx, by simp [d', z x (.inl hx)]⟩, fun x hx => ⟨r x hx, by simp [d', z x (.inr hx)]⟩, fun x => ⟨?_,
    r _ (le_max_right x b) ▸ m (le_max_left x b), l _ (min_le_right x a) ▸ m (min_le_left x a)⟩⟩
  --> x : ℝ  ⊢ |deriv f x| ≤ 1 / w
  rw [d', abs_neg, abs_of_nonneg (B.nonneg_normed x)]
  --> ⊢ B.normed volume x ≤ 1 / w
  refine (B.normed_le_div_measure_closedBall_rIn volume x).trans (le_of_eq ?_)
  --> ⊢ 1 / volume.real (Metric.closedBall ((a + b) / 2) B.rIn) = 1 / w
  rw [Real.volume_real_closedBall B.rIn_pos.le]; simp only [B]; /-> ⊢ 1 / (2 * (w / 2)) = 1 / w -/ ring

lemma angle_of {R δ C ε b : ℝ} {f : ℝ → ℝ} (sf : Sm f) (hε : 0 < ε) (hR : 0 ≤ R) (h1 : ∀ x, x ≤ R + ε → f x = 1 ∧ deriv f x = 0)
    (h2 : ∀ x, b ≤ x → f x = 0 ∧ deriv f x = 0) (h3 : 1.51 + δ ≤ 1 / (R + ε + ε))
    (h4 : ∀ d ∈ Icc 0 b, k * (π / 2 * deriv f d) ^ 2 ≤ cos (π / 2 * f d) ^ 2 * C + sin (π / 2 * f d) ^ 2 * (1 / (d + ε) - 1.51 - δ)) :
    Angle k R δ C := by
  refine ⟨fun d => π / 2 * f d, ε, by fun_prop, hε, fun d h => by simp [h1 d h], fun d r r0 r1 => ?_⟩
  --> d r : ℝ;  r0 : 0 < r;  r1 : r ≤ d + ε
  --> ⊢ k * deriv (fun d => π / 2 * f d) d ^ 2 ≤ cos ((fun d => π / 2 * f d) d) ^ 2 * C + sin ((fun d => π / 2 * f d) d) ^ 2 * (1 / r - 1.51 - δ)
  rw [deriv_const_mul_field]
  --> ⊢ k * (π / 2 * deriv f d) ^ 2 ≤ …
  rcases le_total d (R + ε) with l | l
  --> l : d ≤ R + ε
  · have := one_div_le_one_div_of_le r0 (show r ≤ R + ε + ε by linarith)
    --> this : 1 / (R + ε + ε) ≤ 1 / r
    simp [h1 d l, -one_div]; /-> ⊢ δ ≤ 1 / r - 1.51 -/ linarith
  --> l : R + ε ≤ d
  rcases le_total b d with u | u
  --> u : b ≤ d
  · simpa [h2 d u, h2 b le_rfl] using h4 b ⟨by_contra fun n => by linarith [(h1 b (by linarith)).1, (h2 b le_rfl).1], le_rfl⟩
  --> u : d ≤ b
  exact (h4 d ⟨by linarith, u⟩).trans (by beta_reduce; /-> ⊢ cos (π / 2 * f d) ^ 2 * C + sin (π / 2 * f d) ^ 2 * (1 / (d + ε) - 1.51 - δ) ≤ cos (π / 2 * f d) ^ 2 * C + sin (π / 2 * f d) ^ 2 * (1 / r - 1.51 - δ) -/ gcongr)

lemma angle_large (k : ℝ) {δ : ℝ} (hδ : 0 ≤ δ) : ∃ R C, 0 < R ∧ R ≤ 1 ∧ Angle k R δ C := by
  obtain ⟨R, R0, hR⟩ : ∃ R : ℝ, 0 < R ∧ R * (5 * (δ + 3)) = 1 := ⟨1 / (5 * (δ + 3)), by positivity, by field_simp⟩
  obtain ⟨f, sf, h1, h2, h3⟩ := ramp (a := R + R) (b := 4 * R) R0 (by linarith)
  --> f : ℝ → ℝ;  sf : ContDiff ℝ ∞ f;  h1 : ∀ x ≤ R + R, f x = 1 ∧ deriv f x = 0
  --> h2 : ∀ (x : ℝ), 4 * R ≤ x → f x = 0 ∧ deriv f x = 0
  --> h3 : ∀ (x : ℝ), |deriv f x| ≤ 1 / R ∧ 0 ≤ f x ∧ f x ≤ 1
  have c1 := sf.continuous; have c2 := sf.continuous_deriv (by simp)
  --> c1 : Continuous f;  c2 : Continuous (deriv f)
  let F := fun d => k * (π / 2 * deriv f d) ^ 2 - sin (π / 2 * f d) ^ 2
  have p (d) : 0 < max (cos (π / 2 * f d) ^ 2) (- F d) := by
    rcases (h3 d).2.2.lt_or_eq with l | l
    --> l : f d < 1
    · exact lt_max_of_lt_left (pow_pos (cos_pos_of_mem_Ioo ⟨by nlinarith [pi_pos, (h3 d).2.1], by nlinarith [pi_pos]⟩) 2)
    --> l : f d = 1
    · have : deriv f d = 0 := IsLocalMax.deriv_eq_zero (Eventually.of_forall fun x => l ▸ (h3 x).2.2)
      simp [F, l, this]
  obtain ⟨C, hC⟩ := (isCompact_Icc (a := 0) (b := 4 * R)).exists_bound_of_continuousOn (f := fun d => F d / max (cos (π / 2 * f d) ^ 2) (- F d))
    (Continuous.continuousOn (Continuous.div (by fun_prop) (by fun_prop) fun d => (p d).ne'))
  --> C : ℝ;  hC : ∀ x ∈ Icc 0 (4 * R), ‖F x / max (cos (π / 2 * f x) ^ 2) (-F x)‖ ≤ C
  refine ⟨R, C, R0, by nlinarith, angle_of sf R0 R0.le h1 h2 ((le_div_iff₀ (by positivity)).2 (by nlinarith)) fun d hd => ?_⟩
  --> d : ℝ;  hd : d ∈ Icc 0 (4 * R)
  --> ⊢ k * (π / 2 * deriv f d) ^ 2 ≤ cos (π / 2 * f d) ^ 2 * C + sin (π / 2 * f d) ^ 2 * (1 / (d + R) - 1.51 - δ)
  have a : δ + 3 ≤ 1 / (d + R) := (le_div_iff₀ (by linarith [hd.1])).2 (by nlinarith [hd.2])
  have b : F d ≤ C * cos (π / 2 * f d) ^ 2 := by
    rcases le_total (F d) 0 with l | l
    --> l : F d ≤ 0
    · exact l.trans (mul_nonneg ((norm_nonneg _).trans (hC d hd)) (sq_nonneg _))
    --> l : 0 ≤ F d
    · have := (div_le_iff₀ (p d)).1 ((le_abs_self _).trans (hC d hd))
      --> this : F d ≤ C * max (cos (π / 2 * f d) ^ 2) (-F d)
      rwa [max_eq_left ((neg_nonpos.2 l).trans (sq_nonneg _))] at this
  simp only [F] at b; /-> b : k * (π / 2 * deriv f d) ^ 2 - sin (π / 2 * f d) ^ 2 ≤ C * cos (π / 2 * f d) ^ 2 -/ nlinarith [sq_nonneg (sin (π / 2 * f d))]

lemma angle_small {R w b A C : ℝ} (hk : 0 ≤ k) (hR : 0 ≤ R) (hR' : R ≤ 0.65) (hw : 0 < w) (hb : R + w + 0.0003 ≤ b) (A0 : 0 ≤ A)
    (hA : C + 1.511 - 1 / b ≤ A) (hC : (π / 2 / w) ^ 2 * (k + 4 * A ^ 3 * b ^ 4 / 27) ≤ C) : Angle k R 0.001 C := by
  obtain ⟨f, sf, h1, h2, h3⟩ := ramp (a := R + 0.0001) (b := b - 0.0001) hw (by linarith)
  --> f : ℝ → ℝ;  sf : ContDiff ℝ ∞ f;  h1 : ∀ x ≤ R + 1e-4, f x = 1 ∧ deriv f x = 0
  --> h2 : ∀ (x : ℝ), b - 1e-4 ≤ x → f x = 0 ∧ deriv f x = 0
  --> h3 : ∀ (x : ℝ), |deriv f x| ≤ 1 / w ∧ 0 ≤ f x ∧ f x ≤ 1
  refine angle_of sf (by norm_num) hR h1 h2 ((le_div_iff₀ (by positivity)).2 (by linarith)) fun d ⟨d0, d1⟩ => ?_
  --> d : ℝ;  x✝ : d ∈ Icc 0 (b - 1e-4);  d0 : 0 ≤ d;  d1 : d ≤ b - 1e-4
  --> ⊢ k * (π / 2 * deriv f d) ^ 2 ≤ cos (π / 2 * f d) ^ 2 * C + sin (π / 2 * f d) ^ 2 * (1 / (d + 1e-4) - 1.51 - 1e-3)
  have b0 : 0 < b := by linarith
  obtain ⟨t, t0, ht⟩ : ∃ t, 0 ≤ t ∧ b - 0.0001 - d = b ^ 2 * t := ⟨(b - 0.0001 - d) / b ^ 2, div_nonneg (by linarith) (by positivity), by field_simp⟩
  have l := convex_univ.norm_image_sub_le_of_norm_deriv_le (f := f) (fun x _ => dif sf x) (fun x _ => (h3 x).1) (mem_univ d) (mem_univ (b - 0.0001))
  --> l : ‖f (b - 1e-4) - f d‖ ≤ 1 / w * ‖b - 1e-4 - d‖
  rw [(h2 _ le_rfl).1, ht, zero_sub, norm_neg, norm_of_nonneg (h3 d).2.1, norm_of_nonneg (by positivity)] at l
  --> l : f d ≤ 1 / w * (b ^ 2 * t)
  have s : sin (π / 2 * f d) ^ 2 ≤ (π / 2 * (1 / w * (b ^ 2 * t))) ^ 2 := sin_sq_le_sq.trans (by have := (h3 d).2.1; /-> this : 0 ≤ f d  ⊢ (π / 2 * f d) ^ 2 ≤ (π / 2 * (1 / w * (b ^ 2 * t))) ^ 2 -/ gcongr)
  have g : 1 / b + t ≤ 1 / (d + 0.0001) := by
    rw [le_div_iff₀ (by positivity), show d + 0.0001 = b - b ^ 2 * t by linarith]; field_simp; /-> ⊢ (1 + b * t) * (1 - b * t) ≤ 1 -/ nlinarith [sq_nonneg (b * t)]
  have e : k * (π / 2 * deriv f d) ^ 2 ≤ k * ((π / 2) ^ 2 * (1 / w) ^ 2) := by
    rw [mul_pow, ← sq_abs (deriv f d)]; have := (h3 d).1; /-> this : |deriv f d| ≤ 1 / w  ⊢ k * ((π / 2) ^ 2 * |deriv f d| ^ 2) ≤ k * ((π / 2) ^ 2 * (1 / w) ^ 2) -/ gcongr
  have m : sin (π / 2 * f d) ^ 2 * (A - t) ≤ (π / 2 / w * b ^ 2) ^ 2 * (4 * A ^ 3 / 27) := by
    rcases le_total (A - t) 0 with u | u
    --> u : A - t ≤ 0
    · exact (mul_nonpos_of_nonneg_of_nonpos (sq_nonneg _) u).trans (by positivity)
    --> u : 0 ≤ A - t
    · linear_combination mul_le_mul_of_nonneg_right s u + (by positivity : 0 ≤ (π / 2 / w * b ^ 2) ^ 2 * (t - 2 * A / 3) ^ 2 * (t + A / 3))
  rw [cos_sq']
  --> ⊢ k * (π / 2 * deriv f d) ^ 2 ≤ (1 - sin (π / 2 * f d) ^ 2) * C + …
  linear_combination e + m + hC + mul_le_mul_of_nonneg_right (add_le_add g hA) (sq_nonneg (sin (π / 2 * f d)))

lemma Rad.gauss {m} (H : Rad m 2) (hm : ∀ h, m h ≠ 0 → 1 ≤ ‖h‖) {x : Space} (hx : 30 ≤ ‖x‖) :
    2 * exp (- sq2 x) ≤ ∫ h, m h * exp (- sq2 (x + h)) := by
  have e (x h : Space) : sq2 (x + h) = sq2 x + 2 * ⟪h, x⟫ + sq2 h := by simp only [sq2, norm_add_sq_real, real_inner_comm]
  have r := H.rot (fun z u => exp (-(sq2 x + 2 * z + u))) (norm_neg x)
  --> r : ∫ (h : Space), m h * rexp (-(sq2 x + 2 * ⟪h, -x⟫ + sq2 h)) = ∫ (h : Space), m h * rexp (-(sq2 x + 2 * ⟪h, x⟫ + sq2 h))
  have I (y : Space) := H.hi (f := fun h => exp (-(sq2 x + 2 * ⟪h, y⟫ + sq2 h))) (by fun_prop)
  --> I : ∀ (y : Space), HI (fun h => m h * rexp (-(sq2 x + 2 * ⟪h, y⟫ + sq2 h))) (∫ (h : Space), m h * rexp (-(sq2 x + 2 * ⟪h, y⟫ + sq2 h)))
  have m1 : 1 ≤ mom m := H.hi1.le H.himom fun h => (mul_one _).ge.trans (H.mul_le fun e => one_le_pow₀ (hm h e))
  have := ((H.second x).mul (exp (- sq2 x) * (2 / 81))).le ((I x).add (I (-x))) fun h => by
    --> h : Space
    --> ⊢ rexp (-sq2 x) * (2 / 81) * (m h * ⟪h, x⟫ ^ 2) ≤ m h * rexp (-(sq2 x + 2 * ⟪h, x⟫ + sq2 h)) + m h * rexp (-(sq2 x + 2 * ⟪h, -x⟫ + sq2 h))
    rw [mul_left_comm, ← mul_add]; refine H.mul_le fun e => ?_
    --> e : m h ≠ 0  ⊢ rexp (-sq2 x) * (2 / 81) * ⟪h, x⟫ ^ 2 ≤ … + …
    have a : 1 / 81 ≤ exp (- sq2 h) := by
      rw [exp_neg, one_div]; gcongr
      --> ⊢ rexp (sq2 h) ≤ 81
      calc _ ≤ exp 1 ^ 4 := by rw [← exp_nat_mul]; gcongr; unfold sq2; norm_num; /-> ⊢ ‖h‖ ^ 2 ≤ 4 -/ nlinarith [H.supp h e, norm_nonneg h]
        _ ≤ 3 ^ 4 := by gcongr; /-> ⊢ rexp 1 ≤ 3 -/ exact exp_one_lt_three.le
        _ = _ := by norm_num
    have b (t : ℝ) : t ^ 2 / 2 ≤ exp (-t) + exp t := by
      rcases le_total 0 t with l | l
      --> l : 0 ≤ t
      · linarith [quadratic_le_exp_of_nonneg l, exp_pos (-t)]
      --> l : t ≤ 0
      · linarith [quadratic_le_exp_of_nonneg (neg_nonneg.2 l), exp_pos t]
    simp only [inner_neg_right, neg_add, exp_add, mul_neg, neg_neg]
    --> ⊢ … ≤ rexp (-sq2 x) * rexp (-(2 * ⟪h, x⟫)) * rexp (-sq2 h) + rexp (-sq2 x) * rexp (2 * ⟪h, x⟫) * rexp (-sq2 h)
    linear_combination mul_le_mul_of_nonneg_left (mul_le_mul a (b (2 * ⟪h, x⟫)) (by positivity) (by positivity)) (exp_pos (- sq2 x)).le
  --> this : rexp (-sq2 x) * (2 / 81) * (sq2 x * (mom m / 3)) ≤ (∫ (h : Space), m h * rexp (-(sq2 x + 2 * ⟪h, x⟫ + sq2 h))) + ∫ (h : Space), m h * rexp (-(sq2 x + 2 * ⟪h, -x⟫ + sq2 h))
  have s : 900 ≤ sq2 x * mom m := le_trans (by unfold sq2; nlinarith) (le_mul_of_one_le_right (sq2_nonneg x) m1)
  simp only [e]; rw [r] at this; /-> this : … ≤ … + ∫ (h : Space), m h * rexp (-(sq2 x + 2 * ⟪h, x⟫ + sq2 h))  ⊢ 2 * rexp (-sq2 x) ≤ ∫ (h : Space), m h * rexp (-(sq2 x + 2 * ⟪h, x⟫ + sq2 h)) -/ nlinarith [exp_pos (- sq2 x)]

/-- Because the system is neutral, a distant charge does strictly better than the worst case. -/
lemma Bound.far {Δ} (hL : 0 ≤ L) (hN : ρ * L ^ 3 = M + 1) (B : ∀ y, Bound k L E σ y Δ) :
    ∃ c, 0 < c ∧ ∃ R, ∀ y, R ≤ ‖y‖ → Bound k L E σ y (Δ - c) := by
  obtain ⟨R, R0, hR⟩ := (core_compact L 0).isBounded.exists_pos_norm_le
  --> R : ℝ;  R0 : R > 0;  hR : ∀ x ∈ core L 0, ‖x‖ ≤ R
  obtain ⟨m, H, hm⟩ := shell_exists R0.le (lt_add_one R)
  --> m : Space → ℝ;  H : Rad m (R + 1);  hm : ∀ (h : Space), m h ≠ 0 → R ≤ ‖h‖
  have vol (c : ℝ) : ρ * ∫ z in cube L, c = (M + 1) * c := by
    rw [setIntegral_const, core_vol (by linarith), ← hN]; simp; /-> ⊢ ρ * (L ^ 3 * c) = ρ * L ^ 3 * c -/ ring
  have p : 0 < pot m 0 := lt_of_lt_of_le (by positivity) ((H.hi1.mul (1 / (R + 1))).le (H.hipot 0) fun h => by
    --> h : Space  ⊢ 1 / (R + 1) * m h ≤ m h * (1 / ‖h + 0‖)
    rw [mul_comm, add_zero]; /-> ⊢ m h * (1 / (R + 1)) ≤ m h * (1 / ‖h‖) -/ exact H.mul_le fun e => one_div_le_one_div_of_le (R0.trans_le (hm h e)) (H.supp h e))
  refine ⟨pot m 0 / 2, by positivity, R + 2 * (M + 1) / pot m 0, fun y hy Φ A => ?_⟩
  --> y : Space;  hy : R + 2 * (↑M + 1) / pot m 0 ≤ ‖y‖;  Φ : Conf M → ℝ;  A : Adm σ L Φ
  --> ⊢ 0 ≤ Q k (Vy L E y) Φ Φ + (Δ - pot m 0 / 2) * nrm Φ
  have h1 := H.avg_ge (y := 0) (Δ := fun _ => Δ) ((H.hi1.mul Δ).congr (fun _ => mul_comm _ _) (mul_one _)) (fun h _ => B _) A
  --> h1 : 0 ≤ avgQ k L E m 0 Φ + nrm Φ * Δ
  have h2 := (H.avg A.t k L E 0).2.le (A.t.hin.mul (- pot m 0)) fun x => mul_le_mul_of_nonneg_right (by
    --> x : Conf M  ⊢ ∑ j, pot m (0 - x j) - ρ * ∫ (z : Space) in cube L, pot m (0 - z) ≤ -pot m 0
    rw [setIntegral_congr_fun (g := fun _ => pot m 0) (core_meas _ _) fun z hz => H.pot_inside fun h e => by
      --> z : Space;  hz : z ∈ core L 0;  h : Space;  e : m h ≠ 0  ⊢ ‖0 - z‖ ≤ ‖h‖
      simpa using (hR z hz).trans (hm h e), vol]
    --> ⊢ ∑ j, pot m (0 - x j) - (↑M + 1) * pot m 0 ≤ -pot m 0
    have := Finset.sum_le_sum (s := .univ) fun j _ => H.pot_le_zero (0 - x j)
    --> this : ∑ i, pot m (0 - x i) ≤ ∑ i, pot m 0
    rw [Finset.sum_const, Finset.card_fin, nsmul_eq_mul] at this; linarith) (mul_self_nonneg _)
  --> h2 : avgQ k L E m 0 Φ - Q k (Pot L E) Φ Φ ≤ -pot m 0 * nrm Φ
  have h3 : U0 L y ≤ ρ * ∫ z in cube L, 1 / (2 * (M + 1) / pot m 0) := mul_le_mul_of_nonneg_left
    (setIntegral_mono_on (coul_on y (core_compact _ _)) (integrable_const _) (core_meas _ _) fun z hz =>
      one_div_le_one_div_of_le (by positivity) (by linarith [hR z hz, norm_sub_norm_le y z])) ρ_pos.le
  rw [vol, show (M + 1) * (1 / (2 * (M + 1) / pot m 0)) = pot m 0 / 2 by field_simp] at h3
  --> h3 : U0 L y ≤ pot m 0 / 2
  have h4 := HI.zero.le (A.t.hirep y) fun x => mul_nonneg (Finset.sum_nonneg fun j _ => one_div_nonneg.2 (norm_nonneg _)) (mul_self_nonneg _)
  --> h4 : 0 ≤ rep y Φ
  rw [Q_Vy A.t]; /-> ⊢ 0 ≤ Q k (Pot L E) Φ Φ + rep y Φ - U0 L y * nrm Φ + (Δ - pot m 0 / 2) * nrm Φ -/ nlinarith [nrm_nn Φ]

lemma universal (hk : 0 ≤ k) (hP : ∀ R, 0 < R → ∃ K, Packet k R K) : ∃ C, ∀ (M : ℕ) (L E : ℝ) (σ : Fin (M + 1) → Prop) (i : Fin (M + 1)),
    62 ≤ L → ρ * L ^ 3 = M + 1 → Ground k (Pot L E) σ L → ∀ y, Bound k L E (σ ∘ i.succAbove) y C := by
  obtain ⟨A, A0, hA⟩ : ∃ A : ℝ, 0 < A ∧ A * exp (-100 ^ 2) = 4 := ⟨4 / exp (-100 ^ 2), by positivity, by field_simp⟩
  obtain ⟨R, C, R0, R1, an⟩ := angle_large k (δ := 2 * A) (by positivity)
  --> R C : ℝ;  R0 : 0 < R;  R1 : R ≤ 1;  an : Angle k R (2 * A) C
  obtain ⟨K, P⟩ := hP R R0
  --> K : ℝ;  P : Packet k R K
  refine ⟨K + C + 2 * A, fun M L E σ i hL hN G => ?_⟩
  --> M : ℕ;  L E : ℝ;  σ : Fin (M + 1) → Prop;  i : Fin (M + 1);  hL : 62 ≤ L;  hN : ρ * L ^ 3 = ↑M + 1
  --> G : Ground k (Pot L E) σ L  ⊢ ∀ (y : Space), Bound k L E (σ ∘ i.succAbove) y (K + C + 2 * A)
  set B := Bound k L E (σ ∘ i.succAbove)
  --> ⊢ ∀ (y : Space), B y (K + C + 2 * A)
  let w : Space → ℝ := fun x => A * exp (- sq2 x)
  have w0 (x) : 0 < w x := by positivity
  have wle (x : Space) (r : ℝ) (h : ‖x‖ ≤ r) : A * exp (-r ^ 2) ≤ w x := by simp only [w, sq2]; /-> ⊢ A * rexp (-r ^ 2) ≤ A * rexp (-‖x‖ ^ 2) -/ gcongr
  have wA (x) : w x ≤ A := by simpa [w, sq2] using wle 0 ‖x‖ (by simp)
  have near (y) (hy : y ∈ cube L) : ∃ z ∈ core L 31, ‖y - z‖ ≤ 90 := by
    refine ⟨WithLp.toLp 2 fun c => max 31 (min (y c) (L - 31)), fun c => by simp; grind, ?_⟩
    --> ⊢ ‖y - WithLp.toLp 2 fun c => max 31 (min (y.ofLp c) (L - 31))‖ ≤ 90
    refine (abs_le_of_sq_le_sq' ?_ (by norm_num)).2
    --> ⊢ ‖y - WithLp.toLp 2 fun c => max 31 (min (y.ofLp c) (L - 31))‖ ^ 2 ≤ 90 ^ 2
    rw [nsq]; refine (Finset.sum_le_sum (g := fun _ => 31 ^ 2) fun c _ => ?_).trans (by norm_num)
    --> c : Fin 3;  x✝ : c ∈ Finset.univ
    --> ⊢ (y - WithLp.toLp 2 fun c => max 31 (min (y.ofLp c) (L - 31))).ofLp c ^ 2 ≤ 31 ^ 2
    have := hy c
    --> this : 0 ≤ y.ofLp c ∧ y.ofLp c ≤ L - 0
    apply sq_le_sq' <;> simp only [PiLp.sub_apply] <;> grind
  obtain ⟨z0, hz0, -⟩ := near 0 fun c => by simp; /-> c : Fin 3  ⊢ 0 ≤ L -/ linarith
  --> z0 : Space;  hz0 : z0 ∈ core L 31
  let S := {a | K + C + 2 * A ≤ a ∧ ∀ y, ∀ z ∈ core L 31, B y (a - w (y - z))}
  have cl : IsClosed S := by
    simp only [S, B, Bound, setOf_and, setOf_forall]
    --> ⊢ IsClosed ({a | K + C + 2 * A ≤ a} ∩ ⋂ i_1, ⋂ i_2 ∈ core L 31, ⋂ i_3, ⋂ (_ : Adm (σ ∘ i.succAbove) L i_3), {x | 0 ≤ Q k (Vy L E i_1) i_3 i_3 + (x - w (i_1 - i_2)) * nrm i_3})
    exact isClosed_Ici.inter (by repeat (first | exact isClosed_le (by fun_prop) (by fun_prop) | (apply isClosed_iInter; intro _)))
  have ne : S.Nonempty := by
    obtain ⟨u, hu⟩ := U0_bdd L
    --> u : ℝ;  hu : ∀ (x : Space), U0 L x ≤ u
    refine ⟨max _ (A + M * u + E + u), le_max_left _ _, fun y z _ => Bound.mono (a := M * u + E + u) (fun Φ h => ?_)
      (by linarith [le_max_right (K + C + 2 * A) (A + M * u + E + u), wA (y - z)])⟩
    --> y z : Space;  x✝ : z ∈ core L 31;  Φ : Conf M → ℝ;  h : Adm (σ ∘ i.succAbove) L Φ
    --> ⊢ 0 ≤ Q k (Vy L E y) Φ Φ + (↑M * u + E + u) * nrm Φ
    refine HI.zero.le ((hiQ k (fb_Vy L E y).1 _ _ h.t h.t).add (h.t.hin.mul _)) fun x => ?_
    --> x : Conf M  ⊢ 0 ≤ k * gr Φ Φ x + Vy L E y x * (Φ x * Φ x) + (↑M * u + E + u) * (Φ x * Φ x)
    rw [add_assoc, ← add_mul]; refine add_nonneg (mul_nonneg hk (gr_nn _ _)) (mul_nonneg ?_ (mul_self_nonneg _))
    --> ⊢ 0 ≤ Vy L E y x + (↑M * u + E + u)
    have := Finset.sum_le_sum (s := .univ) fun j _ => neg_le_neg (hu (x j))
    --> this : ∑ i, -u ≤ ∑ i, -U0 L (x i)
    rw [Finset.sum_const, Finset.card_fin, nsmul_eq_mul] at this
    --> this : ↑M * -u ≤ ∑ i, -U0 L (x i)
    have : 0 ≤ 1 / 2 * (∑ i, ∑ j, 1 / ‖x i - x j‖) + ∑ j, 1 / ‖y - x j‖ := by clear * -; positivity
    unfold Vy Pot; /-> ⊢ 0 ≤ 1 / 2 * ∑ i, ∑ j, 1 / ‖x i - x j‖ + ∑ i, -U0 L (x i) + -E + ∑ j, 1 / ‖y - x j‖ + -U0 L y + (↑M * u + E + u) -/ linarith [hu y]
  obtain ⟨⟨lo, Ba⟩, least⟩ := cl.isLeast_csInf ne ⟨_, fun _ h => h.1⟩
  --> least : sInf S ∈ lowerBounds S;  lo : K + C + 2 * A ≤ sInf S
  --> Ba : ∀ (y z : Space), z ∈ core L 31 → B y (sInf S - w (y - z))
  generalize sInf S = a at lo Ba least
  --> a : ℝ;  lo : K + C + 2 * A ≤ a;  Ba : ∀ (y z : Space), z ∈ core L 31 → B y (a - w (y - z))
  --> least : a ∈ lowerBounds S
  have Ball (y) : B y a := (Ba y z0 hz0).mono (sub_le_self _ (w0 _).le)
  rcases lo.eq_or_lt with e | lt
  --> e : K + C + 2 * A = a
  · rwa [e]
  --> lt : K + C + 2 * A < a
  exfalso
  --> ⊢ False
  obtain ⟨m, H, hm⟩ := shell_exists zero_le_one one_lt_two
  --> m : Space → ℝ;  H : Rad m 2;  hm : ∀ (h : Space), m h ≠ 0 → 1 ≤ ‖h‖
  have out (y z) (hz : z ∈ core L 31) (l : 30 ≤ ‖y - z‖) (c) (hc : U0 L y - c ≤ ρ * ∫ z in cube L, pot m (y - z)) :
      B y (a - 2 * w (y - z) + c) := fun Φ h => by
    --> y z : Space;  hz : z ∈ core L 31;  l : 30 ≤ ‖y - z‖;  c : ℝ
    --> hc : U0 L y - c ≤ ρ * ∫ (z : Space) in cube L, pot m (y - z);  Φ : Conf M → ℝ
    --> h : Adm (σ ∘ i.succAbove) L Φ  ⊢ 0 ≤ Q k (Vy L E y) Φ Φ + (a - 2 * w (y - z) + c) * nrm Φ
    have h1 := H.avg_ge (Δ := fun h => a - w (y + h - z)) (((H.hi1.mul a).sub ((H.hi (f := fun h => exp (- sq2 (y - z + h)))
      (by fun_prop)).mul A)).congr (fun h => by simp only [w, add_sub_right_comm]; ring) rfl) (fun h _ => Ba _ z hz) h
    --> h1 : 0 ≤ avgQ k L E m y Φ + nrm Φ * (a * 1 - A * ∫ (h : Space), m h * rexp (-sq2 (y - z + h)))
    linear_combination h1 + H.avg_le (k := k) (E := E) h.t hc + mul_le_mul_of_nonneg_left (H.gauss hm l) (mul_nonneg A0.le (nrm_nn Φ))
  have close (y z) (hz : z ∈ core L 31) (l : ‖y - z‖ ≤ 100) : B y (a - 1.5 * w (y - z)) := by
    rcases le_total ‖y - z‖ 30 with u | u
    --> u : ‖y - z‖ ≤ 30
    · exact (step (Δ := a - 2 * A) hk G i P an (by linarith) (core_near hz (by linarith)) fun h _ => (Ball _).mono (by simp)).mono
        (by linarith [wA (y - z)])
    --> u : 30 ≤ ‖y - z‖
    · exact (out y z hz u _ (H.U0_ge L y)).mono (by linarith [wle _ _ l, H.mom_le])
  have all (y z) (hz : z ∈ core L 31) : B y (a - 1.5 * w (y - z)) := by
    rcases le_total ‖y - z‖ 100 with u | u
    --> u : ‖y - z‖ ≤ 100
    · exact close y z hz u
    --> u : 100 ≤ ‖y - z‖
    by_cases! o : ∀ x ∈ cube L, 2 < ‖y - x‖
    --> o : ∀ x ∈ cube L, 2 < ‖y - x‖
    · exact (out y z hz (by linarith) 0 (by rw [H.U0_out zero_le_two o, sub_zero])).mono (by linarith [w0 (y - z)])
    --> o : ∃ x ∈ cube L, ‖y - x‖ ≤ 2
    obtain ⟨x, hx, l⟩ := o
    --> x : Space;  hx : x ∈ cube L;  l : ‖y - x‖ ≤ 2
    obtain ⟨z', hz', l'⟩ := near x hx
    --> z' : Space;  hz' : z' ∈ core L 31;  l' : ‖x - z'‖ ≤ 90
    have t : ‖y - z'‖ ≤ 100 := by linarith [norm_sub_le_norm_sub_add_norm_sub y x z']
    have : w (y - z) ≤ _ := wle _ _ (t.trans u)
    --> this : w (y - z) ≤ w (y - z')
    exact (close y z' hz' t).mono (by linarith)
  obtain ⟨c, c0, r, hr⟩ := Bound.far (by linarith) hN Ball
  --> c : ℝ;  c0 : 0 < c;  r : ℝ;  hr : ∀ (y : Space), r ≤ ‖y‖ → Bound k L E (σ ∘ i.succAbove) y (a - c)
  obtain ⟨r1, -, hr1⟩ := (core_compact L 31).isBounded.exists_pos_norm_le
  --> r1 : ℝ;  hr1 : ∀ x ∈ core L 31, ‖x‖ ≤ r1
  have lim : Tendsto (fun r : ℝ => A * exp (-r ^ 2)) atTop (𝓝 (A * 0)) :=
    (tendsto_exp_neg_atTop_nhds_zero.comp (tendsto_pow_atTop two_ne_zero)).const_mul A
  obtain ⟨r2, h2, h3, h4⟩ := ((lim.eventually_le_const (u := c / 2) (by linarith)).and ((eventually_ge_atTop (r + r1)).and (eventually_ge_atTop 0))).exists
  --> r2 : ℝ;  h2 : A * rexp (-r2 ^ 2) ≤ c / 2;  h3 : r + r1 ≤ r2;  h4 : 0 ≤ r2
  have e0 : 0 < A * exp (-r2 ^ 2) := by positivity
  refine (least (a := max (K + C + 2 * A) (a - A * exp (-r2 ^ 2) / 2)) ⟨le_max_left _ _, fun y z hz => ?_⟩).not_gt (max_lt lt (by linarith))
  --> y z : Space;  hz : z ∈ core L 31
  --> ⊢ B y (max (K + C + 2 * A) (a - A * rexp (-r2 ^ 2) / 2) - w (y - z))
  have := le_max_right (K + C + 2 * A) (a - A * exp (-r2 ^ 2) / 2)
  --> this : a - A * rexp (-r2 ^ 2) / 2 ≤ max (K + C + 2 * A) (a - A * rexp (-r2 ^ 2) / 2)
  rcases le_total ‖y - z‖ r2 with u | u
  --> u : ‖y - z‖ ≤ r2
  · exact (all y z hz).mono (by linarith [wle _ _ u])
  --> u : r2 ≤ ‖y - z‖
  · have : w (y - z) ≤ A * exp (-r2 ^ 2) := by simp only [w, sq2]; /-> ⊢ A * rexp (-‖y - z‖ ^ 2) ≤ A * rexp (-r2 ^ 2) -/ gcongr
    exact (hr y (by linarith [norm_sub_le y z, hr1 z hz])).mono (by linarith)

/-- A test function that is antisymmetric in the electrons other than `i`, and keeps `i` away from the walls. -/
structure Imp {N : ℕ} (σ : Fin N → Prop) (L l : ℝ) (i : Fin N) (f : Conf N → ℝ) : Prop where
  t : Tst f
  anti : ∀ a b, a ≠ b → a ≠ i → b ≠ i → (σ a ↔ σ b) → ∀ x, f (x ∘ Equiv.swap a b) = - f x
  box : ∀ x, f x ≠ 0 → x i ∈ core L l ∧ ∀ j, j ≠ i → x j ∈ cube L

theorem impurity (hk : 0 ≤ k) (hP : ∀ R, 0 < R → ∃ K, Packet k R K) {R K C : ℝ} (R1 : R ≤ 1) (P : Packet k R K) (an : Angle k R 0.001 C) :
    ∃ l, 0 ≤ l ∧ ∀ (N : ℕ) (L E : ℝ) (σ : Fin N → Prop) (i : Fin N), 62 ≤ L → ρ * L ^ 3 = N → Ground k (Pot L E) σ L →
      ∀ f, Imp σ L l i f → k * kin i f ≤ Q k (Pot L E) f f + (K + C) * nrm f := by
  obtain ⟨U, hU⟩ := universal hk hP
  --> U : ℝ
  --> hU : ∀ (M : ℕ) (L E : ℝ) (σ : Fin (M + 1) → Prop) (i : Fin (M + 1)), 62 ≤ L → ρ * L ^ 3 = ↑M + 1 → Ground k (Pot L E) σ L → ∀ (y : Space), Bound k L E (σ ∘ i.succAbove) y U
  obtain ⟨n, hn⟩ := exists_nat_ge ((U - (K + C)) * 1000)
  --> n : ℕ;  hn : (U - (K + C)) * 1000 ≤ ↑n
  refine ⟨2 * n, by positivity, fun N L E σ i hL hN G f hf => ?_⟩
  --> N : ℕ;  L E : ℝ;  σ : Fin N → Prop;  i : Fin N;  hL : 62 ≤ L;  hN : ρ * L ^ 3 = ↑N
  --> G : Ground k (Pot L E) σ L;  f : Conf N → ℝ;  hf : Imp σ L (2 * ↑n) i f
  obtain ⟨M, rfl⟩ := Nat.exists_eq_add_one.2 i.pos
  --> M : ℕ;  σ : Fin (M + 1) → Prop;  i : Fin (M + 1);  hN : ρ * L ^ 3 = ↑(M + 1);  f : Conf (M + 1) → ℝ
  have it (n : ℕ) : ∀ Δ, K + C ≤ Δ → U ≤ Δ + n * 0.001 → ∀ y ∈ core L (2 * n), Bound k L E (σ ∘ i.succAbove) y Δ := by
    induction n with
    --> hn : (U - (K + C)) * 1000 ≤ ↑n;  hf : Imp σ L (2 * ↑n) i f
    --> ⊢ ∀ (Δ : ℝ), K + C ≤ Δ → U ≤ Δ + ↑0 * 1e-3 → ∀ y ∈ core L (2 * ↑0), Bound k L E (σ ∘ i.succAbove) y Δ
    | zero => exact fun Δ _ h y _ => (hU M L E σ i hL (by simpa using hN) G y).mono (by simpa using h)
    | succ n ih =>
      --> ih : ∀ (Δ : ℝ), K + C ≤ Δ → U ≤ Δ + ↑n * 1e-3 → ∀ y ∈ core L (2 * ↑n), Bound k L E (σ ∘ i.succAbove) y Δ
      --> ⊢ ∀ (Δ : ℝ), K + C ≤ Δ → U ≤ Δ + ↑(n + 1) * 1e-3 → ∀ y ∈ core L (2 * ↑(n + 1)), Bound k L E (σ ∘ i.succAbove) y Δ
      push_cast; intro Δ a b y hy
      --> Δ : ℝ;  a : K + C ≤ Δ;  b : U ≤ Δ + (↑n + 1) * 1e-3;  y : Space;  hy : y ∈ core L (2 * (↑n + 1))
      exact step hk G i P an a (core_mono hy (by linarith [n.cast_nonneg (α := ℝ)])) fun h l =>
        ih _ (by linarith) (by linarith) _ (core_add hy (by linarith))
  have := HI.zero.le ((Q_slice (k := k) (L := L) (E := E) hf.t i).add ((hf.t.hin.slice i).mul (K + C))) fun y => by
    --> y : Space
    --> ⊢ 0 ≤ (Q k (Vy L E y) (fun x => f (ins i y x)) fun x => f (ins i y x)) + (K + C) * ∫ (x : Conf M), f (ins i y x) * f (ins i y x)
    by_cases hy : y ∈ core L (2 * n)
    --> hy : y ∈ core L (2 * ↑n)
    · refine it n _ le_rfl (by linarith) y hy _ ⟨hf.t.slice i y, fun a b ne s x => ?_, fun x h j => by
        --> x : Conf M;  h : f (ins i y x) ≠ 0;  j : Fin M  ⊢ x j ∈ cube L
        simpa using (hf.box _ h).2 (i.succAbove j) (by simp)⟩
      --> a b : Fin M;  ne : a ≠ b;  s : (σ ∘ i.succAbove) a ↔ (σ ∘ i.succAbove) b;  x : Fin M → Space
      --> ⊢ f (ins i y (x ∘ ⇑(Equiv.swap a b))) = -f (ins i y x)
      beta_reduce
      rw [← hf.anti (i.succAbove a) (i.succAbove b) (by simpa) (by simp) (by simp) s]; congr 1
      --> ⊢ ins i y (x ∘ ⇑(Equiv.swap a b)) = ins i y x ∘ ⇑(Equiv.swap (i.succAbove a) (i.succAbove b))
      exact ext_at i (by simp [Equiv.swap_apply_of_ne_of_ne]) fun j => by simp [Fin.succAbove_right_injective.swap_apply]
    --> hy : y ∉ core L (2 * ↑n)
    · have : ∀ x, f (ins i y x) = 0 := fun x => by_contra fun h => hy (by simpa using (hf.box _ h).1)
      simp [this, Q, gr, gri]
  --> this : 0 ≤ Q k (Pot L E) f f - k * kin i f + (K + C) * nrm f
  linarith
end

end Gas
end

noncomputable section
namespace Gas
open MeasureTheory Set Filter Topology Real Function
open scoped ContDiff RealInnerProductSpace

/-! ## No excitation `(∂ᵢ + W) ψ` lies more than `Δ` below the ground state -/
section
variable {N : ℕ} {k L E l Δ : ℝ} {σ : Fin N → Prop} {V f g ψ Θ w : Conf N → ℝ} {i : Fin N}

lemma Q_add (hV : LocallyIntegrable V) (hψ : Tst ψ) (hf : Tst f) (hg : Tst g) :
    Q k V ψ (fun x => f x + g x) = Q k V ψ f + Q k V ψ g := by
  simpa using Q_sum (k := k) hV hψ (f := ![f, g]) (by simp [hf, hg])
lemma Q_sub (hV : LocallyIntegrable V) (hψ : Tst ψ) (hf : Tst f) (hg : Tst g) :
    Q k V ψ (fun x => f x - g x) = Q k V ψ f - Q k V ψ g := by
  have := Q_add (k := k) hV hψ (hf.sub hg) hg
  --> this : (Q k V ψ fun x => f x - g x + g x) = (Q k V ψ fun x => f x - g x) + Q k V ψ g
  simp only [sub_add_cancel] at this; /-> this : (Q k V ψ fun x => f x) = (Q k V ψ fun x => f x - g x) + Q k V ψ g -/ linarith
lemma Q_sq (hV : LocallyIntegrable V) (hf : Tst f) (hg : Tst g) :
    Q k V (fun x => f x + g x) (fun x => f x + g x) = Q k V f f + 2 * Q k V f g + Q k V g g := by
  rw [Q_add hV (hf.add hg) hf hg, Q_comm _ f, Q_comm _ g, Q_add hV hf hf hg, Q_add hV hg hf hg, Q_comm g f]; /-> ⊢ Q k V f f + Q k V f g + (Q k V f g + Q k V g g) = Q k V f f + 2 * Q k V f g + Q k V g g -/ ring

def src (k : ℝ) (Θ ψ : Conf N → ℝ) (x : Conf N) : ℝ :=
  -k * ∑ j, ∑ c, (2 * D (dir j c) Θ x * D (dir j c) ψ x + D (dir j c) (D (dir j c) Θ) x * ψ x)
lemma tst_src (k) (hΘ : Sm Θ) (hψ : Tst ψ) : Tst (src k Θ ψ) := by unfold src; /-> ⊢ Tst fun x => -k * ∑ j, ∑ c, (2 * D (dir j c) Θ x * D (dir j c) ψ x + D (dir j c) (D (dir j c) Θ) x * ψ x) -/ tst
lemma Q_cut (hV : LocallyIntegrable V) (hΘ : Sm Θ) (hψ : Tst ψ) (hf : Tst f) :
    Q k V (fun x => Θ x * ψ x) f = Q k V ψ (fun x => Θ x * f x) + ∫ x, src k Θ ψ x * f x := by
  have := hψ.1; have := hf.1
  --> this✝ : ContDiff ℝ ∞ ψ;  this : ContDiff ℝ ∞ f
  refine ((hiQ k hV _ _ (hψ.mull hΘ) hf).uniq (((hiQ k hV _ _ hψ (hf.mull hΘ)).add ((tst_src k hΘ hψ).mulr hf.1).hi).add
    ((HI.sum fun j => HI.sum fun c => tD (dir j c) fun x => D (dir j c) Θ x * ψ x * f x).mul k)) fun x => ?_).trans (by simp)
  --> x : Conf N
  --> ⊢ k * gr (fun x => Θ x * ψ x) f x + V x * (Θ x * ψ x * f x) = k * gr ψ (fun x => Θ x * f x) x + V x * (ψ x * (Θ x * f x)) + src k Θ ψ x * f x + k * ∑ i, ∑ i_1, D (dir i i_1) (fun x => D (dir i i_1) Θ x * ψ x * f x) x
  rw [← sub_eq_zero, show ∀ a b c d : ℝ, a + V x * (Θ x * ψ x * f x) - (b + V x * (ψ x * (Θ x * f x)) + c + d) = a - (b + c + d) by intros; /-> ⊢ a✝ + V x * (Θ x * ψ x * f x) - (b✝ + V x * (ψ x * (Θ x * f x)) + c✝ + d✝) = a✝ - (b✝ + c✝ + d✝) -/ ring]
  --> ⊢ k * gr (fun x => Θ x * ψ x) f x - (k * gr ψ (fun x => Θ x * f x) x + src k Θ ψ x * f x + …) = 0
  simp only [gr, gri, src, Finset.mul_sum, Finset.sum_mul, ← Finset.sum_add_distrib, ← Finset.sum_sub_distrib]
  --> ⊢ ∑ x_1, ∑ x_2, (k * (D (dir x_1 x_2) (fun x => Θ x * ψ x) x * D (dir x_1 x_2) f x) - (k * (D (dir x_1 x_2) ψ x * D (dir x_1 x_2) (fun x => Θ x * f x) x) + -k * (2 * D (dir x_1 x_2) Θ x * D (dir x_1 x_2) ψ x + D (dir x_1 x_2) (D (dir x_1 x_2) Θ) x * ψ x) * f x + k * D (dir x_1 x_2) (fun x => D (dir x_1 x_2) Θ x * ψ x * f x) x)) = 0
  refine Finset.sum_eq_zero fun j _ => Finset.sum_eq_zero fun c _ => ?_
  --> j : Fin N;  x✝¹ : j ∈ Finset.univ;  c : Fin 3;  x✝ : c ∈ Finset.univ
  --> ⊢ k * (D (dir j c) (fun x => Θ x * ψ x) x * D (dir j c) f x) - (k * (D (dir j c) ψ x * D (dir j c) (fun x => Θ x * f x) x) + -k * (2 * D (dir j c) Θ x * D (dir j c) ψ x + D (dir j c) (D (dir j c) Θ) x * ψ x) * f x + k * D (dir j c) (fun x => D (dir j c) Θ x * ψ x * f x) x) = 0
  dsimpD; /-> ⊢ k * ((D (dir j c) Θ x * ψ x + Θ x * D (dir j c) ψ x) * D (dir j c) f x) - (k * (D (dir j c) ψ x * (D (dir j c) Θ x * f x + Θ x * D (dir j c) f x)) + … + k * ((D (dir j c) (D (dir j c) Θ) x * ψ x + D (dir j c) Θ x * D (dir j c) ψ x) * f x + D (dir j c) Θ x * ψ x * D (dir j c) f x)) = 0 -/ ring
lemma Q_mult (hV : LocallyIntegrable V) (hg : Sm g) (hψ : Tst ψ) : Q k V (fun x => g x * ψ x) (fun x => g x * ψ x) =
    Q k V ψ (fun x => g x * (g x * ψ x)) + k * ∫ x, gr g g x * (ψ x * ψ x) := by
  have := hψ.1
  --> this : ContDiff ℝ ∞ ψ
  refine (hiQ k hV _ _).uniq ((hiQ k hV _ _).add ((tI _ (by unfold gr gri; tst)).mul k)) fun x => ?_
  --> x : Conf N
  --> ⊢ k * gr (fun x => g x * ψ x) (fun x => g x * ψ x) x + V x * (g x * ψ x * (g x * ψ x)) = k * gr ψ (fun x => g x * (g x * ψ x)) x + V x * (ψ x * (g x * (g x * ψ x))) + k * (gr g g x * (ψ x * ψ x))
  have : gr (fun x => g x * ψ x) (fun x => g x * ψ x) x = gr ψ (fun x => g x * (g x * ψ x)) x + gr g g x * (ψ x * ψ x) := by
    simp only [gr, gri, Finset.sum_mul, ← Finset.sum_add_distrib]; dsimpD; congr! 2; /-> x✝¹ : Fin N;  a✝¹ : x✝¹ ∈ Finset.univ;  x✝ : Fin 3;  a✝ : x✝ ∈ Finset.univ  ⊢ (D (dir x✝¹ x✝) g x * ψ x + g x * D (dir x✝¹ x✝) ψ x) * (D (dir x✝¹ x✝) g x * ψ x + g x * D (dir x✝¹ x✝) ψ x) = D (dir x✝¹ x✝) ψ x * (D (dir x✝¹ x✝) g x * (g x * ψ x) + g x * (D (dir x✝¹ x✝) g x * ψ x + g x * D (dir x✝¹ x✝) ψ x)) + D (dir x✝¹ x✝) g x * D (dir x✝¹ x✝) g x * (ψ x * ψ x) -/ ring
  rw [this]; /-> ⊢ k * (gr ψ (fun x => g x * (g x * ψ x)) x + gr g g x * (ψ x * ψ x)) + V x * (g x * ψ x * (g x * ψ x)) = … -/ ring
lemma loc_diff (hV : LocallyIntegrable V) (a : Conf N) : LocallyIntegrable fun x => V (x + a) - V x := (loc_shift hV a).sub hV
lemma Q_shift (hV : LocallyIntegrable V) (hf : Tst f) (hg : Tst g) (a : Conf N) :
    Q k V (fun x => f (x + a)) g = Q k V f (fun x => g (x + -a)) - ∫ x, (V (x + a) - V x) * (f (x + a) * g x) :=
  (hiQ k hV _ _ (hf.shift a) hg).uniq (((hiQ k hV _ _ hf (hg.shift (-a))).shift a).sub (((hf.shift a).mulr hg.1).hiV (loc_diff hV a))) fun x => by
    --> ⊢ k * gr (fun x => f (x + a)) g x + V x * (f (x + a) * g x) = k * gr f (fun x => g (x + -a)) (x + a) + V (x + a) * (f (x + a) * g (x + a + -a)) - (V (x + a) - V x) * (f (x + a) * g x)
    simp only [gr, gri, D_shift hf.1, D_shift hg.1, add_neg_cancel_right]; /-> ⊢ k * ∑ j, ∑ x_1, D (dir j x_1) f (x + a) * D (dir j x_1) g x + V x * (f (x + a) * g x) = k * ∑ j, ∑ x_1, D (dir j x_1) f (x + a) * D (dir j x_1) g x + V (x + a) * (f (x + a) * g x) - … -/ ring

def mv (i : Fin N) (h : Space) : Conf N := Pi.single i h
lemma mv_neg (i : Fin N) (h) : mv i (-h) = - mv i h := by simp [mv, Pi.single_neg]
@[simp] lemma norm_mv (i : Fin N) (h) : ‖mv i h‖ = ‖h‖ := Pi.norm_single ..
lemma D_mv (i : Fin N) (h f x) : D (mv i h) f x = ∑ c, h c * D (dir i c) f x := by
  have : mv i h = ∑ c, h c • dir i c := by ext1 j; /-> j : Fin N  ⊢ mv i h j = (∑ c, h.ofLp c • dir i c) j -/ by_cases e : j = i <;> simp [mv, dir, e, sum_ev]
  simp [D, this]
lemma D_mv_le (hf : Tst f) (i h) : ∫ x, D (mv i h) f x ^ 2 ≤ ‖h‖ ^ 2 * kin i f :=
  (tI _).le ((hf.hikin i).mul _) fun x => by
    --> ⊢ D (mv i h) f x ^ 2 ≤ ‖h‖ ^ 2 * gri i f f x
    simpa only [D_mv, nsq, gri, ← sq] using Finset.sum_mul_sq_le_sq_mul_sq _ _ _
lemma cross_le (hg : Tst g) (hf : Tst f) (i h) {ε : ℝ} (hε : 0 < ε) {c : ℝ} (hc : |c| ≤ 2) :
    c * ∫ x, g x * (f (x + mv i h) - f x) ≤ ε * kin i f + ‖h‖ ^ 2 / ε * nrm g := by
  by_cases z : h = 0
  --> z : h = 0
  · simpa [z, mv] using mul_nonneg hε.le (kin_nn i f)
  --> z : ¬h = 0
  have z := norm_pos_iff.2 z; have := hg.1
  --> z : 0 < ‖h‖;  this : ContDiff ℝ ∞ g
  have a := ((tI fun x => g x * (f (x + mv i h) - f x)).mul c).le
    (((tI fun x => (f (x + mv i h) - f x) ^ 2).mul (‖h‖ ^ 2 / ε)⁻¹).add (hg.hin.mul (‖h‖ ^ 2 / ε))) fun x => by
    --> x : Conf N
    --> ⊢ c * (g x * (f (x + mv i h) - f x)) ≤ (‖h‖ ^ 2 / ε)⁻¹ * (f (x + mv i h) - f x) ^ 2 + ‖h‖ ^ 2 / ε * (g x * g x)
    have p : 0 < ‖h‖ ^ 2 / ε := by positivity
    generalize ‖h‖ ^ 2 / ε = t at p; generalize f (x + mv i h) - f x = d
    --> t : ℝ;  p : 0 < t;  d : ℝ  ⊢ c * (g x * d) ≤ t⁻¹ * d ^ 2 + t * (g x * g x)
    have := abs_le.1 hc; field_simp
    --> this : -2 ≤ c ∧ c ≤ 2  ⊢ c * g x * d * t ≤ d ^ 2 + g x ^ 2 * t ^ 2
    nlinarith [mul_nonneg (sub_nonneg.2 this.1) (sq_nonneg (t * g x - d)), mul_nonneg (sub_nonneg.2 this.2) (sq_nonneg (t * g x + d))]
  --> a : c * ∫ (x : Conf N), g x * (f (x + mv i h) - f x) ≤ ((‖h‖ ^ 2 / ε)⁻¹ * ∫ (x : Conf N), (f (x + mv i h) - f x) ^ 2) + ‖h‖ ^ 2 / ε * nrm g
  refine a.trans (add_le_add ((mul_le_mul_of_nonneg_left ((hf.diff_le _).trans (D_mv_le hf i h)) (by positivity)).trans (le_of_eq ?_)) le_rfl)
  --> ⊢ (‖h‖ ^ 2 / ε)⁻¹ * (‖h‖ ^ 2 * kin i f) = ε * kin i f
  field_simp

def Oth (i : Fin N) (w : Conf N → ℝ) : Prop := ∀ p : Equiv.Perm (Fin N), p i = i → ∀ x, w (x ∘ p) = w x
lemma Imp.add (a : Imp σ L l i f) (b : Imp σ L l i g) : Imp σ L l i fun x => f x + g x :=
  ⟨a.t.add b.t, fun p q r s t u x => by simp [a.anti p q r s t u, b.anti p q r s t u, add_comm], fun x hx => by
    --> ⊢ x i ∈ core L l ∧ ∀ (j : Fin N), j ≠ i → x j ∈ cube L
    by_cases e : f x = 0
    --> e : f x = 0
    · exact b.box x (by simpa [e] using hx)
    --> e : ¬f x = 0
    · exact a.box x e⟩
lemma Imp.mul (a : Imp σ L l i f) (sw : Sm w) (o : Oth i w) : Imp σ L l i fun x => w x * f x :=
  ⟨a.t.mull sw, fun p q r s t u x => by simp [a.anti p q r s t u, o _ (Equiv.swap_apply_of_ne_of_ne s.symm t.symm)],
    fun x h => a.box x (right_ne_zero_of_mul h)⟩
lemma Imp.shift (a : Imp σ L (l + 1) i f) {h : Space} (hh : ‖h‖ ≤ 1) : Imp σ L l i fun x => f (x + mv i h) := by
  refine ⟨a.t.shift _, fun p q r s t u x => ?_, fun x e => ⟨core_near (a.box _ e).1 (by simpa [mv]), fun j hj => by
    --> x : Conf N;  e : f (x + mv i h) ≠ 0;  j : Fin N;  hj : j ≠ i  ⊢ x j ∈ cube L
    simpa [mv, hj] using (a.box _ e).2 j hj⟩⟩
  --> p q : Fin N;  r : p ≠ q;  s : p ≠ i;  t : q ≠ i;  u : σ p ↔ σ q;  x : Fin N → Space
  --> ⊢ f (x ∘ ⇑(Equiv.swap p q) + mv i h) = -f (x + mv i h)
  beta_reduce; rw [← a.anti p q r s t u]; congr 1; ext1 j
  --> j : Fin N  ⊢ (x ∘ ⇑(Equiv.swap p q) + mv i h) j = ((x + mv i h) ∘ ⇑(Equiv.swap p q)) j
  simp [Equiv.apply_swap_eq_self (v := mv i h) (i := p) (j := q) (by simp [mv, s, t])]
lemma Imp.weaken (a : Imp σ L (l + 1) i f) : Imp σ L l i f := by simpa [mv] using a.shift (h := 0) (by simp)
lemma Imp.diff (a : Imp σ L (l + 1) i f) {h : Space} (hh : ‖h‖ ≤ 1) : Imp σ L l i fun x => f (x + mv i h) - f x := by
  simpa [sub_eq_add_neg] using (a.shift hh).add (a.weaken.mul (w := fun _ => -1) contDiff_const fun _ _ _ => rfl)
lemma Imp.toBox (a : Imp σ L l i f) (hl : 0 ≤ l) (g : Conf N → ℝ) : Box L fun x => g x * f x := fun x h j => by
  --> ⊢ x j ∈ cube L
  have := a.box x (right_ne_zero_of_mul h)
  --> this : x i ∈ core L l ∧ ∀ (j : Fin N), j ≠ i → x j ∈ cube L
  by_cases e : j = i
  --> e : j = i
  · exact e ▸ core_mono this.1 hl
  --> e : ¬j = i
  · exact this.2 j e

/-- The inequality for a finite displacement `h`. -/
lemma finite_step {χ u v : Conf N → ℝ} {h : Space} {e : ℝ} (hk : 0 < k) (e0 : 0 < e) (e1 : e ≤ 1) (hV : LocallyIntegrable V)
    (hψ : Tst ψ) (hΘ : Sm Θ) (hw : Sm w) (dχ : χ = fun x => Θ x * ψ x) (du : u = fun x => χ (x + mv i h) - χ x) (dv : v = fun x => w x * χ x)
    (I1 : k * kin i (fun x => u x + v x) ≤ Q k V (fun x => u x + v x) (fun x => u x + v x) + Δ * nrm fun x => u x + v x)
    (I2 : k * kin i u ≤ Q k V u u + Δ * nrm u) :
    (1 + e) * ((∫ x, src k Θ ψ x * χ (x + mv i h)) - ∫ x, src k Θ ψ x * χ (x + mv i (-h))) ≤
      (1 + e) * ((∫ x, (V (x + mv i (-h)) - V x) * (χ x * χ x)) + Δ * nrm u) + ‖h‖ ^ 2 * (6 / (k * e) * nrm (src k Θ ψ))
      + (2 * Δ * (∫ x, u x * v x) - 2 * ∫ x, (V (x + mv i h) - V x) * (χ (x + mv i h) * v x)) + Δ * nrm v
      + k * (∫ x, gr (fun x => Θ x * w x) (fun x => Θ x * w x) x * (ψ x * ψ x))
      + Q k V ψ fun x => Θ x * (-2 * (1 + e) * u x + 2 * (v (x + mv i (-h)) - v x) + w x * v x) := by
  have tχ : Tst χ := by rw [dχ]; /-> ⊢ Tst fun x => Θ x * ψ x -/ tst
  have tu : Tst u := by rw [du]; /-> ⊢ Tst fun x => χ (x + mv i h) - χ x -/ tst
  have tv : Tst v := by rw [dv]; /-> ⊢ Tst fun x => w x * χ x -/ tst
  have ts := tst_src k hΘ hψ; have ss := ts.1; have su := tu.1; have sv := tv.1; have sχ := tχ.1
  --> ts : Tst (src k Θ ψ);  ss : ContDiff ℝ ∞ (src k Θ ψ);  su : ContDiff ℝ ∞ u;  sv : ContDiff ℝ ∞ v
  --> sχ : ContDiff ℝ ∞ χ
  have td := (tv.shift (mv i (-h))).sub tv
  --> td : Tst fun x => v (x + mv i (-h)) - v x
  have cut {f} (hf : Tst f) := dχ ▸ Q_cut (k := k) hV hΘ hψ hf
  --> cut : ∀ {f : Conf N → ℝ}, Tst f → Q k V χ f = (Q k V ψ fun x => Θ x * f x) + ∫ (x : Conf N), src k Θ ψ x * f x
  have q0 := (hiQ k hV _ _ (tχ.add tu) (tχ.add tu)).uniq
    (((hiQ k hV χ χ).add ((tχ.mulr sχ).hiV (loc_diff hV (mv i (-h))))).shift (mv i h)) fun x => by
    --> x : Conf N
    --> ⊢ k * gr (fun x => χ x + u x) (fun x => χ x + u x) x + V x * ((χ x + u x) * (χ x + u x)) = k * gr χ χ (x + mv i h) + V (x + mv i h) * (χ (x + mv i h) * χ (x + mv i h)) + (V (x + mv i h + mv i (-h)) - V (x + mv i h)) * (χ (x + mv i h) * χ (x + mv i h))
    simp only [du, add_sub_cancel, gr, gri, D_shift sχ, mv_neg, add_neg_cancel_right]; /-> ⊢ k * ∑ j, ∑ x_1, D (dir j x_1) χ (x + mv i h) * D (dir j x_1) χ (x + mv i h) + V x * (χ (x + mv i h) * χ (x + mv i h)) = k * ∑ j, ∑ c, D (dir j c) χ (x + mv i h) * D (dir j c) χ (x + mv i h) + … + (V x - V (x + mv i h)) * (χ (x + mv i h) * χ (x + mv i h)) -/ ring
  --> q0 : (Q k V (fun x => χ x + u x) fun x => χ x + u x) = Q k V χ χ + ∫ (x : Conf N), (V (x + mv i (-h)) - V x) * (χ x * χ x)
  rw [Q_sq hV tχ tu, cut tu] at q0
  --> q0 : Q k V χ χ + 2 * ((Q k V ψ fun x => Θ x * u x) + ∫ (x : Conf N), src k Θ ψ x * u x) + Q k V u u = …
  have q1 : Q k V u v = Q k V χ (fun x => v (x + mv i (-h)) - v x) - ∫ x, (V (x + mv i h) - V x) * (χ (x + mv i h) * v x) := by
    rw [Q_comm, du, Q_sub hV tv (tχ.shift _) tχ, Q_comm, Q_shift hV tχ tv, Q_sub hV tχ (tv.shift _) tv, mv_neg, Q_comm v]; /-> ⊢ ((Q k V χ fun x => v (x + -mv i h)) - …) - Q k V χ v = (Q k V χ fun x => v (x + -mv i h)) - Q k V χ v - ∫ (x : Conf N), (V (x + mv i h) - V x) * (χ (x + mv i h) * v x) -/ ring
  rw [cut td] at q1
  --> q1 : Q k V u v = ((Q k V ψ fun x => Θ x * (fun x => v (x + mv i (-h)) - v x) x) + ∫ (x : Conf N), src k Θ ψ x * (fun x => v (x + mv i (-h)) - v x) x) - …
  have q2 := Q_mult (k := k) hV (hΘ.mul hw) hψ
  --> q2 : (Q k V (fun x => Θ x * w x * ψ x) fun x => Θ x * w x * ψ x) = (Q k V ψ fun x => Θ x * w x * (Θ x * w x * ψ x)) + k * ∫ (x : Conf N), gr (fun x => Θ x * w x) (fun x => Θ x * w x) x * (ψ x * ψ x)
  simp only [show ∀ x, Θ x * w x * ψ x = v x from fun x => by rw [dv, dχ]; ring] at q2
  --> q2 : (Q k V (fun x => v x) fun x => v x) = (Q k V ψ fun x => Θ x * w x * v x) + …
  have sc {f} (hf : Tst f) (c : ℝ) : Q k V ψ (fun x => c * f x) = c * Q k V ψ f := by
    simp only [Q, gr, gri, D_mul contDiff_const hf.1, D_const, zero_mul, zero_add, mul_left_comm _ c, ← Finset.mul_sum, integral_const_mul]; /-> ⊢ c * (k * ∫ (a : Conf N), ∑ i, ∑ i_1, D (dir i i_1) ψ a * D (dir i i_1) f a) + c * ∫ (a : Conf N), V a * (ψ a * f a) = c * ((k * ∫ (x : Conf N), ∑ j, ∑ c, D (dir j c) ψ x * D (dir j c) f x) + ∫ (x : Conf N), V x * (ψ x * f x)) -/ ring
  rw [show (fun x => Θ x * (-2 * (1 + e) * u x + 2 * (v (x + mv i (-h)) - v x) + w x * v x)) =
    fun x => -2 * (1 + e) * (Θ x * u x) + 2 * (Θ x * (v (x + mv i (-h)) - v x)) + Θ x * w x * v x by ext; /-> x✝ : Conf N  ⊢ Θ x✝ * (-2 * (1 + e) * u x✝ + 2 * (v (x✝ + mv i (-h)) - v x✝) + w x✝ * v x✝) = -2 * (1 + e) * (Θ x✝ * u x✝) + 2 * (Θ x✝ * (v (x✝ + mv i (-h)) - v x✝)) + Θ x✝ * w x✝ * v x✝ -/ ring,
    Q_add hV hψ (by tst) (by tst), Q_add hV hψ (by tst) (by tst), sc (tu.mull hΘ), sc (td.mull hΘ)]
  --> ⊢ … ≤ … + (((-2 * (1 + e) * Q k V ψ fun x => Θ x * u x) + 2 * Q k V ψ fun x => Θ x * (v (x + mv i (-h)) - v x)) + Q k V ψ fun x => Θ x * w x * v x)
  rw [Q_sq hV tu tv, (tu.add tv).hin.uniq ((tu.hin.add tv.hin).add ((tu.mulr sv).hi.mul 2)) fun x => by ring] at I1
  --> I1 : (k * kin i fun x => u x + v x) ≤ Q k V u u + 2 * Q k V u v + Q k V v v + Δ * (nrm u + nrm v + 2 * ∫ (x : Conf N), u x * v x)
  have ε0 : 0 < k * e / 3 := by positivity
  have c1 := cross_le ts tu i (-h) ε0 (c := 1 + e) (abs_le.2 ⟨by linarith, by linarith⟩)
  --> c1 : (1 + e) * ∫ (x : Conf N), src k Θ ψ x * (u (x + mv i (-h)) - u x) ≤ k * e / 3 * kin i u + ‖-h‖ ^ 2 / (k * e / 3) * nrm (src k Θ ψ)
  have c2 := cross_le ts tv i (-h) ε0 (c := 2) (by simp)
  --> c2 : 2 * ∫ (x : Conf N), src k Θ ψ x * (v (x + mv i (-h)) - v x) ≤ k * e / 3 * kin i v + ‖-h‖ ^ 2 / (k * e / 3) * nrm (src k Θ ψ)
  rw [(tI fun x => src k Θ ψ x * (u (x + mv i (-h)) - u x)).uniq (((tI fun x => src k Θ ψ x * χ (x + mv i h)).sub
    (tI fun x => src k Θ ψ x * χ (x + mv i (-h)))).sub ((ts.mulr su).hi.mul 2)) fun x => by
      --> x : Conf N
      --> ⊢ src k Θ ψ x * (u (x + mv i (-h)) - u x) = src k Θ ψ x * χ (x + mv i h) - src k Θ ψ x * χ (x + mv i (-h)) - 2 * (src k Θ ψ x * u x)
      simp only [du, mv_neg, neg_add_cancel_right]; ring] at c1
  --> c1 : (1 + e) * (((∫ (x : Conf N), src k Θ ψ x * χ (x + mv i h)) - ∫ (x : Conf N), src k Θ ψ x * χ (x + mv i (-h))) - 2 * ∫ (x : Conf N), src k Θ ψ x * u x) ≤ …
  rw [norm_neg, show ‖h‖ ^ 2 / (k * e / 3) = ‖h‖ ^ 2 * (6 / (k * e)) / 2 by field_simp; ring] at c1 c2
  --> c1 : … ≤ k * e / 3 * kin i u + ‖h‖ ^ 2 * (6 / (k * e)) / 2 * nrm (src k Θ ψ)
  --> c2 : … ≤ k * e / 3 * kin i v + ‖h‖ ^ 2 * (6 / (k * e)) / 2 * nrm (src k Θ ψ)
  have c3 := (tv.hikin i).le ((((tu.add tv).hikin i).add (tu.hikin i)).mul 2) fun x => by
    --> x : Conf N  ⊢ gri i v v x ≤ 2 * (gri i (fun x => u x + v x) (fun x => u x + v x) x + gri i u u x)
    simp only [gri, D_add su sv, ← Finset.sum_add_distrib, Finset.mul_sum]
    --> ⊢ ∑ c, D (dir i c) v x * D (dir i c) v x ≤ ∑ i_1, 2 * ((D (dir i i_1) u x + D (dir i i_1) v x) * (D (dir i i_1) u x + D (dir i i_1) v x) + D (dir i i_1) u x * D (dir i i_1) u x)
    exact Finset.sum_le_sum fun c _ => by nlinarith [sq_nonneg (2 * D (dir i c) u x + D (dir i c) v x)]
  --> c3 : kin i v ≤ 2 * ((kin i fun x => u x + v x) + kin i u)
  have p := mul_nonneg hk.le (kin_nn i fun x => u x + v x)
  --> p : 0 ≤ k * kin i fun x => u x + v x
  linear_combination I1 + e * I2 + c1 + c2 + (k * e / 3) * c3 + (1 + e) * q0 + 2 * q1 + q2 + 1 / 3 * p + 2 / 3 * mul_le_mul_of_nonneg_left e1 p

def dotW (h : Space) (W : Fin 3 → Conf N → ℝ) (x : Conf N) : ℝ := ∑ c, h c * W c x
lemma sm_dotW {W : Fin 3 → Conf N → ℝ} (hW : ∀ c, Sm (W c)) (h) : Sm (dotW h W) := by unfold dotW; /-> ⊢ ContDiff ℝ ∞ fun x => ∑ c, h.ofLp c * W c x -/ fun_prop

lemma taylor_step {Vr : Conf N → ℝ} {W : Fin 3 → Conf N → ℝ} (hΔ : 0 ≤ Δ) (hV : Sm Vr) (hW : ∀ c, Sm (W c)) (i : Fin N) (B : ℝ) :
    ∃ C, 0 ≤ C ∧ ∀ χ, Tst χ → (∀ x, B < ‖x‖ → χ x = 0) → ∀ h, ‖h‖ ≤ 1 →
      2 * Δ * (∫ x, (χ (x + mv i h) - χ x) * (dotW h W x * χ x)) - 2 * ∫ x, (Vr (x + mv i h) - Vr x) * (χ (x + mv i h) * (dotW h W x * χ x)) ≤
      (∫ x, (-2 * D (mv i h) Vr x * dotW h W x - Δ * D (mv i h) (dotW h W) x) * (χ x * χ x)) + C * ‖h‖ ^ 3 * H1 χ := by
  obtain ⟨a, a0, ha⟩ := taylor1 hV (B + 1)
  --> a : ℝ;  a0 : 0 ≤ a
  --> ha : ∀ (x h : Conf N), ‖x‖ ≤ B + 1 → ‖h‖ ≤ 1 → |Vr x| ≤ a ∧ |Vr (x + h) - Vr x| ≤ a * ‖h‖ ∧ |Vr (x + h) - Vr x - D h Vr x| ≤ a * ‖h‖ ^ 2
  choose b b0 hb using fun c => taylor1 (hW c) (B + 1)
  --> b : Fin 3 → ℝ;  b0 : ∀ (c : Fin 3), 0 ≤ b c
  --> hb : ∀ (c : Fin 3) (x h : Conf N), ‖x‖ ≤ B + 1 → ‖h‖ ≤ 1 → |W c x| ≤ b c ∧ |W c (x + h) - W c x| ≤ b c * ‖h‖ ∧ |W c (x + h) - W c x - D h (W c) x| ≤ b c * ‖h‖ ^ 2
  have s0 : 0 ≤ ∑ c, b c := Finset.sum_nonneg fun c _ => b0 c
  refine ⟨(3 * a + Δ) * ∑ c, b c, by positivity, fun χ tχ z h hh => ?_⟩
  --> χ : Conf N → ℝ;  tχ : Tst χ;  z : ∀ (x : Conf N), B < ‖x‖ → χ x = 0;  h : Space;  hh : ‖h‖ ≤ 1
  --> ⊢ … ≤ … + ((3 * a + Δ) * ∑ c, b c) * ‖h‖ ^ 3 * H1 χ
  have sw := sm_dotW hW h; have sχ := tχ.1
  --> sw : ContDiff ℝ ∞ (dotW h W);  sχ : ContDiff ℝ ∞ χ
  have tt := tI fun x => dotW h W (x + - mv i h) * (χ x * χ x)
  --> tt : HI (fun x => dotW h W (x + -mv i h) * (χ x * χ x)) (∫ (x : Conf N), dotW h W (x + -mv i h) * (χ x * χ x))
  have := (((tI fun x => (χ (x + mv i h) - χ x) * (dotW h W x * χ x)).mul (2 * Δ)).sub
    ((tI fun x => (Vr (x + mv i h) - Vr x) * (χ (x + mv i h) * (dotW h W x * χ x))).mul 2)).le
    (((tI fun x => (-2 * D (mv i h) Vr x * dotW h W x - Δ * D (mv i h) (dotW h W) x) * (χ x * χ x)).add (((tt.shift (mv i h)).sub tt).mul Δ)).add
    (((tχ.hin.mul (‖h‖ ^ 2)).add (tI fun x => (χ (x + mv i h) - χ x) ^ 2)).mul ((3 * a + Δ) * (∑ c, b c) * ‖h‖))) fun x => ?_
  · have d := ((tχ.diff_le _).trans (D_mv_le tχ i h)).trans (mul_le_mul_of_nonneg_left ((tχ.hikin i).le (tχ.higr tχ) (gri_le i χ)) (sq_nonneg _))
    --> d : ∫ (x : Conf N), (χ (x + mv i h) - χ x) ^ 2 ≤ ‖h‖ ^ 2 * ∫ (x : Conf N), gr χ χ x
    unfold H1; /-> ⊢ … ≤ … + ((3 * a + Δ) * ∑ c, b c) * ‖h‖ ^ 3 * ((∫ (x : Conf N), gr χ χ x) + nrm χ) -/ linear_combination this + ((3 * a + Δ) * (∑ c, b c) * ‖h‖) * d
  --> x : Conf N
  --> ⊢ 2 * Δ * ((χ (x + mv i h) - χ x) * (dotW h W x * χ x)) - 2 * ((Vr (x + mv i h) - Vr x) * …) ≤ … + Δ * (dotW h W (x + mv i h + -mv i h) * (χ (x + mv i h) * χ (x + mv i h)) - dotW h W (x + -mv i h) * (χ x * χ x)) + ((3 * a + Δ) * ∑ c, b c) * ‖h‖ * (‖h‖ ^ 2 * (χ x * χ x) + (χ (x + mv i h) - χ x) ^ 2)
  rcases lt_or_ge (B + 1) ‖x‖ with l | l
  --> l : B + 1 < ‖x‖
  · simp [z x (by linarith), z (x + mv i h) (by linarith [norm_le_add_norm_add x (mv i h), norm_mv i h])]
  --> l : ‖x‖ ≤ B + 1
  have lin (f : Fin 3 → ℝ) (t : ℝ) (hf : ∀ c, |f c| ≤ b c * t) : |∑ c, h c * f c| ≤ ‖h‖ * ((∑ c, b c) * t) := by
    rw [Finset.sum_mul, Finset.mul_sum]
    --> ⊢ |∑ c, h.ofLp c * f c| ≤ ∑ i, ‖h‖ * (b i * t)
    exact (Finset.abs_sum_le_sum_abs _ _).trans (Finset.sum_le_sum fun c _ => by rw [abs_mul]; gcongr; /-> c : Fin 3;  x✝ : c ∈ Finset.univ  ⊢ |h.ofLp c| ≤ ‖h‖ -/ exacts [coord_le h c, hf c])
  have w1 : |dotW h W x| ≤ _ := lin _ 1 fun c => by simpa using (hb c x 0 l (by simp)).1
  --> w1 : |dotW h W x| ≤ ‖h‖ * ((∑ c, b c) * 1)
  have w2 : |dotW h W (x + - mv i h) - dotW h W x + D (mv i h) (dotW h W) x| ≤ _ := le_of_eq_of_le (by
    --> ⊢ |dotW h W (x + -mv i h) - dotW h W x + D (mv i h) (dotW h W) x| = |∑ c, h.ofLp c * (W c (x + -mv i h) - W c x - D (-mv i h) (W c) x)|
    congr 1; unfold dotW; dsimpD; simp only [Fin.sum_univ_three, D, map_neg]; ring) (lin _ _ fun c => (hb c x (- mv i h) l (by simpa)).2.2)
  --> w2 : |dotW h W (x + -mv i h) - dotW h W x + D (mv i h) (dotW h W) x| ≤ ‖h‖ * ((∑ c, b c) * ‖-mv i h‖ ^ 2)
  obtain ⟨-, v1, v2⟩ := ha x (mv i h) l (by simpa)
  --> v1 : |Vr (x + mv i h) - Vr x| ≤ a * ‖mv i h‖
  --> v2 : |Vr (x + mv i h) - Vr x - D (mv i h) Vr x| ≤ a * ‖mv i h‖ ^ 2
  simp only [norm_neg, norm_mv] at w2 v1 v2
  --> w2 : |dotW h W (x + -mv i h) - dotW h W x + D (mv i h) (dotW h W) x| ≤ ‖h‖ * ((∑ c, b c) * ‖h‖ ^ 2)
  --> v1 : |Vr (x + mv i h) - Vr x| ≤ a * ‖h‖
  --> v2 : |Vr (x + mv i h) - Vr x - D (mv i h) Vr x| ≤ a * ‖h‖ ^ 2
  have mm {p q P R : ℝ} (x : |p| ≤ P) (y : |q| ≤ R) := abs_le.1 ((abs_mul p q).trans_le (mul_le_mul x y (abs_nonneg _) ((abs_nonneg _).trans x)))
  --> mm : ∀ {p q P R : ℝ}, |p| ≤ P → |q| ≤ R → -(P * R) ≤ p * q ∧ p * q ≤ P * R
  have am := two_mul_le_add_sq (‖h‖ * |χ x|) |χ (x + mv i h) - χ x|
  --> am : 2 * (‖h‖ * |χ x|) * |χ (x + mv i h) - χ x| ≤ (‖h‖ * |χ x|) ^ 2 + |χ (x + mv i h) - χ x| ^ 2
  rw [mul_pow, sq_abs, sq_abs] at am; rw [add_neg_cancel_right]
  --> am : 2 * (‖h‖ * |χ x|) * |χ (x + mv i h) - χ x| ≤ ‖h‖ ^ 2 * χ x ^ 2 + (χ (x + mv i h) - χ x) ^ 2
  --> ⊢ … ≤ … + Δ * (dotW h W x * (χ (x + mv i h) * χ (x + mv i h)) - …) + …
  linear_combination (Δ * χ x ^ 2) * (abs_le.1 w2).2 + (Δ * (χ (x + mv i h) - χ x) ^ 2) * (abs_le.1 w1).1 + (2 * χ x ^ 2) * (mm v2 w1).1
    + 2 * (mm (abs_le.2 (mm v1 w1)) (abs_mul (χ x) (χ (x + mv i h) - χ x)).le).1 + (a * (∑ c, b c) * ‖h‖) * (am + 2 * sq_nonneg (χ (x + mv i h) - χ x))

lemma ae_ne_pair : ∀ᵐ x : Conf N, ∀ i j, j ≠ i → x i - x j ≠ 0 := by
  refine ae_all_iff.2 fun i => ae_all_iff.2 fun j => ae_all_iff.2 fun ne => ?_
  --> i j : Fin N;  ne : j ≠ i  ⊢ ∀ᵐ (a : Conf N), a i - a j ≠ 0
  refine (measure_eq_zero_iff_ae_notMem.1 (Measure.addHaar_submodule (volume : Measure (Conf N))
    (LinearMap.ker ((LinearMap.proj i : Conf N →ₗ[ℝ] Space) - LinearMap.proj j)) fun h => ?_)).mono fun x hx => by simpa using hx
  --> h : (LinearMap.proj i - LinearMap.proj j).ker = ⊤  ⊢ False
  have : dir i 0 i - dir i 0 j = 0 := Submodule.eq_top_iff'.1 h (dir i 0)
  simpa [dir, ne] using congrArg norm this

lemma Pot_mv (i : Fin N) (x h) : Pot L E (x + mv i h) - Pot L E x =
    (∑ j : {j // j ≠ i}, (1 / ‖h + (x i - x j)‖ - 1 / ‖x i - x j‖)) - (U0 L (x i + h) - U0 L (x i)) := by
  have (j : {j // j ≠ i}) : (j : Fin N) ≠ i := j.2
  simp [Pot, Fintype.sum_eq_add_sum_subtype_ne _ i, mv, this, Finset.sum_add_distrib, norm_sub_rev _ (x i), add_comm (x i) h, norm_sub_rev _ (h + x i), add_sub]
  --> ⊢ 2⁻¹ * (∑ x_1, ‖h + x i - x ↑x_1‖⁻¹ + (∑ x_1, ‖h + x i - x ↑x_1‖⁻¹ + ∑ x_1, ∑ x_2, ‖x ↑x_1 - x ↑x_2‖⁻¹)) + (-U0 L (h + x i) + -∑ x_1, U0 L (x ↑x_1)) - (2⁻¹ * (∑ x_1, ‖x i - x ↑x_1‖⁻¹ + (∑ x_1, ‖x i - x ↑x_1‖⁻¹ + ∑ x_1, ∑ x_2, ‖x ↑x_1 - x ↑x_2‖⁻¹)) + (-U0 L (x i) + -∑ x_1, U0 L (x ↑x_1))) = ∑ x_1, ‖h + x i - x ↑x_1‖⁻¹ - ∑ x_1, ‖x i - x ↑x_1‖⁻¹ - (U0 L (h + x i) - U0 L (x i))
  ring

lemma Rad.smear {m R} (H : Rad m R) (hf : Tst f) (L E : ℝ) (i : Fin N) :
    ∃ a, HI (fun h => m h * ∫ x, (Pot L E (x + mv i h) - Pot L E x) * (f x * f x)) a ∧ a ≤ mom m / 2 * nrm f := by
  have mf := hf.1.continuous.measurable; have mm := H.cont.measurable
  --> mf : Measurable f;  mm : Measurable m
  obtain ⟨C, hC⟩ := U0_bdd L
  --> C : ℝ;  hC : ∀ (x : Space), U0 L x ≤ C
  have I1 (j) := tonelli (μ := volume) (ν := volume) (F := fun (x : Conf N) h => m h * (1 / ‖h + (x i - x j)‖) * (f x * f x)) (by fun_prop)
    (fun x h => by have := H.nn h; have := mul_self_nonneg (f x); positivity) (fun x => (H.hipot _).1.mul_const _)
    (fun x => by rw [integral_mul_const]; exact mul_le_mul_of_nonneg_right (H.pot_le_zero _) (mul_self_nonneg _)) (hf.hin.1.const_mul _)
  --> I1 : ∀ (j : Fin N), Integrable (uncurry fun x h => m h * (1 / ‖h + (x i - x j)‖) * (f x * f x)) (volume.prod volume)
  have I2 (j) := ((hf.mulr hf.1).hiV (FB.pair i j).1).1.mul_prod H.hi1.1
  --> I2 : ∀ (j : Fin N), Integrable (fun z => 1 / ‖z.1 i - z.1 j‖ * (f z.1 * f z.1) * m z.2) (volume.prod volume)
  have I3 := (hf.hin.1.mul_prod H.hi1.1).bdd_mul (f := fun p => U0 L (p.1 i + p.2) - U0 L (p.1 i)) (c := C)
    (Measurable.aestronglyMeasurable (by fun_prop)) (ae_of_all _ fun p => abs_sub_le_of_nonneg_of_le (U0_nn _ _) (hC _) (U0_nn _ _) (hC _))
  --> I3 : Integrable (fun x => (U0 L (x.1 i + x.2) - U0 L (x.1 i)) * (f x.1 * f x.1 * m x.2)) (volume.prod volume)
  have I : Integrable (uncurry fun x h => m h * ((Pot L E (x + mv i h) - Pot L E x) * (f x * f x))) (volume.prod volume) :=
    ((integrable_finset_sum .univ fun (j : {j // j ≠ i}) _ => (I1 j).sub (I2 j)).sub I3).congr (ae_of_all _ fun p => by
      --> p : Conf N × Space
      --> ⊢ ((fun a => ∑ i_1, ((uncurry fun x h => m h * (1 / ‖h + (x i - x ↑i_1)‖) * (f x * f x)) - fun z => 1 / ‖z.1 i - z.1 ↑i_1‖ * (f z.1 * f z.1) * m z.2) a) - fun x => (U0 L (x.1 i + x.2) - U0 L (x.1 i)) * (f x.1 * f x.1 * m x.2)) p = uncurry (fun x h => m h * ((Pot L E (x + mv i h) - Pot L E x) * (f x * f x))) p
      simp only [uncurry, Pot_mv, Pi.sub_apply]
      --> ⊢ ∑ i_1, (m p.2 * (1 / ‖p.2 + (p.1 i - p.1 ↑i_1)‖) * (f p.1 * f p.1) - 1 / ‖p.1 i - p.1 ↑i_1‖ * (f p.1 * f p.1) * m p.2) - (U0 L (p.1 i + p.2) - U0 L (p.1 i)) * (f p.1 * f p.1 * m p.2) = m p.2 * ((∑ j, (1 / ‖p.2 + (p.1 i - p.1 ↑j)‖ - 1 / ‖p.1 i - p.1 ↑j‖) - (U0 L (p.1 i + p.2) - U0 L (p.1 i))) * (f p.1 * f p.1))
      rw [sub_mul (∑ _, _), mul_sub, Finset.sum_mul, Finset.mul_sum]; congr 1
      --> ⊢ … = ∑ i_1, m p.2 * ((1 / ‖p.2 + (p.1 i - p.1 ↑i_1)‖ - 1 / ‖p.1 i - p.1 ↑i_1‖) * (f p.1 * f p.1))
      · exact Finset.sum_congr rfl fun _ _ => by ring
      --> ⊢ … = m p.2 * ((U0 L (p.1 i + p.2) - U0 L (p.1 i)) * (f p.1 * f p.1))
      · ring)
  refine ⟨_, (Gas.hi I.integral_prod_right).congr (fun h => by simp only [uncurry, integral_const_mul]) (integral_integral_swap I).symm,
    (Gas.hi I.integral_prod_left).le_ae (hf.hin.mul _) (ae_ne_pair.mono fun x hx => ?_)⟩
  --> x : Conf N;  hx : ∀ (i j : Fin N), j ≠ i → x i - x j ≠ 0
  --> ⊢ ∫ (y : Space), uncurry (fun x h => m h * ((Pot L E (x + mv i h) - Pot L E x) * (f x * f x))) (x, y) ≤ mom m / 2 * (f x * f x)
  simp only [uncurry, ← mul_assoc (m _), Pot_mv]; rw [integral_mul_const]
  --> ⊢ (∫ (a : Space), m a * (∑ j, (1 / ‖a + (x i - x ↑j)‖ - 1 / ‖x i - x ↑j‖) - (U0 L (x i + a) - U0 L (x i)))) * (f x * f x) ≤ mom m / 2 * (f x * f x)
  refine mul_le_mul_of_nonneg_right ?_ (mul_self_nonneg _)
  --> ⊢ ∫ (a : Space), … ≤ mom m / 2
  rw [(((HI.sum fun j : {j // j ≠ i} => (H.hipot (x i - x j)).sub (H.hi1.mul (1 / ‖x i - x j‖))).sub
    ((H.U0_avg L (x i)).sub (H.hi1.mul (U0 L (x i))))).congr (fun h => by simp only [mul_sub, Finset.mul_sum, mul_comm _ (m h)]) rfl).2]
  --> ⊢ ∑ i_1, (pot m (x i - x ↑i_1) - 1 / ‖x i - x ↑i_1‖ * 1) - ((ρ * ∫ (y : Space) in cube L, pot m (x i - y)) - U0 L (x i) * 1) ≤ mom m / 2
  have := Finset.sum_nonpos (s := .univ) fun (j : {j // j ≠ i}) _ => sub_nonpos.2 (H.pot_le (hx i j j.2))
  --> this : ∑ i_1, (pot m (x i - x ↑i_1) - 1 / ‖x i - x ↑i_1‖) ≤ 0
  simp only [mul_one]; /-> ⊢ ∑ x_1, (pot m (x i - x ↑x_1) - 1 / ‖x i - x ↑x_1‖) - (… - U0 L (x i)) ≤ mom m / 2 -/ linarith [H.U0_ge L (x i)]

/-- The limit of small displacements, averaged over their direction. -/
lemma excite {Vr : Conf N → ℝ} {W : Fin 3 → Conf N → ℝ} {e h0 : ℝ} (hk : 0 < k) (hΔ : 0 ≤ Δ) (hl : 0 ≤ l) (e0 : 0 < e) (e1 : e ≤ 1)
    (G : Ground k (Pot L E) σ L) (imp : ∀ f, Imp σ L l i f → k * kin i f ≤ Q k (Pot L E) f f + Δ * nrm f)
    (hΘ : Sm Θ) (oΘ : Oth i Θ) (zΘ : ∀ x, Θ x ≠ 0 → x i ∈ core L (l + 1)) (hV : Sm Vr) (hW : ∀ c, Sm (W c)) (oW : ∀ c, Oth i (W c)) (h00 : 0 < h0)
    (reg : ∀ x h c, ‖h‖ ≤ h0 → Θ x ≠ 0 → W c x ≠ 0 → Pot L E (x + mv i h) - Pot L E x = Vr (x + mv i h) - Vr x) (K : ℝ) :
    ∃ δ, 0 < δ ∧ ∀ ψ, Adm σ L ψ → H1 ψ ≤ K → Q k (Pot L E) ψ ψ ≤ δ →
      -e ≤ ∫ x, (1 + e) * (3 / 2) * (Θ x * ψ x) ^ 2 + 18 / (k * e) * src k Θ ψ x ^ 2 + ∑ c, ((1 + e) * Δ * D (dir i c) (fun x => Θ x * ψ x) x ^ 2
        + (-2 * D (dir i c) Vr x * W c x - Δ * D (dir i c) (W c) x + Δ * W c x ^ 2) * (Θ x * ψ x) ^ 2
        + k * gr (fun x => Θ x * W c x) (fun x => Θ x * W c x) x * ψ x ^ 2) := by
  let ι := {p : (Conf N → ℝ) × Space // Adm σ L p.1 ∧ H1 p.1 ≤ K ∧ ‖p.2‖ ≤ 1}
  obtain ⟨B, B0, hB⟩ := (core_compact L 0).isBounded.exists_pos_norm_le
  --> B : ℝ;  B0 : B > 0;  hB : ∀ x ∈ core L 0, ‖x‖ ≤ B
  have bψ : Bdd fun t : ι => t.1.1 := ⟨fun t => t.2.1.t, ⟨B, fun t x hx => by_contra fun h =>
    hx.not_ge ((pi_norm_le_iff_of_nonneg B0.le).2 fun j => hB _ (t.2.1.box x h j))⟩, K, fun t => t.2.2.1⟩
  have bχ := bψ.mul hΘ
  --> bχ : Bdd fun t x => Θ x * (↑t).1 x
  have bw {F : ι → Conf N → ℝ} (b : Bdd F) : Bdd fun t x => dotW t.1.2 W x * F t x := by
    simpa only [dotW, Finset.sum_mul, mul_assoc] using Bdd.sum fun c => (b.mul (hW c)).smul (s := fun t => t.1.2 c) fun t => (coord_le _ _).trans t.2.2.2
  have bF := (((((bχ.shift (s := fun t => mv i t.1.2) fun t => by simpa using t.2.2.2).sub bχ).mul (contDiff_const (c := -2 * (1 + e)))).add
    ((((bw bχ).shift (s := fun t => mv i (-t.1.2)) fun t => by simpa using t.2.2.2).sub (bw bχ)).mul (contDiff_const (c := 2)))).add (bw (bw bχ))).mul hΘ
  --> bF : Bdd fun t x => Θ x * (-2 * (1 + e) * (Θ (x + mv i (↑t).2) * (↑t).1 (x + mv i (↑t).2) - Θ x * (↑t).1 x) + 2 * (dotW (↑t).2 W (x + mv i (-(↑t).2)) * (Θ (x + mv i (-(↑t).2)) * (↑t).1 (x + mv i (-(↑t).2))) - dotW (↑t).2 W x * (Θ x * (↑t).1 x)) + dotW (↑t).2 W x * (dotW (↑t).2 W x * (Θ x * (↑t).1 x)))
  obtain ⟨-, ⟨B', hB'⟩, K', hK'⟩ := bχ
  --> B' : ℝ;  hB' : ∀ (t : ι) (x : Conf N), B' < ‖x‖ → Θ x * (↑t).1 x = 0;  K' : ℝ
  --> hK' : ∀ (t : ι), (H1 fun x => Θ x * (↑t).1 x) ≤ K'
  obtain ⟨C, C0, tay⟩ := taylor_step hΔ hV hW i B'
  --> C : ℝ;  C0 : 0 ≤ C
  --> tay : ∀ (χ : Conf N → ℝ), Tst χ → (∀ (x : Conf N), B' < ‖x‖ → χ x = 0) → ∀ (h : Space), ‖h‖ ≤ 1 → (2 * Δ * ∫ (x : Conf N), (χ (x + mv i h) - χ x) * (dotW h W x * χ x)) - 2 * ∫ (x : Conf N), (Vr (x + mv i h) - Vr x) * (χ (x + mv i h) * (dotW h W x * χ x)) ≤ (∫ (x : Conf N), (-2 * D (mv i h) Vr x * dotW h W x - Δ * D (mv i h) (dotW h W) x) * (χ x * χ x)) + C * ‖h‖ ^ 3 * H1 χ
  obtain ⟨r, r0, r1, r2, r3⟩ : ∃ r, 0 < r ∧ r ≤ 1 ∧ r ≤ h0 ∧ r * (C * |K'| + 1) ≤ e / 6 :=
    ⟨min 1 (min h0 (e / 6 / (C * |K'| + 1))), by positivity, by simp, by simp, (le_div_iff₀ (by positivity)).1 (by simp)⟩
  obtain ⟨δ, δ0, wk⟩ := G.weak bF (ε := e / 6 * (r / 2) ^ 2) (by positivity)
  --> δ : ℝ;  δ0 : 0 < δ
  refine ⟨δ, δ0, fun ψ A hK le => ?_⟩
  --> ψ : Conf N → ℝ;  A : Adm σ L ψ;  hK : H1 ψ ≤ K;  le : Q k (Pot L E) ψ ψ ≤ δ
  obtain ⟨m, H, hm⟩ := shell_exists (a := r / 2) (b := r) (by positivity) (by linarith)
  --> m : Space → ℝ;  H : Rad m r;  hm : ∀ (h : Space), m h ≠ 0 → r / 2 ≤ ‖h‖
  have tψ := A.t; have sψ := tψ.1; have ts := tst_src k hΘ tψ
  --> tψ : Tst ψ;  sψ : ContDiff ℝ ∞ ψ;  ts : Tst (src k Θ ψ)
  obtain ⟨χ, dχ⟩ : ∃ χ, χ = fun x => Θ x * ψ x := ⟨_, rfl⟩
  have Iχ : Imp σ L (l + 1) i χ := dχ ▸ ⟨by tst, fun p q r s t u x => by simp [A.anti p q r u, oΘ _ (Equiv.swap_apply_of_ne_of_ne s.symm t.symm)],
    fun x h => ⟨zΘ x (left_ne_zero_of_mul h), fun j _ => A.box x (right_ne_zero_of_mul h) j⟩⟩
  have tχ := Iχ.t; have sχ := tχ.1
  --> tχ : Tst χ;  sχ : ContDiff ℝ ∞ χ
  let a := fun b c x => (1 + e) * Δ * (D (dir i b) χ x * D (dir i c) χ x)
    + (-2 * D (dir i b) Vr x * W c x - Δ * D (dir i b) (W c) x + Δ * (W b x * W c x)) * (χ x * χ x)
    + k * gr (fun x => Θ x * W b x) (fun x => Θ x * W c x) x * (ψ x * ψ x)
  have ta (b c) : Tst (a b c) := by simp only [a, gr, gri]; /-> ⊢ Tst fun x => (1 + e) * Δ * (D (dir i b) χ x * D (dir i c) χ x) + (-2 * D (dir i b) Vr x * W c x - Δ * D (dir i b) (W c) x + Δ * (W b x * W c x)) * (χ x * χ x) + (k * ∑ j, ∑ c_1, D (dir j c_1) (fun x => Θ x * W b x) x * D (dir j c_1) (fun x => Θ x * W c x) x) * (ψ x * ψ x) -/ tst
  have key (h : Space) (l1 : r / 2 ≤ ‖h‖) (l2 : ‖h‖ ≤ r) :
      (1 + e) * ((∫ x, src k Θ ψ x * χ (x + mv i h)) - ∫ x, src k Θ ψ x * χ (x + mv i (-h))) ≤
      (1 + e) * (∫ x, (Pot L E (x + mv i (-h)) - Pot L E x) * (χ x * χ x)) + ‖h‖ ^ 2 * (6 / (k * e) * nrm (src k Θ ψ) + e / 3)
      + ∑ b, ∑ c, h b * h c * ∫ x, a b c x := by
    have h1 := l2.trans r1
    --> h1 : ‖h‖ ≤ 1
    let t : ι := ⟨(ψ, h), A, hK, h1⟩
    have sw := sm_dotW hW h
    --> sw : ContDiff ℝ ∞ (dotW h W)
    have Iv := Iχ.mul sw fun p hp x => by simp only [dotW, oW _ p hp]
    --> Iv : Imp σ L (l + 1) i fun x => dotW h W x * χ x
    have Iu := Iχ.diff h1
    --> Iu : Imp σ L l i fun x => χ (x + mv i h) - χ x
    have f1 := finite_step hk e0 e1 G.fb.1 tψ hΘ sw dχ rfl rfl (imp _ (Iu.add Iv.weaken)) (imp _ Iu)
    have f2 : Q k (Pot L E) ψ (fun x => Θ x * (-2 * (1 + e) * (χ (x + mv i h) - χ x) + 2 * (dotW h W (x + mv i (-h)) * χ (x + mv i (-h))
        - dotW h W x * χ x) + dotW h W x * (dotW h W x * χ x))) ≤ e / 6 * ‖h‖ ^ 2 := by
      subst dχ
      --> Iχ : Imp σ L (l + 1) i fun x => Θ x * ψ x;  tχ : Tst fun x => Θ x * ψ x
      --> sχ : ContDiff ℝ ∞ fun x => Θ x * ψ x
      --> Iv : Imp σ L (l + 1) i fun x => dotW h W x * (fun x => Θ x * ψ x) x
      --> Iu : Imp σ L l i fun x => (fun x => Θ x * ψ x) (x + mv i h) - (fun x => Θ x * ψ x) x
      --> ⊢ (Q k (Pot L E) ψ fun x => Θ x * (-2 * (1 + e) * ((fun x => Θ x * ψ x) (x + mv i h) - (fun x => Θ x * ψ x) x) + 2 * (dotW h W (x + mv i (-h)) * (fun x => Θ x * ψ x) (x + mv i (-h)) - dotW h W x * (fun x => Θ x * ψ x) x) + dotW h W x * (dotW h W x * (fun x => Θ x * ψ x) x))) ≤ e / 6 * ‖h‖ ^ 2
      exact (wk ψ A le t ((((Iu.mul contDiff_const fun _ _ _ => rfl).add ((Iv.diff (h := -h) (by simpa)).mul contDiff_const fun _ _ _ => rfl)).add
        (Iv.weaken.mul sw fun p hp x => by simp only [dotW, oW _ p hp])).toBox hl Θ)).trans (by gcongr)
    have f3 := tay χ tχ (dχ ▸ hB' t) h h1
    --> f3 : (2 * Δ * ∫ (x : Conf N), (χ (x + mv i h) - χ x) * (dotW h W x * χ x)) - 2 * ∫ (x : Conf N), (Vr (x + mv i h) - Vr x) * (χ (x + mv i h) * (dotW h W x * χ x)) ≤ (∫ (x : Conf N), (-2 * D (mv i h) Vr x * dotW h W x - Δ * D (mv i h) (dotW h W) x) * (χ x * χ x)) + C * ‖h‖ ^ 3 * H1 χ
    have f4 (x) : (Pot L E (x + mv i h) - Pot L E x) * (χ (x + mv i h) * (dotW h W x * χ x)) = (Vr (x + mv i h) - Vr x) * (χ (x + mv i h) * (dotW h W x * χ x)) := by
      refine mul_eq_mul_right_iff.2 (or_iff_not_imp_right.2 fun z => ?_)
      --> z : ¬χ (x + mv i h) * (dotW h W x * χ x) = 0
      --> ⊢ Pot L E (x + mv i h) - Pot L E x = Vr (x + mv i h) - Vr x
      obtain ⟨c, -, hc⟩ := Finset.exists_ne_zero_of_sum_ne_zero (left_ne_zero_of_mul (right_ne_zero_of_mul z))
      --> c : Fin 3;  hc : h.ofLp c * W c x ≠ 0
      exact reg x h c (l2.trans r2) (fun o => z (by simp [dχ, o])) (right_ne_zero_of_mul hc)
    simp only [f4] at f1
    have f5 : C * ‖h‖ * H1 χ ≤ e / 6 := le_trans (b := C * r * |K'|) (by
      --> ⊢ C * ‖h‖ * H1 χ ≤ C * r * |K'|
      have := H1_nn χ; have : H1 χ ≤ |K'| := dχ ▸ (hK' t).trans (le_abs_self _); gcongr) (by linarith)
    have f6 : nrm (fun x => χ (x + mv i h) - χ x) ≤ _ := le_of_eq_of_le (by simp only [nrm, sq]) (tχ.diff_le (mv i h))
    --> f6 : (nrm fun x => χ (x + mv i h) - χ x) ≤ ∫ (x : Conf N), D (mv i h) χ x ^ 2
    have f7 := (((((tχ.d (mv i h)).sq.hi.mul ((1 + e) * Δ)).add (tI fun x => (-2 * D (mv i h) Vr x * dotW h W x - Δ * D (mv i h) (dotW h W) x) * (χ x * χ x))).add
      (Iv.t.hin.mul Δ)).add ((tI (fun x => gr (fun x => Θ x * dotW h W x) (fun x => Θ x * dotW h W x) x * (ψ x * ψ x)) (by unfold gr gri; tst)).mul k)).uniq
      (HI.sum fun b => HI.sum fun c => (ta b c).hi.mul (h b * h c)) fun x => by
        --> x : Conf N
        --> ⊢ (1 + e) * Δ * D (mv i h) χ x ^ 2 + (-2 * D (mv i h) Vr x * dotW h W x - Δ * D (mv i h) (dotW h W) x) * (χ x * χ x) + Δ * (dotW h W x * χ x * (dotW h W x * χ x)) + k * (gr (fun x => Θ x * dotW h W x) (fun x => Θ x * dotW h W x) x * (ψ x * ψ x)) = ∑ i, ∑ i_1, h.ofLp i * h.ofLp i_1 * a i i_1 x
        have : gr (fun x => Θ x * dotW h W x) (fun x => Θ x * dotW h W x) x = ∑ b, ∑ c, h b * h c * gr (fun x => Θ x * W b x) (fun x => Θ x * W c x) x := by
          simp only [dotW, Fin.sum_univ_three]
          simp only [gr, gri, Finset.mul_sum, ← Finset.sum_add_distrib]; dsimpD
          exact Finset.sum_congr rfl fun _ _ => Finset.sum_congr rfl fun _ _ => by ring
        simp only [this, D_mv, a]; unfold dotW; dsimpD; simp only [Fin.sum_univ_three]; ring
    --> f7 : ((((1 + e) * Δ * ∫ (x : Conf N), D (mv i h) χ x ^ 2) + ∫ (x : Conf N), (-2 * D (mv i h) Vr x * dotW h W x - Δ * D (mv i h) (dotW h W) x) * (χ x * χ x)) + Δ * nrm fun x => dotW h W x * χ x) + k * ∫ (x : Conf N), gr (fun x => Θ x * dotW h W x) (fun x => Θ x * dotW h W x) x * (ψ x * ψ x) = ∑ i, ∑ i_1, h.ofLp i * h.ofLp i_1 * ∫ (x : Conf N), a i i_1 x
    linear_combination f1 + f2 + f3 + ‖h‖ ^ 2 * f5 + ((1 + e) * Δ) * f6 + f7
  obtain ⟨p, hp, pl⟩ := H.smear tχ L E i
  --> p : ℝ;  hp : HI (fun h => m h * ∫ (x : Conf N), (Pot L E (x + mv i h) - Pot L E x) * (χ x * χ x)) p
  --> pl : p ≤ mom m / 2 * nrm χ
  have m0 : 0 < mom m := lt_of_lt_of_le (by positivity) ((H.hi1.mul ((r / 2) ^ 2)).le H.himom fun h => by
    --> h : Space  ⊢ (r / 2) ^ 2 * m h ≤ m h * sq2 h
    rw [mul_comm]; /-> ⊢ m h * (r / 2) ^ 2 ≤ m h * sq2 h -/ exact H.mul_le fun z => by have := hm h z; unfold sq2; /-> z : m h ≠ 0;  this : r / 2 ≤ ‖h‖  ⊢ (r / 2) ^ 2 ≤ ‖h‖ ^ 2 -/ gcongr)
  have av := HI.zero.le ((((hp.add (hp.refl 0)).mul ((1 + e) / 2)).add (H.himom.mul (6 / (k * e) * nrm (src k Θ ψ) + e / 3))).add
    (HI.sum fun b => HI.sum fun c => (H.second' b c).mul (∫ x, a b c x))) fun h => by
      --> h : Space
      --> ⊢ 0 ≤ (1 + e) / 2 * ((m h * ∫ (x : Conf N), (Pot L E (x + mv i h) - Pot L E x) * (χ x * χ x)) + m (0 - h) * ∫ (x : Conf N), (Pot L E (x + mv i (0 - h)) - Pot L E x) * (χ x * χ x)) + (6 / (k * e) * nrm (src k Θ ψ) + e / 3) * (m h * sq2 h) + ∑ i, ∑ i_1, (∫ (x : Conf N), a i i_1 x) * (m h * (h.ofLp i * h.ofLp i_1))
      simp only [zero_sub, H.rad (-h) h (norm_neg h)]
      --> ⊢ 0 ≤ (1 + e) / 2 * (… + m h * ∫ (x : Conf N), (Pot L E (x + mv i (-h)) - Pot L E x) * (χ x * χ x)) + … + ∑ x, ∑ x_1, (∫ (x_2 : Conf N), a x x_1 x_2) * (m h * (h.ofLp x * h.ofLp x_1))
      by_cases z : m h = 0
      --> z : m h = 0
      · simp [z]
      --> z : ¬m h = 0
      have := mul_le_mul_of_nonneg_left (add_le_add (key h (hm h z) (H.supp h z)) (key (-h) (by simpa using hm h z) (by simpa using H.supp h z))) (H.nn h)
      simp only [neg_neg, norm_neg, PiLp.neg_apply, Fin.sum_univ_three, sq2] at this ⊢
      linear_combination 1 / 2 * this
  --> av : 0 ≤ (1 + e) / 2 * (p + p) + (6 / (k * e) * nrm (src k Θ ψ) + e / 3) * mom m + ∑ i, ∑ i_1, (∫ (x : Conf N), a i i_1 x) * if i = i_1 then mom m / 3 else 0
  rw [((((tχ.hin.mul ((1 + e) * (3 / 2))).add (ts.hin.mul (18 / (k * e)))).add (HI.sum fun c => (ta c c).hi)).congr
    (fun x => by simp only [a, Fin.sum_univ_three, dχ]; ring) rfl).2]
  --> ⊢ -e ≤ (1 + e) * (3 / 2) * nrm χ + 18 / (k * e) * nrm (src k Θ ψ) + ∑ i, ∫ (x : Conf N), a i i x
  simp only [mul_ite, mul_zero, Finset.sum_ite_eq, Finset.mem_univ, if_true, ← Finset.sum_mul] at av
  --> av : 0 ≤ … + (∑ i, ∫ (x : Conf N), a i i x) * (mom m / 3)
  refine le_of_mul_le_mul_left ?_ m0
  --> ⊢ mom m * -e ≤ mom m * (… + ∑ i, ∫ (x : Conf N), a i i x)
  linear_combination 3 * av + (3 * (1 + e)) * pl

/-- A cutoff that varies slowly. -/
structure Cut (e : ℝ) (θ : Space → ℝ) : Prop where
  sm : Sm θ
  le : ∀ y, θ y ^ 2 ≤ 1
  d1 : ∀ c y, D (ev c) θ y ^ 2 ≤ e ^ 2
  d2 : ∀ c y, D (ev c) (D (ev c) θ) y ^ 2 ≤ e ^ 2

lemma split_sq {e d : ℝ} (e0 : 0 < e) (e1 : e ≤ 1) (h : d ^ 2 ≤ e ^ 2) (a b : ℝ) : (d * a + b) ^ 2 ≤ 2 * e * a ^ 2 + (1 + e) * b ^ 2 := by
  refine le_of_mul_le_mul_left ?_ e0
  --> ⊢ e * (d * a + b) ^ 2 ≤ e * (2 * e * a ^ 2 + (1 + e) * b ^ 2)
  linear_combination sq_nonneg (d * a - e * b) + ((1 + e) * a ^ 2) * h + (e ^ 2 * a ^ 2) * e1

def Bfun (k' Δ : ℝ) (i : Fin N) (Vr : Conf N → ℝ) (W : Fin 3 → Conf N → ℝ) (x : Conf N) : ℝ :=
  (∑ c, (2 * D (dir i c) Vr x * W c x + Δ * D (dir i c) (W c) x - Δ * W c x ^ 2 - k' * gr (W c) (W c) x)) - 3 / 2
def Afun (i : Fin N) (W : Fin 3 → Conf N → ℝ) (x : Conf N) : ℝ := ∑ c, (D (dir i c) (W c) x - W c x ^ 2)

theorem B_ineq {Vr : Conf N → ℝ} {W : Fin 3 → Conf N → ℝ} {θ : Space → ℝ} {e h0 k' : ℝ} (hk : 0 < k) (hΔ : 0 ≤ Δ) (hl : 0 ≤ l) (e0 : 0 < e) (e1 : e ≤ 1)
    (hk' : k * (1 + e) ≤ k') (G : Ground k (Pot L E) σ L) (imp : ∀ f, Imp σ L l i f → k * kin i f ≤ Q k (Pot L E) f f + Δ * nrm f)
    (cut : Cut e θ) (zθ : ∀ y, θ y ≠ 0 → y ∈ core L (l + 1)) (hV : Sm Vr) (hW : ∀ c, Sm (W c)) (oW : ∀ c, Oth i (W c)) (h00 : 0 < h0)
    (reg : ∀ x h c, ‖h‖ ≤ h0 → θ (x i) ≠ 0 → W c x ≠ 0 → Pot L E (x + mv i h) - Pot L E x = Vr (x + mv i h) - Vr x) (K : ℝ) :
    ∀ᶠ δ in 𝓝 0, ∀ ψ, Adm σ L ψ → H1 ψ ≤ K → Q k (Pot L E) ψ ψ ≤ δ → ∃ a, a ≤ e ∧
      HI (fun x => θ (x i) ^ 2 * Bfun k' Δ i Vr W x * ψ x ^ 2 - Δ * gri i ψ ψ x
        - e * (2 + 12 * Δ + 432 * k) * (gri i ψ ψ x + (1 + ∑ c, W c x ^ 2) * ψ x ^ 2)) a := by
  have sθ := cut.sm
  --> sθ : ContDiff ℝ ∞ θ
  have sΘ : Sm fun x : Conf N => θ (x i) := by fun_prop
  obtain ⟨δ, δ0, hδ⟩ := excite hk hΔ hl e0 e1 G imp sΘ (fun p hp x => by simp [hp]) (fun x => zθ _) hV hW oW h00 reg K
  --> δ : ℝ;  δ0 : 0 < δ
  --> hδ : ∀ (ψ : Conf N → ℝ), Adm σ L ψ → H1 ψ ≤ K → Q k (Pot L E) ψ ψ ≤ δ → -e ≤ ∫ (x : Conf N), (1 + e) * (3 / 2) * (θ (x i) * ψ x) ^ 2 + 18 / (k * e) * src k (fun x => θ (x i)) ψ x ^ 2 + ∑ c, ((1 + e) * Δ * D (dir i c) (fun x => θ (x i) * ψ x) x ^ 2 + (-2 * D (dir i c) Vr x * W c x - Δ * D (dir i c) (W c) x + Δ * W c x ^ 2) * (θ (x i) * ψ x) ^ 2 + k * gr (fun x => θ (x i) * W c x) (fun x => θ (x i) * W c x) x * ψ x ^ 2)
  filter_upwards [ge_mem_nhds δ0] with d hd ψ A hK le
  --> d : ℝ;  hd : d ≤ δ;  ψ : Conf N → ℝ;  A : Adm σ L ψ;  hK : H1 ψ ≤ K;  le : Q k (Pot L E) ψ ψ ≤ d
  have tψ := A.t; have sψ := tψ.1; have ts := tst_src k sΘ tψ
  --> tψ : Tst ψ;  sψ : ContDiff ℝ ∞ ψ;  ts : Tst (src k (fun x => θ (x i)) ψ)
  refine ⟨_, ?_, tI _ (by unfold Bfun gr gri; /-> ⊢ Tst fun x => θ (x i) ^ 2 * (∑ c, (2 * D (dir i c) Vr x * W c x + Δ * D (dir i c) (W c) x - Δ * W c x ^ 2 - k' * ∑ j, ∑ c_1, D (dir j c_1) (W c) x * D (dir j c_1) (W c) x) - 3 / 2) * ψ x ^ 2 - Δ * ∑ c, D (dir i c) ψ x * D (dir i c) ψ x - e * (2 + 12 * Δ + 432 * k) * (∑ c, D (dir i c) ψ x * D (dir i c) ψ x + (1 + ∑ c, W c x ^ 2) * ψ x ^ 2) -/ tst)⟩
  --> ⊢ ∫ (x : Conf N), … ≤ e
  refine le_trans ?_ (neg_le.1 (hδ ψ A hK (le.trans hd))); rw [neg_eq_neg_one_mul]
  --> ⊢ … ≤ -1 * ∫ (x : Conf N), (1 + e) * (3 / 2) * (θ (x i) * ψ x) ^ 2 + 18 / (k * e) * src k (fun x => θ (x i)) ψ x ^ 2 + ∑ c, ((1 + e) * Δ * D (dir i c) (fun x => θ (x i) * ψ x) x ^ 2 + (-2 * D (dir i c) Vr x * W c x - Δ * D (dir i c) (W c) x + Δ * W c x ^ 2) * (θ (x i) * ψ x) ^ 2 + k * gr (fun x => θ (x i) * W c x) (fun x => θ (x i) * W c x) x * ψ x ^ 2)
  refine (tI _ (by unfold Bfun gr gri; tst)).le ((tI _ (by unfold gr gri; tst)).mul (-1)) fun x => ?_
  --> x : Conf N  ⊢ (long)
  have s : 18 / (k * e) * src k (fun x => θ (x i)) ψ x ^ 2 ≤ 432 * k * e * (gri i ψ ψ x + ψ x ^ 2) := by
    rw [src, Fintype.sum_eq_single i fun j hj => by simp [D_at sθ, hj.symm]]
    --> ⊢ 18 / (k * e) * (-k * ∑ c, (2 * D (dir i c) (fun x => θ (x i)) x * D (dir i c) ψ x + D (dir i c) (D (dir i c) fun x => θ (x i)) x * ψ x)) ^ 2 ≤ …
    simp only [D_at sθ, D_at (sm_D sθ), if_true]
    --> ⊢ 18 / (k * e) * (-k * ∑ x_1, (2 * D (ev x_1) θ (x i) * D (dir i x_1) ψ x + D (ev x_1) (D (ev x_1) θ) (x i) * ψ x)) ^ 2 ≤ …
    have := (sq_sum_le_card_mul_sum_sq (s := .univ) (f := fun c => 2 * D (ev c) θ (x i) * D (dir i c) ψ x + D (ev c) (D (ev c) θ) (x i) * ψ x)).trans
      (mul_le_mul_of_nonneg_left (Finset.sum_le_sum (g := fun c => 8 * e ^ 2 * (D (dir i c) ψ x ^ 2 + ψ x ^ 2 / 3)) fun c _ => add_sq_le.trans (by
        --> c : Fin 3;  x✝ : c ∈ Finset.univ
        --> ⊢ 2 * ((2 * D (ev c) θ (x i) * D (dir i c) ψ x) ^ 2 + (D (ev c) (D (ev c) θ) (x i) * ψ x) ^ 2) ≤ 8 * e ^ 2 * (D (dir i c) ψ x ^ 2 + ψ x ^ 2 / 3)
        linear_combination (8 * D (dir i c) ψ x ^ 2) * cut.d1 c (x i) + (2 * ψ x ^ 2) * cut.d2 c (x i) + 2 / 3 * sq_nonneg (e * ψ x))) (by positivity))
    --> this : (∑ i_1, (2 * D (ev i_1) θ (x i) * D (dir i i_1) ψ x + D (ev i_1) (D (ev i_1) θ) (x i) * ψ x)) ^ 2 ≤ ↑Finset.univ.card * ∑ i_1, 8 * e ^ 2 * (D (dir i i_1) ψ x ^ 2 + ψ x ^ 2 / 3)
    rw [mul_pow]; grw [this]; simp only [gri, Fin.sum_univ_three, Finset.card_fin]; apply le_of_eq; field_simp; /-> ⊢ 18 * ↑3 * 8 * (D (dir i 0) ψ x ^ 2 * 3 + ψ x ^ 2 + (3 * D (dir i 1) ψ x ^ 2 + ψ x ^ 2) + (3 * D (dir i 2) ψ x ^ 2 + ψ x ^ 2)) = 3 * 432 * (D (dir i 0) ψ x ^ 2 + D (dir i 1) ψ x ^ 2 + D (dir i 2) ψ x ^ 2 + ψ x ^ 2) -/ ring
  have t1 (c) : (1 + e) * D (dir i c) (fun x => θ (x i) * ψ x) x ^ 2 ≤ 4 * e * ψ x ^ 2 + (1 + 3 * e) * D (dir i c) ψ x ^ 2 := by
    simp only [D_mul sΘ sψ, D_at sθ, if_true]
    --> ⊢ (1 + e) * (D (ev c) θ (x i) * ψ x + θ (x i) * D (dir i c) ψ x) ^ 2 ≤ …
    linear_combination (1 + e) * split_sq e0 e1 (cut.d1 c (x i)) (ψ x) (θ (x i) * D (dir i c) ψ x) + ((1 + e) ^ 2 * D (dir i c) ψ x ^ 2) * cut.le (x i)
      + (2 * e * ψ x ^ 2 + e * D (dir i c) ψ x ^ 2) * e1
  have t2 (c) : k * gr (fun x => θ (x i) * W c x) (fun x => θ (x i) * W c x) x ≤ 6 * k * e * W c x ^ 2 + k' * θ (x i) ^ 2 * gr (W c) (W c) x := by
    have : gr (fun x => θ (x i) * W c x) (fun x => θ (x i) * W c x) x ≤ (∑ j, ∑ b : Fin 3, if i = j then 2 * e * W c x ^ 2 else 0) + (1 + e) * θ (x i) ^ 2 * gr (W c) (W c) x := by
      simp only [gr, gri, D_mul sΘ (hW c), D_at sθ, Finset.mul_sum, ← Finset.sum_add_distrib]
      --> ⊢ ∑ j, ∑ x_1, ((if i = j then D (ev x_1) θ (x i) else 0) * W c x + θ (x i) * D (dir j x_1) (W c) x) * ((if i = j then D (ev x_1) θ (x i) else 0) * W c x + θ (x i) * D (dir j x_1) (W c) x) ≤ ∑ x_1, ∑ x_2, ((if i = x_1 then 2 * e * W c x ^ 2 else 0) + (1 + e) * θ (x i) ^ 2 * (D (dir x_1 x_2) (W c) x * D (dir x_1 x_2) (W c) x))
      refine Finset.sum_le_sum fun j _ => Finset.sum_le_sum fun b _ => ?_
      --> j : Fin N;  x✝¹ : j ∈ Finset.univ;  b : Fin 3;  x✝ : b ∈ Finset.univ
      --> ⊢ ((if i = j then D (ev b) θ (x i) else 0) * W c x + θ (x i) * D (dir j b) (W c) x) * ((if i = j then D (ev b) θ (x i) else 0) * W c x + θ (x i) * D (dir j b) (W c) x) ≤ (if i = j then 2 * e * W c x ^ 2 else 0) + (1 + e) * θ (x i) ^ 2 * (D (dir j b) (W c) x * D (dir j b) (W c) x)
      split_ifs
      --> h✝ : i = j
      --> ⊢ (D (ev b) θ (x i) * W c x + θ (x i) * D (dir j b) (W c) x) * (D (ev b) θ (x i) * W c x + θ (x i) * D (dir j b) (W c) x) ≤ 2 * e * W c x ^ 2 + …
      · linear_combination split_sq e0 e1 (cut.d1 b (x i)) (W c x) (θ (x i) * D (dir j b) (W c) x)
      --> h✝ : ¬i = j
      --> ⊢ (0 * W c x + θ (x i) * D (dir j b) (W c) x) * (0 * W c x + θ (x i) * D (dir j b) (W c) x) ≤ 0 + …
      · linear_combination e * sq_nonneg (θ (x i) * D (dir j b) (W c) x)
    simp at this; have g := gr_nn (W c) x
    --> this : … ≤ 3 * (2 * e * W c x ^ 2) + …;  g : 0 ≤ gr (W c) (W c) x
    linear_combination k * this + (θ (x i) ^ 2 * gr (W c) (W c) x) * hk'
  have g := gri_nn i ψ x
  --> g : 0 ≤ gri i ψ ψ x  ⊢ (long)
  have rest : 0 ≤ e * ((2 + 9 * Δ) * gri i ψ ψ x + ψ x ^ 2 / 2 + (2 + 12 * Δ + 426 * k) * (∑ c, W c x ^ 2) * ψ x ^ 2) := by positivity
  simp only [Bfun, gri, Fin.sum_univ_three] at s rest ⊢
  --> s : … ≤ 432 * k * e * (D (dir i 0) ψ x * D (dir i 0) ψ x + D (dir i 1) ψ x * D (dir i 1) ψ x + D (dir i 2) ψ x * D (dir i 2) ψ x + ψ x ^ 2)
  --> rest : 0 ≤ e * ((2 + 9 * Δ) * (D (dir i 0) ψ x * D (dir i 0) ψ x + D (dir i 1) ψ x * D (dir i 1) ψ x + D (dir i 2) ψ x * D (dir i 2) ψ x) + ψ x ^ 2 / 2 + (2 + 12 * Δ + 426 * k) * (W 0 x ^ 2 + W 1 x ^ 2 + W 2 x ^ 2) * ψ x ^ 2)
  --> ⊢ (long)
  linear_combination (3 / 2 * e * ψ x ^ 2) * cut.le (x i) + s + rest + Δ * (t1 0 + t1 1 + t1 2) + ψ x ^ 2 * (t2 0 + t2 1 + t2 2)

theorem A_ineq {W : Fin 3 → Conf N → ℝ} {θ : Space → ℝ} {e : ℝ} (e0 : 0 < e) (cut : Cut e θ) (hW : ∀ c, Sm (W c)) (tψ : Tst ψ) (i : Fin N) :
    ∃ a, a ≤ 0 ∧ HI (fun x => θ (x i) ^ 2 * Afun i W x * ψ x ^ 2 - gri i ψ ψ x - 3 * e * (1 + ∑ c, W c x ^ 2) * ψ x ^ 2) a := by
  have sθ := cut.sm; have := tψ.1
  --> sθ : ContDiff ℝ ∞ θ;  this : ContDiff ℝ ∞ ψ
  obtain ⟨a, ha, le⟩ := uncertainty tψ i (W := fun c x => θ (x i) * θ (x i) * W c x) fun c => by fun_prop
  --> a : ℝ
  --> ha : HI (fun x => (∑ c, (D (dir i c) (fun x => θ (x i) * θ (x i) * W c x) x - (θ (x i) * θ (x i) * W c x) ^ 2)) * (ψ x * ψ x)) a
  --> le : a ≤ kin i ψ
  refine ⟨_, ((tI _ (by unfold Afun gri; tst)).le (ha.sub (tψ.hikin i)) fun x => ?_).trans (sub_nonpos.2 le), tI _ (by unfold Afun gri; /-> ⊢ Tst fun x => (θ (x i) ^ 2 * ∑ c, (D (dir i c) (W c) x - W c x ^ 2)) * ψ x ^ 2 - ∑ c, D (dir i c) ψ x * D (dir i c) ψ x - … -/ tst)⟩
  --> x : Conf N
  --> ⊢ … ≤ (∑ c, (D (dir i c) (fun x => θ (x i) * θ (x i) * W c x) x - (θ (x i) * θ (x i) * W c x) ^ 2)) * (ψ x * ψ x) - gri i ψ ψ x
  have t (c) : 0 ≤ 2 * D (ev c) θ (x i) * θ (x i) * W c x + θ (x i) ^ 2 * (1 - θ (x i) ^ 2) * W c x ^ 2 + e * (1 + 3 * W c x ^ 2) := by
    refine le_of_mul_le_mul_left ?_ e0
    --> ⊢ e * 0 ≤ e * (… + e * (1 + 3 * W c x ^ 2))
    linear_combination sq_nonneg (D (ev c) θ (x i) * W c x + e * θ (x i)) + W c x ^ 2 * cut.d1 c (x i)
      + (e ^ 2 + e * θ (x i) ^ 2 * W c x ^ 2) * cut.le (x i) + 2 * sq_nonneg (e * W c x)
  dsimpD; simp only [Afun, D_at sθ, if_true, Fin.sum_univ_three]
  linear_combination ψ x ^ 2 * (t 0 + t 1 + t 2)

lemma cut_exists {e : ℝ} (e0 : 0 < e) (l : ℝ) : ∃ l', ∀ L, ∃ θ, Cut e θ ∧ (∀ y, θ y ≠ 0 → y ∈ core L l) ∧ ∀ y ∈ core L l', θ y = 1 := by
  obtain ⟨f, sf, h1, h2, h3⟩ := ramp (a := -2) (b := 0) one_pos (by norm_num)
  --> f : ℝ → ℝ;  sf : ContDiff ℝ ∞ f;  h1 : ∀ x ≤ -2, f x = 1 ∧ deriv f x = 0
  --> h2 : ∀ (x : ℝ), 0 ≤ x → f x = 0 ∧ deriv f x = 0
  --> h3 : ∀ (x : ℝ), |deriv f x| ≤ 1 / 1 ∧ 0 ≤ f x ∧ f x ≤ 1
  have sf' : Sm (deriv f) := (contDiff_infty_iff_deriv.1 sf).2
  obtain ⟨C, hC⟩ := (HasCompactSupport.intro (f := deriv f) (isCompact_Icc (a := -2) (b := 0)) fun x hx => by grind).deriv.exists_bound_of_continuous
    (sf'.continuous_deriv (by simp))
  --> C : ℝ;  hC : ∀ (x : ℝ), ‖deriv (deriv f) x‖ ≤ C
  have C0 := (norm_nonneg _).trans (hC 0)
  --> C0 : 0 ≤ C
  obtain ⟨t, t0, t1, t2⟩ : ∃ t, 0 < t ∧ t ≤ 1 ∧ t * (2 * C + 2) ≤ e := ⟨min 1 (e / (2 * C + 2)), by positivity, by simp, (le_div_iff₀ (by positivity)).1 (by simp)⟩
  refine ⟨l + 2 / t, fun L => ?_⟩
  --> L : ℝ  ⊢ ∃ θ, Cut e θ ∧ (∀ (y : Space), θ y ≠ 0 → y ∈ core L l) ∧ ∀ y ∈ core L (l + 2 / t), θ y = 1
  have a0 (x) : |f x| ≤ 1 := abs_le.2 ⟨by linarith [h3 x], (h3 x).2.2⟩
  have a1 (x) : |deriv f x| ≤ 1 := by simpa using (h3 x).1
  have mm {p q P R : ℝ} (x : |p| ≤ P) (y : |q| ≤ R) := (abs_mul p q).trans_le (mul_le_mul x y (abs_nonneg _) ((abs_nonneg _).trans x))
  --> mm : ∀ {p q P R : ℝ}, |p| ≤ P → |q| ≤ R → |p * q| ≤ P * R
  have ms {p q P R : ℝ} (x : |p| ≤ P) (y : |q| ≤ R) := mm (abs_of_pos t0).le ((abs_sub p q).trans (add_le_add x y))
  --> ms : ∀ {p q P R : ℝ}, |p| ≤ P → |q| ≤ R → |t * (p - q)| ≤ t * (P + R)
  let P := fun (f g : ℝ → ℝ) x => f (t * (x - (L - l))) * g (t * (l - x))
  have dP {f g : ℝ → ℝ} (a : Sm f) (b : Sm g) (x) : HasDerivAt (P f g) (t * (P (deriv f) g x - P f (deriv g) x)) x :=
    (((dif a _).hasDerivAt.comp x (((hasDerivAt_id' x).sub_const (L - l)).const_mul t)).mul
      ((dif b _).hasDerivAt.comp x (((hasDerivAt_id' x).const_sub l).const_mul t))).congr_deriv (by simp only [P, comp_apply]; ring)
  have sP : Sm (P f f) := by fun_prop
  have d1 : deriv (P f f) = _ := funext fun x => (dP sf sf x).deriv
  --> d1 : deriv (P f f) = fun x => t * (P (deriv f) f x - P f (deriv f) x)
  have b0 (x) : |P f f x| ≤ 1 := (mm (a0 _) (a0 _)).trans (by simp)
  have b1 (x) : |deriv (P f f) x| ≤ e := by rw [d1]; /-> ⊢ |(fun x => t * (P (deriv f) f x - P f (deriv f) x)) x| ≤ e -/ exact (ms (mm (a1 _) (a0 _)) (mm (a0 _) (a1 _))).trans (by nlinarith)
  have b2 (x) : |deriv (deriv (P f f)) x| ≤ e := by
    rw [d1, (((dP sf' sf x).fun_sub (dP sf sf' x)).const_mul t).deriv]
    --> ⊢ |t * (t * (P (deriv (deriv f)) f x - P (deriv f) (deriv f) x) - t * (P (deriv f) (deriv f) x - P f (deriv (deriv f)) x))| ≤ e
    exact (ms (ms (mm (hC _) (a0 _)) (mm (a1 _) (a1 _))) (ms (mm (a1 _) (a1 _)) (mm (a0 _) (hC _)))).trans (by nlinarith)
  have z (x) (h : P f f x ≠ 0) : l ≤ x ∧ x ≤ L - l :=
    ⟨by_contra fun n => right_ne_zero_of_mul h (h2 _ (by nlinarith)).1, by_contra fun n => left_ne_zero_of_mul h (h2 _ (by nlinarith)).1⟩
  have o (x) (h : l + 2 / t ≤ x ∧ x ≤ L - (l + 2 / t)) : P f f x = 1 := by
    have : t * (2 / t) = 2 := by field_simp
    simp only [P]; /-> ⊢ f (t * (x - (L - l))) * f (t * (l - x)) = 1 -/ rw [(h1 _ (by nlinarith)).1, (h1 _ (by nlinarith)).1, one_mul]
  generalize P f f = g at sP b0 b1 b2 z o
  --> g : ℝ → ℝ;  sP : ContDiff ℝ ∞ g;  b0 : ∀ (x : ℝ), |g x| ≤ 1;  b1 : ∀ (x : ℝ), |deriv g x| ≤ e
  --> b2 : ∀ (x : ℝ), |deriv (deriv g) x| ≤ e;  z : ∀ (x : ℝ), g x ≠ 0 → l ≤ x ∧ x ≤ L - l
  --> o : ∀ (x : ℝ), l + 2 / t ≤ x ∧ x ≤ L - (l + 2 / t) → g x = 1
  have sg' : Sm (deriv g) := (contDiff_infty_iff_deriv.1 sP).2
  have sq {x y : ℝ} (h : |x| ≤ y) : x ^ 2 ≤ y ^ 2 := sq_le_sq' (abs_le.1 h).1 (abs_le.1 h).2
  have fin {x : ℝ} (h : |x| ≤ e) (p q) : (x * g p * g q) ^ 2 ≤ e ^ 2 ∧ (g p * x * g q) ^ 2 ≤ e ^ 2 ∧ (g p * g q * x) ^ 2 ≤ e ^ 2 := by
    have := sq (mm (mm h (b0 p)) (b0 q)); /-> this : (x * g p * g q) ^ 2 ≤ (e * 1 * 1) ^ 2 -/ refine ⟨?_, ?_, ?_⟩ <;> linarith
  refine ⟨fun y => g (y 0) * g (y 1) * g (y 2), ⟨by fun_prop, fun y => by simpa only [mul_one, one_pow] using sq (mm (mm (b0 _) (b0 _)) (b0 _)), fun c y => ?_, fun c y => ?_⟩,
    fun y h c => z _ fun n => h (by fin_cases c <;> simp at n <;> simp [n]), fun y h => by simp [o _ (h _)]⟩ <;>
  simp (disch := fun_prop) only [D_mul, D_add, D_const, D_comp sP, D_comp sg', D_coord] <;> fin_cases c <;> simp [fin (b1 _), fin (b2 _)]
end

end Gas
end

noncomputable section
namespace Gas
open MeasureTheory Set Filter Topology Real Function
open scoped ContDiff RealInnerProductSpace

/-! ## Smeared Coulomb potentials, their Fourier transforms, and Bessel's inequality -/

def bo (n : ℕ) (x : ℝ) : ℝ := … (left out)
def gt (o : ℕ) (u t : ℝ) : ℝ := 2 / √π * ((-t ^ 2) ^ o * exp (-u * t ^ 2))
/-- The `o`th derivatives, with respect to `u = r²`, of `erf (r / 2√s) / r`, of the heat kernel and of `1 / r`. -/
def vf (s : ℝ) (o : ℕ) (u : ℝ) : ℝ := ∫ t in (0 : ℝ)..(2 * √s)⁻¹, gt o u t
def Kf (s : ℝ) (o : ℕ) (u : ℝ) : ℝ := (2 * √π * √s)⁻¹ ^ 3 * (-(4 * s)⁻¹) ^ o * exp (-(4 * s)⁻¹ * u)
def cf (o : ℕ) (u : ℝ) : ℝ := (∏ j ∈ Finset.range o, -((j : ℝ) + 1 / 2)) / (u ^ o * √u)
def Fam (F : ℕ → ℝ → ℝ) : Prop := ∀ o u, HasDerivAt (F o) (F (o + 1) u) u
lemma Fam.deriv {F} (h : Fam F) (o) : deriv (F o) = F (o + 1) := funext fun u => (h o u).deriv
lemma Fam.sm {F} (h : Fam F) (o) : Sm (F o) := contDiff_infty.2 fun n => by
  --> ⊢ ContDiff ℝ (↑n) (F o)
  induction n generalizing o with
  --> ⊢ ContDiff ℝ (↑0) (F o)
  | zero => exact contDiff_zero.2 (continuous_iff_continuousAt.2 fun u => (h o u).continuousAt)
  --> ih : ∀ (o : ℕ), ContDiff ℝ (↑n) (F o)  ⊢ ContDiff ℝ (↑(n + 1)) (F o)
  | succ n ih => exact contDiff_succ_iff_deriv.2 ⟨fun u => (h o u).differentiableAt, by simp, h.deriv o ▸ ih _⟩

lemma param_deriv {α : Type*} [MetricSpace α] [MeasureSpace α] [BorelSpace α] [IsFiniteMeasureOnCompacts (volume : Measure α)]
    {K : Set α} (hK : IsCompact K) {F F' : ℝ → α → ℝ} (c : ∀ t, Continuous (F t)) (c' : Continuous (uncurry F'))
    (d : ∀ t y, HasDerivAt (F · y) (F' t y) t) (t : ℝ) : HasDerivAt (fun t => ∫ y in K, F t y) (∫ y in K, F' t y) t := by
  obtain ⟨C, hC⟩ := ((isCompact_closedBall t 1).prod hK).exists_bound_of_continuousOn c'.continuousOn
  --> C : ℝ;  hC : ∀ x ∈ Metric.closedBall t 1 ×ˢ K, ‖uncurry F' x‖ ≤ C
  exact (hasDerivAt_integral_of_dominated_loc_of_deriv_le (bound := fun _ => C) (Metric.closedBall_mem_nhds t one_pos)
    (Eventually.of_forall fun t => (c t).aestronglyMeasurable) ((c t).continuousOn.integrableOn_compact hK)
    (c'.uncurry_left t).aestronglyMeasurable (ae_restrict_of_forall_mem hK.measurableSet fun y hy x hx => hC (x, y) ⟨hx, hy⟩)
    (continuousOn_const.integrableOn_compact hK) (ae_of_all _ fun y x _ => d x y)).2

lemma fam_vf (s) : Fam (vf s) := fun o u => by
  --> ⊢ HasDerivAt (vf s o) (vf s (o + 1) u) u
  unfold vf; simp only [intervalIntegral.integral_of_le (show 0 ≤ (2 * √s)⁻¹ by positivity), ← integral_Icc_eq_integral_Ioc]
  --> ⊢ HasDerivAt (fun u => ∫ (t : ℝ) in Icc 0 (2 * √s)⁻¹, gt o u t ∂volume) (∫ (t : ℝ) in Icc 0 (2 * √s)⁻¹, gt (o + 1) u t ∂volume) u
  exact param_deriv isCompact_Icc (F := gt o) (F' := gt (o + 1)) (by unfold gt; fun_prop) (by unfold gt; fun_prop) (fun u t =>
    ((((hasDerivAt_id' u).fun_neg.mul_const _).exp.const_mul _).const_mul _).congr_deriv (by unfold gt; ring)) u
lemma fam_Kf (s) : Fam (Kf s) := fun o u => (((hasDerivAt_id' u).const_mul _).exp.const_mul _).congr_deriv (by unfold Kf; /-> ⊢ (2 * √π * √s)⁻¹ ^ 3 * (-(4 * s)⁻¹) ^ o * (rexp (-(4 * s)⁻¹ * u) * (-(4 * s)⁻¹ * 1)) = (2 * √π * √s)⁻¹ ^ 3 * (-(4 * s)⁻¹) ^ (o + 1) * rexp (-(4 * s)⁻¹ * u) -/ ring)
@[fun_prop] lemma sm_vf (s o) : Sm (vf s o) := (fam_vf s).sm o
@[fun_prop] lemma sm_Kf (s o) : Sm (Kf s o) := (fam_Kf s).sm o
@[fun_prop] lemma cont_vf (s o) : Continuous (vf s o) := (sm_vf s o).continuous
@[fun_prop] lemma cont_Kf (s o) : Continuous (Kf s o) := (sm_Kf s o).continuous
lemma Kf_nn (s u) : 0 ≤ Kf s 0 u := by simp only [Kf, pow_zero]; /-> ⊢ 0 ≤ (2 * √π * √s)⁻¹ ^ 3 * 1 * rexp (-(4 * s)⁻¹ * u) -/ positivity
lemma cf_deriv (o) {u : ℝ} (hu : 0 < u) : HasDerivAt (cf o) (cf (o + 1) u) u := by
  refine ((hasDerivAt_const u _).fun_div ((hasDerivAt_pow o u).fun_mul (hasDerivAt_sqrt hu.ne')) (by positivity)).congr_deriv ?_
  --> ⊢ (0 * (u ^ o * √u) - (∏ j ∈ Finset.range o, -(↑j + 1 / 2)) * (↑o * u ^ (o - 1) * √u + u ^ o * (1 / (2 * √u)))) / (u ^ o * √u) ^ 2 = cf (o + 1) u
  rw [cf, Finset.prod_range_succ]; generalize ∏ j ∈ Finset.range o, -((j : ℝ) + 1 / 2) = P
  --> P : ℝ  ⊢ (0 * (u ^ o * √u) - P * …) / (u ^ o * √u) ^ 2 = P * -(↑o + 1 / 2) / (u ^ (o + 1) * √u)
  obtain ⟨r, r0, rfl⟩ : ∃ r, 0 < r ∧ u = r ^ 2 := ⟨√u, by positivity, (sq_sqrt hu.le).symm⟩
  --> ⊢ (0 * ((r ^ 2) ^ o * √(r ^ 2)) - P * (↑o * (r ^ 2) ^ (o - 1) * √(r ^ 2) + (r ^ 2) ^ o * (1 / (2 * √(r ^ 2))))) / ((r ^ 2) ^ o * √(r ^ 2)) ^ 2 = P * -(↑o + 1 / 2) / ((r ^ 2) ^ (o + 1) * √(r ^ 2))
  rw [sqrt_sq r0.le]; /-> ⊢ (0 * ((r ^ 2) ^ o * r) - P * (↑o * (r ^ 2) ^ (o - 1) * r + (r ^ 2) ^ o * (1 / (2 * r)))) / ((r ^ 2) ^ o * r) ^ 2 = P * -(↑o + 1 / 2) / ((r ^ 2) ^ (o + 1) * r) -/ rcases o with _ | o <;> simp <;> field_simp <;> ring
lemma vf_eq {s : ℝ} (hs : 0 < s) (o u) : vf s o u = 1 / √(π * s) * (-(1 / (4 * s))) ^ o * bo o (u / (4 * s)) := by
  obtain ⟨r, r0, rfl⟩ : ∃ r, 0 < r ∧ s = r ^ 2 := ⟨√s, by positivity, (sq_sqrt hs.le).symm⟩
  --> ⊢ vf (r ^ 2) o u = 1 / √(π * r ^ 2) * (-(1 / (4 * r ^ 2))) ^ o * bo o (u / (4 * r ^ 2))
  have := intervalIntegral.mul_integral_comp_mul_left (a := 0) (b := 1) (f := gt o u) (c := (2 * r)⁻¹)
  --> this : (2 * r)⁻¹ * ∫ (x : ℝ) in 0..1, gt o u ((2 * r)⁻¹ * x) = ∫ (x : ℝ) in (2 * r)⁻¹ * 0..(2 * r)⁻¹ * 1, gt o u x
  rw [mul_zero, mul_one] at this
  --> this : (2 * r)⁻¹ * ∫ (x : ℝ) in 0..1, gt o u ((2 * r)⁻¹ * x) = ∫ (x : ℝ) in 0..(2 * r)⁻¹, gt o u x
  rw [vf, bo, sqrt_mul pi_pos.le, sqrt_sq r0.le, ← this, ← intervalIntegral.integral_const_mul, ← intervalIntegral.integral_const_mul]
  --> ⊢ ∫ (x : ℝ) in 0..1, (2 * r)⁻¹ * gt o u ((2 * r)⁻¹ * x) = ∫ (x : ℝ) in 0..1, 1 / (√π * r) * (-(1 / (4 * r ^ 2))) ^ o * (x ^ (2 * o) * rexp (-(u / (4 * r ^ 2)) * x ^ 2))
  congr 1; ext t
  --> t : ℝ  ⊢ (2 * r)⁻¹ * gt o u ((2 * r)⁻¹ * t) = … * (t ^ (2 * o) * rexp (-(u / (4 * r ^ 2)) * t ^ 2))
  rw [gt, show -((2 * r)⁻¹ * t) ^ 2 = -(1 / (4 * r ^ 2)) * t ^ 2 by ring, mul_pow, pow_mul,
    show -u * ((2 * r)⁻¹ * t) ^ 2 = -(u / (4 * r ^ 2)) * t ^ 2 by ring]
  --> ⊢ (2 * r)⁻¹ * (2 / √π * ((-(1 / (4 * r ^ 2))) ^ o * (t ^ 2) ^ o * rexp (-(u / (4 * r ^ 2)) * t ^ 2))) = … * ((t ^ 2) ^ o * rexp (-(u / (4 * r ^ 2)) * t ^ 2))
  generalize (-(1 / (4 * r ^ 2))) ^ o = P; /-> P : ℝ  ⊢ (2 * r)⁻¹ * (2 / √π * (P * (t ^ 2) ^ o * rexp (-(u / (4 * r ^ 2)) * t ^ 2))) = 1 / (√π * r) * P * … -/ ring
lemma gt_int (o) {u : ℝ} (hu : 0 < u) : IntegrableOn (gt o u) (Ioi 0) ∧ ∫ t in Ioi 0, gt o u t = cf o u := by
  have g : (-1) ^ o * Gamma (o + 1 / 2) = √π * ∏ j ∈ Finset.range o, -((j : ℝ) + 1 / 2) := by
    induction o with
    --> ⊢ (-1) ^ 0 * Gamma (↑0 + 1 / 2) = √π * ∏ j ∈ Finset.range 0, -(↑j + 1 / 2)
    | zero => simpa using Gamma_one_half_eq
    --> ih : (-1) ^ o * Gamma (↑o + 1 / 2) = √π * ∏ j ∈ Finset.range o, -(↑j + 1 / 2)
    --> ⊢ (-1) ^ (o + 1) * Gamma (↑(o + 1) + 1 / 2) = √π * ∏ j ∈ Finset.range (o + 1), -(↑j + 1 / 2)
    | succ o ih => rw [Finset.prod_range_succ, ← mul_assoc, ← ih, Nat.cast_succ, add_right_comm, Gamma_add_one (by positivity)]; /-> ⊢ (-1) ^ (o + 1) * ((↑o + 1 / 2) * Gamma (↑o + 1 / 2)) = (-1) ^ o * Gamma (↑o + 1 / 2) * -(↑o + 1 / 2) -/ ring
  have e : ∫ t in Ioi 0, gt o u t = cf o u := by
    have := integral_rpow_mul_exp_neg_mul_rpow (p := 2) (q := (2 * o : ℕ)) two_pos (by linarith [(2 * o).cast_nonneg (α := ℝ)]) hu
    --> this : ∫ (x : ℝ) in Ioi 0, x ^ ↑(2 * o) * rexp (-u * x ^ 2) = u ^ (-(↑(2 * o) + 1) / 2) * (1 / 2) * Gamma ((↑(2 * o) + 1) / 2)
    simp only [rpow_natCast, rpow_two, pow_mul] at this
    --> this : ∫ (x : ℝ) in Ioi 0, (x ^ 2) ^ o * rexp (-u * x ^ 2) = …
    simp only [gt, neg_pow (_ ^ 2 : ℝ), mul_assoc, integral_const_mul, this]
    --> ⊢ 2 / √π * ((-1) ^ o * (u ^ (-(↑(2 * o) + 1) / 2) * (1 / 2 * Gamma ((↑(2 * o) + 1) / 2)))) = cf o u
    rw [neg_div, show (((2 * o : ℕ) : ℝ) + 1) / 2 = o + 1 / 2 by push_cast; ring, rpow_neg hu.le, rpow_add hu, ← sqrt_eq_rpow, rpow_natCast, cf]
    --> ⊢ 2 / √π * ((-1) ^ o * ((u ^ o * √u)⁻¹ * (1 / 2 * Gamma (↑o + 1 / 2)))) = (∏ j ∈ Finset.range o, -(↑j + 1 / 2)) / (u ^ o * √u)
    generalize Gamma _ = G at *; generalize ∏ j ∈ Finset.range o, -((j : ℝ) + 1 / 2) = P at *
    --> G P : ℝ;  g : (-1) ^ o * G = √π * P
    --> ⊢ 2 / √π * ((-1) ^ o * ((u ^ o * √u)⁻¹ * (1 / 2 * G))) = P / (u ^ o * √u)
    field_simp; /-> ⊢ (-1) ^ o * G = √π * P -/ exact g
  exact ⟨Integrable.of_integral_ne_zero (e ▸ div_ne_zero (Finset.prod_ne_zero_iff.2 fun j _ => neg_ne_zero.2 (by positivity)) (by positivity)), e⟩
def Sf (s : ℝ) (o : ℕ) (u : ℝ) : ℝ := cf o u - vf s o u
lemma Sf_eq (s o) {u : ℝ} (hu : 0 < u) : Sf s o u = ∫ t in Ioi (2 * √s)⁻¹, gt o u t := by
  rw [Sf, vf, ← (gt_int o hu).2, ← intervalIntegral.integral_Ioi_sub_Ioi (gt_int o hu).1 (by positivity)]; /-> ⊢ (∫ (t : ℝ) in Ioi 0, gt o u t) - (∫ (x : ℝ) in Ioi 0, gt o u x ∂volume - ∫ (x : ℝ) in Ioi (2 * √s)⁻¹, gt o u x ∂volume) = … -/ ring
lemma Sf_decay {s : ℝ} (hs : 0 < s) (o) {u v : ℝ} (hu : 0 < u) (l : u ≤ v) : |Sf s o v| ≤ exp (-(4 * s)⁻¹ * (v - u)) * |Sf s o u| := by
  have a0 : 0 ≤ (2 * √s)⁻¹ := by positivity
  rw [Sf_eq s o hu, Sf_eq s o (hu.trans_le l)]
  --> ⊢ |∫ (t : ℝ) in Ioi (2 * √s)⁻¹, gt o v t| ≤ rexp (-(4 * s)⁻¹ * (v - u)) * |∫ (t : ℝ) in Ioi (2 * √s)⁻¹, gt o u t|
  refine (norm_integral_le_of_norm_le (f := gt o v) ((((gt_int o hu).1.mono_set (Ioi_subset_Ioi a0)).const_mul ((-1) ^ o)).const_mul (exp (-(4 * s)⁻¹ * (v - u))))
    (ae_restrict_of_forall_mem measurableSet_Ioi fun t (ht : _ < t) => ?_)).trans ?_
  --> t : ℝ;  ht : (2 * √s)⁻¹ < t  ⊢ ‖gt o v t‖ ≤ rexp (-(4 * s)⁻¹ * (v - u)) * ((-1) ^ o * gt o u t)
  · have : (4 * s)⁻¹ ≤ t ^ 2 := le_trans (by rw [inv_pow, mul_pow, sq_sqrt hs.le]; norm_num) (pow_le_pow_left₀ a0 ht.le 2)
    calc _ = 2 / √π * ((t ^ 2) ^ o * exp (-v * t ^ 2)) := by simp [gt, abs_of_nonneg (sqrt_nonneg π)]
      _ ≤ 2 / √π * ((-1 * -t ^ 2) ^ o * exp (-(4 * s)⁻¹ * (v - u) + -u * t ^ 2)) := by rw [neg_one_mul, neg_neg]; gcongr; /-> ⊢ -v * t ^ 2 ≤ -(4 * s)⁻¹ * (v - u) + -u * t ^ 2 -/ nlinarith
      _ = _ := by rw [exp_add, mul_pow, gt]; /-> ⊢ 2 / √π * ((-1) ^ o * (-t ^ 2) ^ o * (rexp (-(4 * s)⁻¹ * (v - u)) * rexp (-u * t ^ 2))) = rexp (-(4 * s)⁻¹ * (v - u)) * ((-1) ^ o * (2 / √π * ((-t ^ 2) ^ o * rexp (-u * t ^ 2)))) -/ ring
  --> ⊢ ∫ (x : ℝ) in Ioi (2 * √s)⁻¹, rexp (-(4 * s)⁻¹ * (v - u)) * ((-1) ^ o * gt o u x) ≤ …
  · rw [integral_const_mul, integral_const_mul]; gcongr; /-> ⊢ (-1) ^ o * ∫ (a : ℝ) in Ioi (2 * √s)⁻¹, gt o u a ≤ |∫ (t : ℝ) in Ioi (2 * √s)⁻¹, gt o u t| -/ exact (le_abs_self _).trans (by simp)

lemma gauss_int {b : ℝ} (hb : 0 < b) (z : Space) : HI (fun k : Space => exp (-b * sq2 k) * cos ⟪k, z⟫) ((√π / √b) ^ 3 * exp (-(4 * b)⁻¹ * sq2 z)) := by
  have I := GaussianFourier.integrable_cexp_neg_mul_sq_norm_add (b := b) (by simpa) Complex.I z
  --> I : Integrable (fun v => Complex.exp (-↑b * ↑‖v‖ ^ 2 + Complex.I * ↑⟪z, v⟫)) volume
  refine HI.congr ⟨I.re, integral_re I⟩ (fun k => by simp [Complex.exp_re, sq2, ← Complex.ofReal_pow, real_inner_comm]) ?_
  --> ⊢ RCLike.re (∫ (x : Space), Complex.exp (-↑b * ↑‖x‖ ^ 2 + Complex.I * ↑⟪z, x⟫)) = (√π / √b) ^ 3 * rexp (-(4 * b)⁻¹ * sq2 z)
  have : (√π / √b) ^ 3 = (π / b) ^ (3 / 2 : ℝ) := by
    rw [← sqrt_div pi_pos.le, sqrt_eq_rpow, ← rpow_natCast, ← rpow_mul (by positivity)]; /-> ⊢ (π / b) ^ (1 / 2 * ↑3) = (π / b) ^ (3 / 2) -/ norm_num
  rw [GaussianFourier.integral_cexp_neg_mul_sq_norm_add (by simpa), this]
  --> ⊢ RCLike.re ((↑π / ↑b) ^ (↑(Module.finrank ℝ Space) / 2) * Complex.exp (Complex.I ^ 2 * ↑‖z‖ ^ 2 / (4 * ↑b))) = (π / b) ^ (3 / 2) * rexp (-(4 * b)⁻¹ * sq2 z)
  refine Eq.trans (congrArg Complex.re ?_) (Complex.ofReal_re _)
  --> ⊢ … * … = ↑((π / b) ^ (3 / 2) * rexp (-(4 * b)⁻¹ * sq2 z))
  rw [Complex.ofReal_mul, Complex.ofReal_cpow (by positivity)]; simp only [sq2, finrank_euclideanSpace_fin, Complex.I_sq]; push_cast; congr 2; /-> ⊢ -1 * ↑‖z‖ ^ 2 / (4 * ↑b) = -(4 * ↑b)⁻¹ * ↑‖z‖ ^ 2 -/ ring
lemma gauss_int0 {b : ℝ} (hb : 0 < b) : HI (fun k : Space => exp (-b * sq2 k)) ((√π / √b) ^ 3) := by simpa using gauss_int hb 0

abbrev vR (s : ℝ) (z : Space) : ℝ := vf s 0 (sq2 z)
abbrev KR (s : ℝ) (z : Space) : ℝ := Kf s 0 (sq2 z)
lemma KR_int {s : ℝ} (hs : 0 < s) : HI (KR s) 1 :=
  ((gauss_int0 (b := (4 * s)⁻¹) (by positivity)).mul ((2 * √π * √s)⁻¹ ^ 3)).congr (fun z => by simp [KR, Kf]) (by
    --> ⊢ (2 * √π * √s)⁻¹ ^ 3 * (√π / √(4 * s)⁻¹) ^ 3 = 1
    rw [sqrt_inv, sqrt_mul (by norm_num), show (4 : ℝ) = 2 ^ 2 by norm_num, sqrt_sq (by norm_num)]; /-> ⊢ (2 * √π * √s)⁻¹ ^ 3 * (√π / (2 * √s)⁻¹) ^ 3 = 1 -/ field_simp)
lemma cf_zero (z : Space) : cf 0 (sq2 z) = 1 / ‖z‖ := by simp [cf, sq2]
lemma SR_int {s : ℝ} (hs : 0 < s) : HI (fun z => 1 / ‖z‖ - vR s z) (4 * π * s) := by
  have a0 : 0 < (2 * √s)⁻¹ := by positivity
  have g (t) (ht : t ∈ Ioi (2 * √s)⁻¹) : HI (fun z : Space => gt 0 (sq2 z) t) (2 * π * t ^ (-3 : ℝ)) := by
    have t0 := a0.trans ht
    --> t0 : 0 < t
    refine ((gauss_int0 (pow_pos t0 2)).mul (2 / √π)).congr (fun z => by simp [gt, mul_comm]) ?_
    --> ⊢ 2 / √π * (√π / √(t ^ 2)) ^ 3 = 2 * π * t ^ (-3)
    rw [sqrt_sq t0.le, rpow_neg t0.le, rpow_ofNat]; field_simp; /-> ⊢ √π ^ 2 = π -/ exact sq_sqrt pi_pos.le
  have I : Integrable (uncurry fun t (z : Space) => gt 0 (sq2 z) t) ((volume.restrict (Ioi (2 * √s)⁻¹)).prod volume) :=
    (integrable_prod_iff (Continuous.aestronglyMeasurable (by unfold gt; fun_prop))).2 ⟨ae_restrict_of_forall_mem measurableSet_Ioi fun t ht => (g t ht).1,
      IntegrableOn.congr_fun ((integrableOn_Ioi_rpow_of_lt (a := -3) (by norm_num) a0).const_mul (2 * π))
        (fun t ht => (g t ht).2.symm.trans (by simp [gt, abs_of_nonneg (sqrt_nonneg π)])) measurableSet_Ioi⟩
  have e : (fun z : Space => ∫ t in Ioi (2 * √s)⁻¹, gt 0 (sq2 z) t) =ᵐ[volume] fun z => 1 / ‖z‖ - vR s z :=
    (Measure.ae_ne volume 0).mono fun z hz => by beta_reduce; /-> z : Space;  hz : z ≠ 0  ⊢ ∫ (t : ℝ) in Ioi (2 * √s)⁻¹, gt 0 (sq2 z) t = 1 / ‖z‖ - vR s z -/ rw [← Sf_eq _ _ (by unfold sq2; positivity), Sf, cf_zero]
  refine ⟨I.integral_prod_right.congr e, ?_⟩
  --> ⊢ ∫ (x : Space), 1 / ‖x‖ - vR s x = 4 * π * s
  rw [← integral_congr_ae e, ← integral_integral_swap I, setIntegral_congr_fun measurableSet_Ioi fun t ht => (g t ht).2, integral_const_mul,
    integral_Ioi_rpow_of_lt (by norm_num) a0, show (-3 + 1 : ℝ) = -2 by norm_num, rpow_neg a0.le, rpow_two]
  --> ⊢ 2 * π * (-((2 * √s)⁻¹ ^ 2)⁻¹ / -2) = 4 * π * s
  field_simp; rw [sq_sqrt hs.le]; /-> ⊢ 2 ^ 2 * s = 4 * s -/ ring

/-- `f` is a superposition of plane waves with weight `w` and phase `φ`. -/
structure Rep (f w : Space → ℝ) (φ : ℝ) : Prop where
  int : Integrable w
  eq : ∀ z, HI (fun k => w k * cos (⟪k, z⟫ + φ)) (f z)
def ks (s : ℝ) (k : Space) : ℝ := (2 * π)⁻¹ ^ 3 * exp (-s * sq2 k)
def ws (s : ℝ) (k : Space) : ℝ := 4 * π / sq2 k * ks s k
lemma ks_pos (s k) : 0 < ks s k := by unfold ks; /-> ⊢ 0 < (2 * π)⁻¹ ^ 3 * rexp (-s * sq2 k) -/ positivity
lemma ws_nn (s k) : 0 ≤ ws s k := by have := ks_pos s k; unfold ws sq2; /-> this : 0 < ks s k  ⊢ 0 ≤ 4 * π / ‖k‖ ^ 2 * ks s k -/ positivity
lemma rep_K {s : ℝ} (hs : 0 < s) : Rep (KR s) (ks s) 0 :=
  ⟨((gauss_int0 hs).mul _).1, fun z => ((gauss_int hs z).mul ((2 * π)⁻¹ ^ 3)).congr (fun k => by simp only [ks, add_zero, mul_assoc]) (by
    --> ⊢ (2 * π)⁻¹ ^ 3 * ((√π / √s) ^ 3 * rexp (-(4 * s)⁻¹ * sq2 z)) = KR s z
    nth_rw 1 [← sq_sqrt pi_pos.le]; simp only [KR, Kf, pow_zero]; /-> ⊢ (2 * √π ^ 2)⁻¹ ^ 3 * … = (2 * √π * √s)⁻¹ ^ 3 * 1 * rexp (-(4 * s)⁻¹ * sq2 z) -/ field_simp)⟩
lemma int_cos {w : Space → ℝ} (h : Integrable w) (z : Space) (φ) : Integrable fun k => w k * cos (⟪k, z⟫ + φ) :=
  h.mul_bdd (Continuous.aestronglyMeasurable (by fun_prop)) (ae_of_all _ fun _ => abs_cos_le_one _)
lemma rep_v {s : ℝ} (hs : 0 < s) : Rep (vR s) (ws s) 0 := by
  have c (u) : Continuous (gt 0 u) := by unfold gt; /-> ⊢ Continuous fun t => 2 / √π * ((-t ^ 2) ^ 0 * rexp (-u * t ^ 2)) -/ fun_prop
  have d (u) (σ) (h : σ ∈ Ici s) : HasDerivAt (fun σ => - vf σ 0 u) (4 * π * Kf σ 0 u) σ := by
    have p := hs.trans_le h
    --> p : 0 < σ
    refine (((c u).integral_hasStrictDerivAt 0 _).hasDerivAt.comp σ (((hasDerivAt_sqrt p.ne').const_mul 2).fun_inv (by positivity))).neg.congr_deriv ?_
    --> ⊢ -(gt 0 u (2 * √σ)⁻¹ * (-(2 * (1 / (2 * √σ))) / (2 * √σ) ^ 2)) = 4 * π * Kf σ 0 u
    rw [gt, Kf, show -u * (2 * √σ)⁻¹ ^ 2 = -(4 * σ)⁻¹ * u by rw [inv_pow, mul_pow, sq_sqrt p.le]; /-> ⊢ -u * (2 ^ 2 * σ)⁻¹ = -(4 * σ)⁻¹ * u -/ ring]
    --> ⊢ -(2 / √π * ((-(2 * √σ)⁻¹ ^ 2) ^ 0 * rexp (-(4 * σ)⁻¹ * u)) * …) = 4 * π * ((2 * √π * √σ)⁻¹ ^ 3 * (-(4 * σ)⁻¹) ^ 0 * rexp (-(4 * σ)⁻¹ * u))
    field_simp; rw [sq_sqrt pi_pos.le]; /-> ⊢ 2 ^ 2 * π = 4 * π -/ ring
  have l (u) : Tendsto (fun σ => - vf σ 0 u) atTop (𝓝 0) := by
    simpa [vf] using (((c u).integral_hasStrictDerivAt 0 0).hasDerivAt.continuousAt.tendsto.comp (tendsto_sqrt_atTop.const_mul_atTop two_pos).inv_tendsto_atTop).neg
  have n (u) (σ) (_ : σ ∈ Ioi s) : 0 ≤ 4 * π * Kf σ 0 u := by have := Kf_nn σ u; /-> this : 0 ≤ Kf σ 0 u -/ positivity
  have g (z σ) (h : σ ∈ Ioi s) := ((rep_K (hs.trans h)).2 z).mul (4 * π)
  --> g : ∀ (z : Space), ∀ σ ∈ Ioi s, HI (fun x => 4 * π * (ks σ x * cos (⟪x, z⟫ + 0))) (4 * π * KR σ z)
  have I : Integrable (uncurry fun σ k => 4 * π * ks σ k) ((volume.restrict (Ioi s)).prod volume) :=
    (integrable_prod_iff (Continuous.aestronglyMeasurable (by unfold ks; fun_prop))).2 ⟨ae_restrict_of_forall_mem measurableSet_Ioi fun t ht => by simpa using (g 0 t ht).1,
      (integrableOn_Ioi_deriv_of_nonneg' (d (sq2 0)) (n _) (l _)).congr_fun
        (fun t ht => (g 0 t ht).2.symm.trans (by simp [abs_of_pos pi_pos, abs_of_pos (ks_pos _ _)])) measurableSet_Ioi⟩
  have e (z : Space) : HI (fun k => ws s k * cos (⟪k, z⟫ + 0)) (vR s z) := by
    have J : Integrable (uncurry fun σ k => 4 * π * ks σ k * cos (⟪k, z⟫ + 0)) ((volume.restrict (Ioi s)).prod volume) :=
      by simpa only [uncurry_def] using I.mul_bdd (g := fun p => cos (⟪p.2, z⟫ + 0)) (Continuous.aestronglyMeasurable (by fun_prop)) (ae_of_all _ fun _ => abs_cos_le_one _)
    have e : (fun k => ∫ σ in Ioi s, 4 * π * ks σ k * cos (⟪k, z⟫ + 0)) =ᵐ[volume] fun k => ws s k * cos (⟪k, z⟫ + 0) :=
      (Measure.ae_ne volume 0).mono fun k hk => by
        --> k : Space;  hk : k ≠ 0
        --> ⊢ (fun k => ∫ (σ : ℝ) in Ioi s, 4 * π * ks σ k * cos (⟪k, z⟫ + 0)) k = (fun k => ws s k * cos (⟪k, z⟫ + 0)) k
        simp only [ws, ks, integral_mul_const, integral_const_mul, show ∀ σ, -σ * sq2 k = -sq2 k * σ from fun _ => by ring]
        --> ⊢ 4 * π * ((2 * π)⁻¹ ^ 3 * ∫ (a : ℝ) in Ioi s, rexp (-sq2 k * a)) * cos (⟪k, z⟫ + 0) = 4 * π / sq2 k * ((2 * π)⁻¹ ^ 3 * rexp (-sq2 k * s)) * cos (⟪k, z⟫ + 0)
        rw [integral_exp_mul_Ioi (neg_neg_of_pos (by unfold sq2; positivity))]; /-> ⊢ 4 * π * ((2 * π)⁻¹ ^ 3 * (-rexp (-sq2 k * s) / -sq2 k)) * cos (⟪k, z⟫ + 0) = … -/ ring
    refine ⟨J.integral_prod_right.congr e, ?_⟩
    --> ⊢ ∫ (x : Space), ws s x * cos (⟪x, z⟫ + 0) = vR s z
    rw [← integral_congr_ae e, ← integral_integral_swap J]; simp only [mul_assoc (4 * π)]
    --> ⊢ ∫ (x : ℝ) in Ioi s, ∫ (y : Space), 4 * π * (ks x y * cos (⟪y, z⟫ + 0)) = vR s z
    rw [setIntegral_congr_fun measurableSet_Ioi fun t ht => (g z t ht).2, integral_Ioi_of_hasDerivAt_of_nonneg' (d _) (n _) (l _)]; /-> ⊢ 0 - -vf s 0 (sq2 z) = vR s z -/ simp
  exact ⟨by simpa using (e 0).1, e⟩

namespace Rep
variable {f g w v : Space → ℝ} {φ : ℝ}
lemma mul (h : Rep f w φ) (c : ℝ) : Rep (fun z => c * f z) (fun k => c * w k) φ :=
  ⟨h.1.const_mul c, fun z => ((h.2 z).mul c).congr (fun _ => by ring) rfl⟩
lemma sub (h : Rep f w φ) (h' : Rep g v φ) : Rep (fun z => f z - g z) (fun k => w k - v k) φ :=
  ⟨h.1.sub h'.1, fun z => ((h.2 z).sub (h'.2 z)).congr (fun _ => by ring) rfl⟩
lemma add (h : Rep f w φ) (h' : Rep g v φ) : Rep (fun z => f z + g z) (fun k => w k + v k) φ :=
  ⟨h.1.add h'.1, fun z => ((h.2 z).add (h'.2 z)).congr (fun _ => by ring) rfl⟩
lemma sum {ι : Type*} [Fintype ι] {f w : ι → Space → ℝ} (h : ∀ i, Rep (f i) (w i) φ) : Rep (fun z => ∑ i, f i z) (fun k => ∑ i, w i k) φ :=
  ⟨integrable_finset_sum _ fun i _ => (h i).1, fun z => (HI.sum fun i => (h i).2 z).congr (fun _ => (Finset.sum_mul ..).symm) rfl⟩
lemma even (h : Rep f w 0) (x y : Space) : f (x - y) = f (y - x) :=
  (h.2 _).uniq (h.2 _) fun k => by rw [← neg_sub y x, inner_neg_right, add_zero, add_zero, cos_neg]
lemma d (h : Rep f w φ) (hf : Sm f) (c) (I : Integrable fun k : Space => k c * w k) : Rep (D (ev c) f) (fun k => k c * w k) (φ + π / 2) := by
  refine ⟨I, fun z => ⟨int_cos I _ _, (D_eq hf ?_).symm⟩⟩
  --> z : Space
  --> ⊢ HasDerivAt (fun t => f (z + t • ev c)) (∫ (x : Space), x.ofLp c * w x * cos (⟪x, z⟫ + (φ + π / 2))) 0
  have e (k : Space) (t : ℝ) : ⟪k, z + t • ev c⟫ = ⟪k, z⟫ + k c * t := by rw [inner_add_right, inn _ (t • _)]; /-> ⊢ ⟪k, z⟫ + ∑ k_1, k.ofLp k_1 * (t • ev c).ofLp k_1 = ⟪k, z⟫ + k.ofLp c * t -/ simp
  have := (hasDerivAt_integral_of_dominated_loc_of_deriv_le (x₀ := (0 : ℝ)) (F := fun t k => w k * cos (⟪k, z + t • ev c⟫ + φ))
    (F' := fun t k => k c * w k * cos (⟪k, z + t • ev c⟫ + (φ + π / 2))) univ_mem (Eventually.of_forall fun t => (int_cos h.1 _ _).1) (int_cos h.1 _ _)
    (int_cos I _ _).1 (ae_of_all _ fun k t _ => by rw [norm_mul]; exact mul_le_of_le_one_right (norm_nonneg _) (abs_cos_le_one _)) I.norm
    (ae_of_all _ fun k t _ => by
      --> k : Space;  t : ℝ;  x✝ : t ∈ univ
      --> ⊢ HasDerivAt (fun x => w k * cos (⟪k, z + x • ev c⟫ + φ)) (k.ofLp c * w k * cos (⟪k, z + t • ev c⟫ + (φ + π / 2))) t
      simp only [e, ← add_assoc, cos_add_pi_div_two]
      --> ⊢ HasDerivAt (fun x => w k * cos (⟪k, z⟫ + k.ofLp c * x + φ)) (k.ofLp c * w k * -sin (⟪k, z⟫ + k.ofLp c * t + φ)) t
      exact (((((hasDerivAt_id' t).const_mul _).const_add _).add_const _).cos.const_mul _).congr_deriv (by ring))).2
  --> this : HasDerivAt (fun n => ∫ (a : Space), w a * cos (⟪a, z + n • ev c⟫ + φ)) (∫ (a : Space), a.ofLp c * w a * cos (⟪a, z + 0 • ev c⟫ + (φ + π / 2))) 0
  simpa only [fun z => (h.2 z).2, zero_smul, add_zero] using this
end Rep

lemma ws_moment {s : ℝ} (hs : 0 < s) {p : Space → ℝ} (c : Continuous p) (h : ∀ k, |p k| ≤ 1 + sq2 k) : Integrable fun k => p k * ws s k := by
  refine ((rep_v hs).1.add ((rep_K hs).1.const_mul (4 * π))).mono' (c.aestronglyMeasurable.mul (rep_v hs).1.1) (ae_of_all _ fun k => ?_)
  --> k : Space  ⊢ ‖p k * ws s k‖ ≤ (ws s + fun x => 4 * π * ks s x) k
  rw [norm_mul, norm_of_nonneg (ws_nn s k)]; refine (mul_le_mul_of_nonneg_right (h k) (ws_nn s k)).trans ?_
  --> ⊢ (1 + sq2 k) * ws s k ≤ (ws s + fun x => 4 * π * ks s x) k
  have := ks_pos s k
  --> this : 0 < ks s k
  simp only [Pi.add_apply, ws]; /-> ⊢ (1 + sq2 k) * (4 * π / sq2 k * ks s k) ≤ 4 * π / sq2 k * ks s k + 4 * π * ks s k -/ linear_combination (4 * π * ks s k) * div_self_le_one (sq2 k)
lemma rep_v1 {s : ℝ} (hs : 0 < s) (c) : Rep (D (ev c) (vR s)) (fun k => k c * ws s k) (0 + π / 2) :=
  (rep_v hs).d (by fun_prop) c (ws_moment hs (by fun_prop) fun k => by unfold sq2; /-> ⊢ |k.ofLp c| ≤ 1 + ‖k‖ ^ 2 -/ nlinarith [coord_le k c, sq_nonneg (‖k‖ - 1), norm_nonneg k])
lemma rep_v2 {s : ℝ} (hs : 0 < s) (b c) : Rep (D (ev c) (D (ev b) (vR s))) (fun k => k c * (k b * ws s k)) (0 + π / 2 + π / 2) :=
  (rep_v1 hs b).d (by fun_prop) c (by
    --> ⊢ Integrable (fun k => k.ofLp c * (k.ofLp b * ws s k)) volume
    simp only [← mul_assoc]; refine ws_moment hs (by fun_prop) fun k => ?_
    --> k : Space  ⊢ |k.ofLp c * k.ofLp b| ≤ 1 + sq2 k
    rw [abs_mul, sq2]; grw [coord_le, coord_le]; /-> ⊢ ‖k‖ * ‖k‖ ≤ 1 + ‖k‖ ^ 2 -/ linarith)

section
variable {ι : Type*} [Fintype ι] (r L : ℝ) (x : ι → Space)
/-- The integral against the point charges less a background of density `r`. -/
def Nu (g : Space → ℝ) : ℝ := (∑ j, g (x j)) - r * ∫ y in cube L, g y
def Fl (f : Space → ℝ) (z : Space) : ℝ := Nu r L x fun y => f (z - y)
def En (f : Space → ℝ) : ℝ := Nu r L x (Fl r L x f)
def Cs (k : Space) : ℝ := Nu r L x fun y => cos ⟪k, y⟫
def Sn (k : Space) : ℝ := Nu r L x fun y => sin ⟪k, y⟫
def Sk (k : Space) : ℝ := Cs r L x k ^ 2 + Sn r L x k ^ 2
lemma Sk_nn (k) : 0 ≤ Sk r L x k := by unfold Sk; /-> ⊢ 0 ≤ Cs r L x k ^ 2 + Sn r L x k ^ 2 -/ positivity
lemma on_cube {g : Space → ℝ} (h : Continuous g) : IntegrableOn g (cube L) := h.continuousOn.integrableOn_compact (core_compact _ _)
lemma Nu_wave (k : Space) (a b : ℝ) : Nu r L x (fun y => a * cos ⟪k, y⟫ + b * sin ⟪k, y⟫) = a * Cs r L x k + b * Sn r L x k := by
  rw [Nu, integral_add (on_cube L (by fun_prop)) (on_cube L (by fun_prop))]
  --> ⊢ ∑ j, (a * cos ⟪k, x j⟫ + b * sin ⟪k, x j⟫) - r * ((∫ (a_1 : Space) in cube L, a * cos ⟪k, a_1⟫) + ∫ (a : Space) in cube L, b * sin ⟪k, a⟫) = a * Cs r L x k + b * Sn r L x k
  simp only [Cs, Sn, Nu, integral_const_mul, Finset.sum_add_distrib, ← Finset.mul_sum]; /-> ⊢ a * ∑ i, cos ⟪k, x i⟫ + b * ∑ i, sin ⟪k, x i⟫ - r * ((a * ∫ (a : Space) in cube L, cos ⟪k, a⟫) + b * ∫ (a : Space) in cube L, sin ⟪k, a⟫) = a * (∑ x_1, cos ⟪k, x x_1⟫ - r * ∫ (y : Space) in cube L, cos ⟪k, y⟫) + b * (∑ x_1, sin ⟪k, x x_1⟫ - r * ∫ (y : Space) in cube L, sin ⟪k, y⟫) -/ ring
lemma Nu_int {a b g : Space → ℝ} (ha : Integrable a) (hb : Integrable b) (h : ∀ y, HI (fun k => a k * cos ⟪k, y⟫ + b k * sin ⟪k, y⟫) (g y)) :
    HI (fun k => a k * Cs r L x k + b k * Sn r L x k) (Nu r L x g) := by
  have I : Integrable (uncurry fun y k : Space => a k * cos ⟪k, y⟫ + b k * sin ⟪k, y⟫) ((volume.restrict (cube L)).prod volume) :=
    ((ha.comp_snd _).mul_bdd (g := fun p : Space × Space => cos ⟪p.2, p.1⟫) (Continuous.aestronglyMeasurable (by fun_prop)) (ae_of_all _ fun _ => abs_cos_le_one _)).add
    ((hb.comp_snd _).mul_bdd (g := fun p : Space × Space => sin ⟪p.2, p.1⟫) (Continuous.aestronglyMeasurable (by fun_prop)) (ae_of_all _ fun _ => abs_sin_le_one _))
  refine ((HI.sum fun j => h (x j)).sub ((hi I.integral_prod_right).mul r)).congr (fun k => Nu_wave r L x k _ _) ?_
  --> ⊢ ∑ i, g (x i) - r * ∫ (x : Space), ∫ (x_1 : Space) in cube L, uncurry (fun y k => a k * cos ⟪k, y⟫ + b k * sin ⟪k, y⟫) (x_1, x) = Nu r L x g
  simp only [uncurry, ← integral_integral_swap I, fun y => (h y).2, Nu]
lemma int_CS {w : Space → ℝ} (h : Integrable w) : Integrable (fun k => w k * Cs r L x k) ∧ Integrable fun k => w k * Sn r L x k := by
  have (a b : ℝ) := (Nu_int r L x (h.const_mul a) (h.const_mul b) fun y => hi (by
    --> a b : ℝ;  y : Space  ⊢ Integrable (fun k => a * w k * cos ⟪k, y⟫ + b * w k * sin ⟪k, y⟫) volume
    simpa [← sub_eq_add_neg, cos_sub_pi_div_two] using (int_cos (h.const_mul a) y 0).fun_add (int_cos (h.const_mul b) y (-(π / 2))))).1
  --> this : ∀ (a b : ℝ), Integrable (fun k => a * w k * Cs r L x k + b * w k * Sn r L x k) volume
  exact ⟨by simpa using this 1 0, by simpa using this 0 1⟩
lemma Rep.fl {f w φ} (h : Rep f w φ) (z : Space) :
    HI (fun k => w k * cos (⟪k, z⟫ + φ) * Cs r L x k + w k * sin (⟪k, z⟫ + φ) * Sn r L x k) (Fl r L x f z) :=
  Nu_int r L x (int_cos h.1 _ _) (by simpa [add_sub, cos_sub_pi_div_two] using int_cos h.1 z (φ - π / 2)) fun y =>
    (h.2 (z - y)).congr (fun k => by rw [inner_sub_right, sub_add_eq_add_sub, cos_sub]; ring) rfl
lemma Rep.en {f w} (h : Rep f w 0) : HI (fun k => w k * Sk r L x k) (En r L x f) :=
  (Nu_int r L x (int_CS r L x h.1).1 (int_CS r L x h.1).2 fun z => (h.fl r L x z).congr (fun k => by rw [add_zero]; ring) rfl).congr
    (fun k => by unfold Sk; ring) rfl
lemma Rep.gram {g w} (h : Rep g w 0) (Z : ι → ℝ) (φ : ℝ) :
    HI (fun k => w k * ((∑ i, Z i * cos (⟪k, x i⟫ + φ)) ^ 2 + (∑ i, Z i * sin (⟪k, x i⟫ + φ)) ^ 2)) (∑ i, ∑ j, Z i * Z j * g (x i - x j)) := by
  refine (HI.sum fun i => HI.sum fun j => (h.2 (x i - x j)).mul (Z i * Z j)).congr (fun k => ?_) rfl
  --> k : Space  ⊢ ∑ i, ∑ i_1, Z i * Z i_1 * (w k * cos (⟪k, x i - x i_1⟫ + 0)) = …
  simp only [sq, Finset.sum_mul_sum]; simp only [← Finset.sum_add_distrib, Finset.mul_sum]
  --> ⊢ … = ∑ x_1, ∑ i, w k * (Z x_1 * cos (⟪k, x x_1⟫ + φ) * (Z i * cos (⟪k, x i⟫ + φ)) + Z x_1 * sin (⟪k, x x_1⟫ + φ) * (Z i * sin (⟪k, x i⟫ + φ)))
  refine Finset.sum_congr rfl fun i _ => Finset.sum_congr rfl fun j _ => ?_
  --> i : ι;  x✝¹ : i ∈ Finset.univ;  j : ι;  x✝ : j ∈ Finset.univ
  --> ⊢ Z i * Z j * (w k * cos (⟪k, x i - x j⟫ + 0)) = w k * (Z i * cos (⟪k, x i⟫ + φ) * (Z j * cos (⟪k, x j⟫ + φ)) + Z i * sin (⟪k, x i⟫ + φ) * (Z j * sin (⟪k, x j⟫ + φ)))
  rw [inner_sub_right, add_zero, ← add_sub_add_right_eq_sub _ _ φ, cos_sub]; /-> ⊢ Z i * Z j * (w k * (cos (⟪k, x i⟫ + φ) * cos (⟪k, x j⟫ + φ) + sin (⟪k, x i⟫ + φ) * sin (⟪k, x j⟫ + φ))) = … -/ ring

/-- Bessel's inequality, with Schur's test for the overlaps. -/
lemma bessel {κ : Type*} [Fintype κ] {f w : κ → Space → ℝ} {H v : Space → ℝ} {φ s : ℝ} (hs : 0 < s) (h : ∀ a, Rep (f a) (w a) φ) (hH : Rep H v 0)
    (le : ∀ k, k ≠ 0 → ∑ a, w a k ^ 2 = v k * ks s k) {n : ι → ℝ} (hn : ∀ i, ∑ j, KR s (x i - x j) ≤ n i) :
    ∑ i, (∑ a, Fl r L x (f a) (x i) ^ 2) / n i ≤ En r L x H := by
  obtain ⟨Z, hZ⟩ : ∃ Z : κ → ι → ℝ, ∀ a i, Z a i = Fl r L x (f a) (x i) / n i := ⟨_, fun _ _ => rfl⟩
  refine le_trans ?_ ((HI.sum fun a => ((HI.sum fun i => ((h a).fl r L x (x i)).mul (Z a i)).mul 2).sub ((rep_K hs).gram x (Z a) φ)).le_ae (hH.en r L x)
    ((Measure.ae_ne volume 0).mono fun k hk => ?_))
  --> ⊢ … ≤ ∑ i, (2 * ∑ i_1, Z i i_1 * Fl r L x (f i) (x i_1) - ∑ i_1, ∑ j, Z i i_1 * Z i j * KR s (x i_1 - x j))
  · simp only [Finset.sum_div]; rw [Finset.sum_comm]; refine Finset.sum_le_sum fun a _ => ?_
    --> a : κ;  x✝ : a ∈ Finset.univ
    --> ⊢ ∑ x_1, Fl r L x (f a) (x x_1) ^ 2 / n x_1 ≤ 2 * ∑ i, Z a i * Fl r L x (f a) (x i) - ∑ i, ∑ j, Z a i * Z a j * KR s (x i - x j)
    have e1 : ∑ i, ∑ j, Z a j ^ 2 * KR s (x i - x j) = ∑ i, ∑ j, Z a i ^ 2 * KR s (x i - x j) := by
      rw [Finset.sum_comm]; /-> ⊢ ∑ y, ∑ x_1, Z a y ^ 2 * KR s (x x_1 - x y) = ∑ i, ∑ j, Z a i ^ 2 * KR s (x i - x j) -/ exact Finset.sum_congr rfl fun i _ => Finset.sum_congr rfl fun j _ => by rw [(rep_K hs).even]
    have e2 : 2 * ∑ i, ∑ j, Z a i * Z a j * KR s (x i - x j) ≤ ∑ i, ∑ j, Z a j ^ 2 * KR s (x i - x j) + ∑ i, ∑ j, Z a i ^ 2 * KR s (x i - x j) := by
      simp only [Finset.mul_sum, ← Finset.sum_add_distrib]; gcongr with i _ j _
      --> i : ι;  a✝¹ : i ∈ Finset.univ;  j : ι;  a✝ : j ∈ Finset.univ
      --> ⊢ 2 * (Z a i * Z a j * KR s (x i - x j)) ≤ Z a j ^ 2 * KR s (x i - x j) + Z a i ^ 2 * KR s (x i - x j)
      linear_combination mul_nonneg (sq_nonneg (Z a i - Z a j)) (Kf_nn s (sq2 (x i - x j)))
    have e3 : ∑ i, Fl r L x (f a) (x i) ^ 2 / n i + ∑ i, ∑ j, Z a i ^ 2 * KR s (x i - x j) ≤ 2 * ∑ i, Z a i * Fl r L x (f a) (x i) := by
      rw [Finset.mul_sum, ← Finset.sum_add_distrib]; refine Finset.sum_le_sum fun i _ => ?_
      --> i : ι;  x✝ : i ∈ Finset.univ
      --> ⊢ Fl r L x (f a) (x i) ^ 2 / n i + ∑ j, Z a i ^ 2 * KR s (x i - x j) ≤ 2 * (Z a i * Fl r L x (f a) (x i))
      rw [← Finset.mul_sum]; grw [hn i]; rw [hZ]; apply le_of_eq
      --> ⊢ Fl r L x (f a) (x i) ^ 2 / n i + (Fl r L x (f a) (x i) / n i) ^ 2 * n i = 2 * (Fl r L x (f a) (x i) / n i * Fl r L x (f a) (x i))
      by_cases z : n i = 0
      --> z : n i = 0
      · simp [z]
      --> z : ¬n i = 0
      · field_simp; /-> ⊢ Fl r L x (f a) (x i) ^ 2 * (1 + 1) = Fl r L x (f a) (x i) ^ 2 * 2 -/ ring
    linarith
  --> k : Space;  hk : k ≠ 0
  --> ⊢ ∑ i, (2 * ∑ i_1, Z i i_1 * (w i k * cos (⟪k, x i_1⟫ + φ) * Cs r L x k + w i k * sin (⟪k, x i_1⟫ + φ) * Sn r L x k) - ks s k * ((∑ i_1, Z i i_1 * cos (⟪k, x i_1⟫ + φ)) ^ 2 + (∑ i_1, Z i i_1 * sin (⟪k, x i_1⟫ + φ)) ^ 2)) ≤ v k * Sk r L x k
  · have p := ks_pos s k
    --> p : 0 < ks s k
    rw [← (div_eq_iff p.ne').2 (le k hk), Finset.sum_div, Finset.sum_mul]; refine Finset.sum_le_sum fun a _ => ?_
    --> a : κ;  x✝ : a ∈ Finset.univ
    --> ⊢ 2 * ∑ i, Z a i * (w a k * cos (⟪k, x i⟫ + φ) * Cs r L x k + w a k * sin (⟪k, x i⟫ + φ) * Sn r L x k) - ks s k * ((∑ i, Z a i * cos (⟪k, x i⟫ + φ)) ^ 2 + (∑ i, Z a i * sin (⟪k, x i⟫ + φ)) ^ 2) ≤ w a k ^ 2 / ks s k * Sk r L x k
    simp only [show ∀ z c s C S : ℝ, z * (w a k * c * C + w a k * s * S) = w a k * C * (z * c) + w a k * S * (z * s) from by intros; /-> ⊢ z✝ * (w a k * c✝ * C✝ + w a k * s✝ * S✝) = w a k * C✝ * (z✝ * c✝) + w a k * S✝ * (z✝ * s✝) -/ ring,
      Finset.sum_add_distrib, ← Finset.mul_sum, Sk]
    --> ⊢ (w a k * ∑ i, Z a i * cos (⟪k, x i⟫ + φ)) * (2 * Cs r L x k) + (w a k * ∑ i, Z a i * sin (⟪k, x i⟫ + φ)) * (2 * Sn r L x k) - … ≤ w a k ^ 2 / ks s k * (Cs r L x k ^ 2 + Sn r L x k ^ 2)
    generalize ∑ i, Z a i * cos (⟪k, x i⟫ + φ) = A; generalize ∑ i, Z a i * sin (⟪k, x i⟫ + φ) = B
    --> A B : ℝ  ⊢ w a k * A * (2 * Cs r L x k) + w a k * B * (2 * Sn r L x k) - ks s k * (A ^ 2 + B ^ 2) ≤ …
    rw [div_mul_eq_mul_div, le_div_iff₀ p]
    --> ⊢ (… - ks s k * (A ^ 2 + B ^ 2)) * ks s k ≤ w a k ^ 2 * (Cs r L x k ^ 2 + Sn r L x k ^ 2)
    linear_combination sq_nonneg (w a k * Cs r L x k - ks s k * A) + sq_nonneg (w a k * Sn r L x k - ks s k * B)

variable {α β : Type*} [Fintype α] [Fintype β]
def third (b c : Fin 3) : ℝ := if b = c then 1 / 3 else 0
/-- The traceless Hessian. -/
def TH (b c : Fin 3) (f : Space → ℝ) (z : Space) : ℝ := D (ev c) (D (ev b) f) z - third b c * ∑ d, D (ev d) (D (ev d) f) z
@[fun_prop] lemma sm_TH {f} (hf : Sm f) (b c) : Sm (TH b c f) := by unfold TH; /-> ⊢ ContDiff ℝ ∞ fun z => D (ev c) (D (ev b) f) z - third b c * ∑ d, D (ev d) (D (ev d) f) z -/ fun_prop
def mix (F : ℝ → ℝ) (w : β → α → ℝ) (s : α → ℝ) (g : ℝ) : ℝ := ∑ p, ∑ a, ∑ b, w p a * w p b * F (s a + s b - g)
lemma mix_ks (w : β → α → ℝ) (s : α → ℝ) (g k) : mix (ks · k) w s g * ks g k = ∑ p, (∑ a, w p a * ks (s a) k) ^ 2 := by
  simp only [sq, Finset.sum_mul_sum]; simp only [mix, Finset.sum_mul]
  --> ⊢ ∑ x, ∑ x_1, ∑ i, w x x_1 * w x i * ks (s x_1 + s i - g) k * ks g k = ∑ x, ∑ i, ∑ j, w x i * ks (s i) k * (w x j * ks (s j) k)
  refine Finset.sum_congr rfl fun p _ => Finset.sum_congr rfl fun a _ => Finset.sum_congr rfl fun b _ => ?_
  --> p : β;  x✝² : p ∈ Finset.univ;  a : α;  x✝¹ : a ∈ Finset.univ;  b : α;  x✝ : b ∈ Finset.univ
  --> ⊢ w p a * w p b * ks (s a + s b - g) k * ks g k = w p a * ks (s a) k * (w p b * ks (s b) k)
  simp only [ks, show -(s a + s b - g) * sq2 k = -s a * sq2 k + -s b * sq2 k - -g * sq2 k by ring, exp_sub, exp_add]; /-> ⊢ w p a * w p b * ((2 * π)⁻¹ ^ 3 * (rexp (-s a * sq2 k) * rexp (-s b * sq2 k) / rexp (-g * sq2 k))) * ((2 * π)⁻¹ ^ 3 * rexp (-g * sq2 k)) = w p a * ((2 * π)⁻¹ ^ 3 * rexp (-s a * sq2 k)) * (w p b * ((2 * π)⁻¹ ^ 3 * rexp (-s b * sq2 k))) -/ field_simp
lemma mix_ws (w : β → α → ℝ) (s : α → ℝ) (g k) : mix (ws · k) w s g = 4 * π / sq2 k * mix (ks · k) w s g := by
  simp only [mix, ws, Finset.mul_sum, mul_left_comm (4 * π / sq2 k)]
lemma rep_mix {F G : ℝ → Space → ℝ} (h : ∀ {s}, 0 < s → Rep (F s) (G s) 0) (w : β → α → ℝ) {s : α → ℝ} {g} (hs : ∀ a, g < 2 * s a) :
    Rep (fun z => mix (F · z) w s g) (fun k => mix (G · k) w s g) 0 :=
  Rep.sum fun p => Rep.sum fun a => Rep.sum fun b => (h (by linarith [hs a, hs b])).mul _
lemma Fl_sum {f : α → Space → ℝ} (h : ∀ a, Sm (f a)) (w : α → ℝ) (z) : Fl r L x (fun y => ∑ a, w a * f a y) z = ∑ a, w a * Fl r L x (f a) z := by
  simp only [Fl, Nu]
  --> ⊢ ∑ x_1, ∑ a, w a * f a (z - x x_1) - r * ∫ (y : Space) in cube L, ∑ a, w a * f a (z - y) = ∑ x_1, w x_1 * (∑ x_2, f x_1 (z - x x_2) - r * ∫ (y : Space) in cube L, f x_1 (z - y))
  rw [integral_finset_sum _ fun a _ => on_cube L (by have := (h a).continuous; fun_prop), Finset.sum_comm]
  --> ⊢ ∑ y, ∑ x_1, w y * f y (z - x x_1) - r * ∑ i, ∫ (a : Space) in cube L, w i * f i (z - a) = …
  simp only [mul_sub, Finset.sum_sub_distrib, integral_const_mul, Finset.mul_sum, mul_left_comm]
lemma bessel0 (w : β → α → ℝ) {s : α → ℝ} (hs : ∀ a, 0 < 2 * s a) : 0 ≤ En r L x fun z => mix (vR · z) w s 0 :=
  HI.zero.le ((rep_mix rep_v w hs).en r L x) fun k => by
    --> ⊢ 0 ≤ mix (fun x => ws x k) w s 0 * Sk r L x k
    rw [mix_ws]; /-> ⊢ 0 ≤ 4 * π / sq2 k * mix (fun x => ks x k) w s 0 * Sk r L x k -/ exact mul_nonneg (mul_nonneg (by unfold sq2; positivity) (nonneg_of_mul_nonneg_left (by rw [mix_ks]; positivity) (ks_pos 0 k))) (Sk_nn ..)
lemma bessel1 (w : β → α → ℝ) {s : α → ℝ} {g} (hg : 0 < g) (hs : ∀ a, g < 2 * s a) {n : ι → ℝ} (hn : ∀ i, ∑ j, KR g (x i - x j) ≤ n i) :
    ∑ i, (∑ c, ∑ p, (∑ a, w p a * Fl r L x (D (ev c) (vR (s a))) (x i)) ^ 2) / n i ≤ En r L x fun z => 4 * π * mix (vR · z) w s g := by
  have := bessel r L x hg (fun q : Fin 3 × β => Rep.sum fun a => (rep_v1 (s := s a) (by linarith [hs a]) q.1).mul (w q.2 a))
    ((rep_mix rep_v w hs).mul (4 * π)) (fun k hk => by
      --> k : Space;  hk : k ≠ 0
      --> ⊢ ∑ a, (∑ i, w a.2 i * (k.ofLp a.1 * ws (s i) k)) ^ 2 = 4 * π * mix (fun x => ws x k) w s g * ks g k
      rw [mix_ws, mul_assoc (4 * π), mul_assoc (4 * π / _), mix_ks]
      --> ⊢ … = 4 * π * (4 * π / sq2 k * ∑ p, (∑ a, w p a * ks (s a) k) ^ 2)
      simp only [ws, Fintype.sum_prod_type, mul_left_comm (w _ _), ← Finset.mul_sum, mul_pow, ← Finset.sum_mul, ← nsq, sq2]
      --> ⊢ ‖k‖ ^ 2 * ((4 * π / ‖k‖ ^ 2) ^ 2 * ∑ i, (∑ x, w i x * ks (s x) k) ^ 2) = 4 * π * (4 * π / ‖k‖ ^ 2 * ∑ p, (∑ a, w p a * ks (s a) k) ^ 2)
      have := norm_pos_iff.2 hk; field_simp) hn
  --> this : ∑ i, (∑ a, Fl r L x (fun z => ∑ i, w a.2 i * D (ev a.1) (vR (s i)) z) (x i) ^ 2) / n i ≤ En r L x fun z => 4 * π * mix (fun x => vR x z) w s g
  simpa (disch := intros; fun_prop) only [Fl_sum, Fintype.sum_prod_type] using this
lemma bessel2 (w : β → α → ℝ) {s : α → ℝ} {g} (hg : 0 < g) (hs : ∀ a, g < 2 * s a) {n : ι → ℝ} (hn : ∀ i, ∑ j, KR g (x i - x j) ≤ n i) :
    ∑ i, (∑ b, ∑ c, ∑ p, (∑ a, w p a * Fl r L x (TH b c (vR (s a))) (x i)) ^ 2) / n i ≤ En r L x fun z => 32 * π ^ 2 / 3 * mix (KR · z) w s g := by
  have R (a b c) : Rep (TH b c (vR (s a))) (fun k => (k c * k b - third b c * ∑ d, k d * k d) * ws (s a) k) (0 + π / 2 + π / 2) := by
    have p : 0 < s a := by linarith [hs a]
    simp only [sub_mul, mul_assoc, Finset.sum_mul]
    --> ⊢ Rep (TH b c (vR (s a))) (fun k => k.ofLp c * (k.ofLp b * ws (s a) k) - third b c * ∑ x, k.ofLp x * (k.ofLp x * ws (s a) k)) (0 + π / 2 + π / 2)
    exact (rep_v2 p b c).sub ((Rep.sum fun d => rep_v2 p d d).mul _)
  have := bessel r L x hg (fun q : Fin 3 × Fin 3 × β => Rep.sum fun a => (R a q.1 q.2.1).mul (w q.2.2 a))
    ((rep_mix rep_K w hs).mul (32 * π ^ 2 / 3)) (fun k hk => by
      --> k : Space;  hk : k ≠ 0
      --> ⊢ ∑ a, (∑ i, w a.2.2 i * ((k.ofLp a.2.1 * k.ofLp a.1 - third a.1 a.2.1 * ∑ d, k.ofLp d * k.ofLp d) * ws (s i) k)) ^ 2 = 32 * π ^ 2 / 3 * mix (fun x => ks x k) w s g * ks g k
      have e : ∑ b, ∑ c, (k c * k b - third b c * ∑ d, k d * k d) ^ 2 = 2 / 3 * sq2 k ^ 2 := by
        simp [Fin.sum_univ_three, sq2_eq, third]; ring
      rw [mul_assoc _ (mix ..), mix_ks]
      --> ⊢ … = 32 * π ^ 2 / 3 * ∑ p, (∑ a, w p a * ks (s a) k) ^ 2
      have e' (c : ℝ) (p) : ∑ a, w p a * (c * ws (s a) k) = c * (4 * π / sq2 k * ∑ a, w p a * ks (s a) k) := by
        simp only [ws, Finset.mul_sum]; /-> ⊢ ∑ a, w p a * (c * (4 * π / sq2 k * ks (s a) k)) = ∑ i, c * (4 * π / sq2 k * (w p i * ks (s i) k)) -/ exact Finset.sum_congr rfl fun _ _ => by ring
      simp only [e', Fintype.sum_prod_type, mul_pow]; simp only [← Finset.mul_sum]; simp only [← Finset.sum_mul, e, sq2]
      --> ⊢ 2 / 3 * (‖k‖ ^ 2) ^ 2 * ((4 * π / ‖k‖ ^ 2) ^ 2 * ∑ i, (∑ x, w i x * ks (s x) k) ^ 2) = …
      have := norm_pos_iff.2 hk; field_simp; ring) hn
  --> this : ∑ i, (∑ a, Fl r L x (fun z => ∑ i, w a.2.2 i * TH a.1 a.2.1 (vR (s i)) z) (x i) ^ 2) / n i ≤ En r L x fun z => 32 * π ^ 2 / 3 * mix (fun x => KR x z) w s g
  simpa (disch := intros; fun_prop) only [Fl_sum, Fintype.sum_prod_type] using this
end

end Gas
end

noncomputable section
namespace Gas
open MeasureTheory Set Filter Topology Real Function
open scoped ContDiff RealInnerProductSpace

/-! ## The faces of the cube have a negligible effect -/
section
variable {f g : Space → ℝ} {L : ℝ}

def Tb (L : ℝ) (f : Space → ℝ) (z : Space) : ℝ := ∫ y in cube L, f (z - y)
lemma cont_Tb (h : Continuous f) (L) : Continuous (Tb L f) := continuous_parametric_integral_of_continuous (by fun_prop) (core_compact _ _)
lemma Tb_fderiv (h : Sm f) (L z) : HasFDerivAt (Tb L f) (∫ y in cube L, fderiv ℝ f (z - y)) z := by
  have c := h.continuous; have c' := h.continuous_fderiv (by simp)
  --> c : Continuous f;  c' : Continuous (fderiv ℝ f)
  obtain ⟨C, hC⟩ := ((isCompact_closedBall z 1).prod (core_compact L 0)).exists_bound_of_continuousOn (f := fun p => fderiv ℝ f (p.1 - p.2))
    (c'.comp continuous_sub).continuousOn
  --> C : ℝ;  hC : ∀ x ∈ Metric.closedBall z 1 ×ˢ core L 0, ‖fderiv ℝ f (x.1 - x.2)‖ ≤ C
  exact hasFDerivAt_integral_of_dominated_of_fderiv_le (F' := fun z y => fderiv ℝ f (z - y)) (bound := fun _ => C) (Metric.closedBall_mem_nhds z one_pos)
    (Eventually.of_forall fun t => Continuous.aestronglyMeasurable (by fun_prop)) (on_cube L (by fun_prop))
    (c'.comp (continuous_sub_left z)).aestronglyMeasurable (ae_restrict_of_forall_mem (core_meas _ _) fun y hy x hx => hC (x, y) ⟨hx, hy⟩)
    (integrable_const _) (ae_of_all _ fun y x _ => (hasFDerivAt_comp_sub y).2 (dif h _).hasFDerivAt)
lemma D_Tb (h : Sm f) (L v) : D v (Tb L f) = Tb L (D v f) := by
  ext z; rw [D, (Tb_fderiv h L z).fderiv, ContinuousLinearMap.integral_apply]; /-> z : Space  ⊢ ∫ (x : Space) in cube L, (fderiv ℝ f (z - x)) v = Tb L (D v f) z -/ rfl
  --> z : Space  ⊢ Integrable (fun y => fderiv ℝ f (z - y)) (volume.restrict (cube L))
  exact ((h.continuous_fderiv (by simp)).comp (continuous_sub_left z)).continuousOn.integrableOn_compact (core_compact _ _)
@[fun_prop] lemma sm_Tb (h : Sm f) (L) : Sm (Tb L f) := contDiff_infty.2 fun n => by
  --> ⊢ ContDiff ℝ (↑n) (Tb L f)
  induction n generalizing f with
  --> ⊢ ContDiff ℝ (↑0) (Tb L f)
  | zero => exact contDiff_zero.2 (cont_Tb h.continuous L)
  --> ih : ∀ {f : Space → ℝ}, ContDiff ℝ ∞ f → ContDiff ℝ (↑n) (Tb L f)  ⊢ ContDiff ℝ (↑(n + 1)) (Tb L f)
  | succ n ih => exact (contDiff_succ_iff_fderiv_apply (n := n)).2 ⟨fun z => (Tb_fderiv h L z).differentiableAt, by simp, fun v => by
      --> v : Space  ⊢ ContDiff ℝ ↑n fun x => (fderiv ℝ (Tb L f) x) v
      have := ih (sm_D (v := v) h); /-> this : ContDiff ℝ (↑n) (Tb L (D v f)) -/ rwa [← D_Tb h] at this⟩

lemma Tb_err (h : Integrable f) (L z) : |Tb L f z - ∫ y, f y| ≤ ∫ y in (cube L)ᶜ, |f (z - y)| := by
  rw [← ((hi h).refl z).2, ← integral_add_compl (core_meas L 0) ((hi h).refl z).1, Tb, sub_add_cancel_left, abs_neg]
  --> ⊢ |∫ (x : Space) in (core L 0)ᶜ, f (z - x) ∂volume| ≤ ∫ (y : Space) in (cube L)ᶜ, |f (z - y)|
  exact abs_integral_le_integral_abs
lemma Tb_bdd (h : Integrable f) (L z) : |Tb L f z - ∫ y, f y| ≤ ∫ y, |f y| :=
  (Tb_err h L z).trans ((setIntegral_le_integral ((hi h.abs).refl z).1 (ae_of_all _ fun _ => abs_nonneg _)).trans ((hi h.abs).refl z).2.le)
lemma Tb_lim {a ε : ℝ} (h : HI f a) (hε : 0 < ε) : ∀ᶠ l in atTop, ∀ L, ∀ z ∈ core L l, |Tb L f z - a| ≤ ε := by
  have ms (l : ℝ) : MeasurableSet {y : Space | l < ‖y‖} := measurableSet_lt measurable_const measurable_norm
  have := tendsto_setIntegral_of_antitone (f := fun y => |f y|) (μ := volume) ms (fun a b l y (h : b < _) => l.trans_lt h) ⟨0, h.1.abs.integrableOn⟩
  --> this : Tendsto (fun i => ∫ (x : Space) in {y | i < ‖y‖}, |f x|) atTop (𝓝 (∫ (x : Space) in ⋂ n, {y | n < ‖y‖}, |f x|))
  rw [iInter_eq_empty_iff.2 fun y => ⟨‖y‖, by simp⟩, setIntegral_empty] at this
  --> this : Tendsto (fun i => ∫ (x : Space) in {y | i < ‖y‖}, |f x|) atTop (𝓝 0)
  filter_upwards [this.eventually_le_const hε] with l hl L z hz
  --> l : ℝ;  hl : ∫ (x : Space) in {y | l < ‖y‖}, |f x| ≤ ε;  L : ℝ;  z : Space;  hz : z ∈ core L l
  have I := (hi (h.1.abs.indicator (ms l))).refl z
  --> I : HI (fun y => {y | l < ‖y‖}.indicator (fun a => |f a|) (z - y)) (∫ (x : Space), {y | l < ‖y‖}.indicator (fun a => |f a|) x)
  refine (h.2 ▸ Tb_err h.1 L z).trans (le_trans ?_ hl)
  --> ⊢ ∫ (y : Space) in (cube L)ᶜ, |f (z - y)| ≤ ∫ (x : Space) in {y | l < ‖y‖}, |f x|
  rw [← integral_indicator (ms l), ← I.2]
  --> ⊢ ∫ (y : Space) in (cube L)ᶜ, |f (z - y)| ≤ ∫ (x : Space), {y | l < ‖y‖}.indicator (fun a => |f a|) (z - x)
  refine le_of_eq_of_le (setIntegral_congr_fun (core_meas _ _).compl fun y hy => ?_)
    (setIntegral_le_integral I.1 (ae_of_all _ fun _ => indicator_nonneg (fun _ _ => abs_nonneg _) _))
  --> y : Space;  hy : y ∈ (cube L)ᶜ  ⊢ |f (z - y)| = {y | l < ‖y‖}.indicator (fun a => |f a|) (z - y)
  rw [indicator_of_mem]
  --> ⊢ z - y ∈ {y | l < ‖y‖}
  exact not_le.1 fun n => hy (core_near hz (by rwa [norm_sub_rev, sub_zero]))
lemma Tb_int (h : Integrable f) (m : Measurable f) (L) : IntegrableOn (Tb L f) (cube L) :=
  Integrable.of_bound (StronglyMeasurable.integral_prod_right (f := fun x y : Space => f (x - y)) (Measurable.stronglyMeasurable (by fun_prop))).aestronglyMeasurable
    _ (ae_of_all _ fun z => sub_le_iff_le_add.1 ((abs_sub_abs_le_abs_sub _ _).trans (Tb_bdd h L z)))

def Dn {ι : Type} [Fintype ι] (x : ι → Space) : ℝ := ∑ i, ∑ j, exp (- sq2 (x i - x j))
def ind (s : Set Space) : Space → ℝ := s.indicator 1
lemma ind_01 (s y) : y ∈ s ∧ ind s y = 1 ∨ y ∉ s ∧ ind s y = 0 := by by_cases h : y ∈ s <;> simp [ind, h]
lemma hi_ind {s : Set Space} (h : IsCompact s) : HI (ind s) (volume.real s) :=
  ⟨(integrable_indicator_iff h.measurableSet).2 (integrableOn_const h.measure_ne_top), integral_indicator_one h.measurableSet⟩
lemma card_le_Dn {ι : Type} [Fintype ι] (x : ι → Space) : Fintype.card ι ≤ Dn x :=
  le_trans (by simp) (Finset.sum_le_sum fun i _ => Finset.single_le_sum (fun _ _ => (exp_pos _).le) (Finset.mem_univ i))
lemma thin (a b : ℝ) {ε : ℝ} (hε : 0 < ε) : ∀ᶠ L in atTop, volume.real (core L a) - volume.real (core L b) ≤ ε * (ρ * L ^ 3) := by
  have t (a : ℝ) : Tendsto (fun L : ℝ => (1 - 2 * a / L) ^ 3) atTop _ := ((tendsto_id.const_div_atTop (2 * a)).const_sub 1).pow 3
  --> t : ∀ (a : ℝ), Tendsto (fun L => (1 - 2 * a / L) ^ 3) atTop (𝓝 ((1 - 0) ^ 3))
  filter_upwards [((t a).sub (t b)).eventually_le_const (u := ε * ρ) (by simpa using mul_pos hε ρ_pos), eventually_ge_atTop (2 * a),
    eventually_ge_atTop (2 * b), eventually_gt_atTop 0] with L h ha hb h0
  --> L : ℝ;  h : (1 - 2 * a / L) ^ 3 - (1 - 2 * b / L) ^ 3 ≤ ε * ρ;  ha : 2 * a ≤ L;  hb : 2 * b ≤ L
  --> h0 : 0 < L
  rw [core_vol ha, core_vol hb, ← mul_assoc]
  --> ⊢ (L - 2 * a) ^ 3 - (L - 2 * b) ^ 3 ≤ ε * ρ * L ^ 3
  exact le_of_eq_of_le (by field_simp) (mul_le_mul_of_nonneg_right h (pow_pos h0 3).le)

/-- Charges in the cube that neutralise a background of density `r`. -/
structure Neu {ι : Type} [Fintype ι] (r L : ℝ) (x : ι → Space) : Prop where
  lo : ρ ≤ r
  hi : r ≤ 1
  card : r * L ^ 3 = Fintype.card ι
  mem : ∀ i, x i ∈ cube L
lemma Neu.le {ι : Type} [Fintype ι] {r} {x : ι → Space} (h : Neu r L x) : ρ * L ^ 3 ≤ Dn x :=
  (mul_le_mul_of_nonneg_right h.lo (nonneg_of_mul_nonneg_right (h.card ▸ Nat.cast_nonneg _) (ρ_pos.trans_le h.lo))).trans (h.card ▸ card_le_Dn x)

lemma layer (l C : ℝ) {ε : ℝ} (hε : 0 < ε) : ∀ᶠ L in atTop, ∀ (ι : Type) [Fintype ι] (r) (x : ι → Space), Neu r L x →
    C * ∑ i, (1 - ind (core L l) (x i)) ≤ ε * Dn x := by
  obtain ⟨v, hv⟩ : ∃ v, v = volume.real (Metric.closedBall (0 : Space) 1) := ⟨_, rfl⟩
  have v0 : 0 < v := hv ▸ ENNReal.toReal_pos (Metric.measure_closedBall_pos _ _ one_pos).ne' measure_closedBall_lt_top.ne
  obtain ⟨d, d0, hd⟩ : ∃ d, 0 < d ∧ ε = (|C| + 1) * d * exp 4 := ⟨ε / (|C| + 1) / exp 4, by positivity, by field_simp⟩
  filter_upwards [thin (-1) (l + 1) (ε := d ^ 2 * exp 4 * v) (by positivity), eventually_ge_atTop (2 * |l| + 2)] with L hL L0 ι _ r x hx
  --> L : ℝ
  --> hL : volume.real (core L (-1)) - volume.real (core L (l + 1)) ≤ d ^ 2 * rexp 4 * v * (ρ * L ^ 3)
  --> L0 : 2 * |l| + 2 ≤ L;  ι : Type;  r : ℝ;  x : ι → Space;  hx : Neu r L x
  have o0 (i) : 0 ≤ 1 - ind (core L l) (x i) := by have := ind_01 (core L l) (x i); /-> this : x i ∈ core L l ∧ ind (core L l) (x i) = 1 ∨ x i ∉ core L l ∧ ind (core L l) (x i) = 0 -/ grind
  have D0 : 0 ≤ Dn x := (Nat.cast_nonneg _).trans (card_le_Dn x)
  rcases le_total l 0 with l0 | l0
  --> l0 : l ≤ 0
  · simp [ind, fun i => core_mono (hx.mem i) l0]; /-> ⊢ 0 ≤ ε * Dn x -/ positivity
  --> l0 : 0 ≤ l
  let B := Metric.closedBall (0 : Space) 1
  have b (i) : HI (fun y => ind B (x i - y)) v := hv ▸ (hi_ind (isCompact_closedBall _ _)).refl _
  have := ((HI.sum fun i => (b i).mul (1 - ind (core L l) (x i))).mul (2 * d)).le
    (((HI.sum fun i => HI.sum fun j => (b i).mul (exp 4 * exp (- sq2 (x i - x j)))).mul (d ^ 2)).add
      ((hi_ind (core_compact L (-1))).sub (hi_ind (core_compact L (l + 1))))) fun y => by
    --> y : Space
    --> ⊢ 2 * d * ∑ i, (1 - ind (core L l) (x i)) * ind B (x i - y) ≤ d ^ 2 * ∑ i, ∑ i_1, rexp 4 * rexp (-sq2 (x i - x i_1)) * ind B (x i - y) + (ind (core L (-1)) y - ind (core L (l + 1)) y)
    have s : (∑ i, (1 - ind (core L l) (x i)) * ind B (x i - y)) ^ 2 ≤ ∑ i, ∑ j, exp 4 * exp (- sq2 (x i - x j)) * ind B (x i - y) := by
      rw [sq, Finset.sum_mul_sum]; refine Finset.sum_le_sum fun i _ => Finset.sum_le_sum fun j _ => ?_
      --> i : ι;  x✝¹ : i ∈ Finset.univ;  j : ι;  x✝ : j ∈ Finset.univ
      --> ⊢ … * ((1 - ind (core L l) (x j)) * ind B (x j - y)) ≤ …
      rcases ind_01 B (x i - y) with ⟨p, e⟩ | ⟨-, e⟩ <;> rcases ind_01 B (x j - y) with ⟨q, e'⟩ | ⟨-, e'⟩ <;> simp only [e, e', mul_zero, zero_mul, mul_one, le_rfl]
      --> p : x i - y ∈ B;  e : ind B (x i - y) = 1;  q : x j - y ∈ B;  e' : ind B (x j - y) = 1
      --> ⊢ (1 - ind (core L l) (x i)) * (1 - ind (core L l) (x j)) ≤ rexp 4 * rexp (-sq2 (x i - x j))
      · refine le_trans (b := 1) (by rcases ind_01 (core L l) (x i) with h | h <;> rcases ind_01 (core L l) (x j) with k | k <;> simp [h, k]) ?_
        --> ⊢ 1 ≤ rexp 4 * rexp (-sq2 (x i - x j))
        rw [← exp_add]; apply one_le_exp
        --> ⊢ 0 ≤ 4 + -sq2 (x i - x j)
        have := norm_sub_le (x i - y) (x j - y); rw [sub_sub_sub_cancel_right] at this
        --> this : ‖x i - x j‖ ≤ ‖x i - y‖ + ‖x j - y‖
        unfold sq2; /-> ⊢ 0 ≤ 4 + -‖x i - x j‖ ^ 2 -/ nlinarith [mem_closedBall_zero_iff.1 p, mem_closedBall_zero_iff.1 q, norm_nonneg (x i - x j)]
      --> p : x i - y ∈ B;  e : ind B (x i - y) = 1;  e' : ind B (x j - y) = 0
      --> ⊢ 0 ≤ rexp 4 * rexp (-sq2 (x i - x j))
      · positivity
    have m : ind (core L (l + 1)) y ≤ ind (core L (-1)) y := indicator_le_indicator_of_subset (fun y h => core_mono h (by linarith)) (by simp) y
    by_cases z : ∑ i, (1 - ind (core L l) (x i)) * ind B (x i - y) = 0
    --> z : ∑ i, (1 - ind (core L l) (x i)) * ind B (x i - y) = 0
    · rw [z] at s ⊢; /-> s : 0 ^ 2 ≤ ∑ i, ∑ j, rexp 4 * rexp (-sq2 (x i - x j)) * ind B (x i - y)  ⊢ 2 * d * 0 ≤ … -/ linear_combination d ^ 2 * s + m
    --> z : ¬∑ i, (1 - ind (core L l) (x i)) * ind B (x i - y) = 0
    obtain ⟨i, -, hi⟩ := Finset.exists_ne_zero_of_sum_ne_zero z
    --> i : ι;  hi : (1 - ind (core L l) (x i)) * ind B (x i - y) ≠ 0
    have p : ‖x i - y‖ ≤ 1 := mem_closedBall_zero_iff.1 (mem_of_indicator_ne_zero (right_ne_zero_of_mul hi))
    have p1 : y ∈ core L (-1) := core_near (hx.mem i) (by simpa [norm_sub_rev] using p)
    have p2 : y ∉ core L (l + 1) := fun n => hi (by simp [ind, core_near (e := l) (z := x i) n (by simpa)])
    rw [show ind (core L (-1)) y = 1 by simp [ind, p1], show ind (core L (l + 1)) y = 0 by simp [ind, p2]]
    --> ⊢ 2 * d * ∑ i, (1 - ind (core L l) (x i)) * ind B (x i - y) ≤ d ^ 2 * ∑ i, ∑ i_1, rexp 4 * rexp (-sq2 (x i - x i_1)) * ind B (x i - y) + (1 - 0)
    linear_combination d ^ 2 * s + sq_nonneg (d * (∑ i, (1 - ind (core L l) (x i)) * ind B (x i - y)) - 1)
  --> this : 2 * d * ∑ i, (1 - ind (core L l) (x i)) * v ≤ d ^ 2 * ∑ i, ∑ i_1, rexp 4 * rexp (-sq2 (x i - x i_1)) * v + (volume.real (core L (-1)) - volume.real (core L (l + 1)))
  simp only [← Finset.sum_mul, ← Finset.mul_sum] at this; rw [← Dn] at this
  --> this : 2 * d * ((∑ i, (1 - ind (core L l) (x i))) * v) ≤ d ^ 2 * (rexp 4 * Dn x * v) + …
  have t : ∑ i, (1 - ind (core L l) (x i)) ≤ d * exp 4 * Dn x :=
    le_of_mul_le_mul_left (a := 2 * d * v) (by linear_combination this + hL + (d ^ 2 * exp 4 * v) * hx.le) (by positivity)
  exact (mul_le_mul (show C ≤ |C| + 1 by linarith [le_abs_self C]) t (Finset.sum_nonneg fun i _ => o0 i) (by positivity)).trans (by rw [hd]; /-> ⊢ (|C| + 1) * (d * rexp 4 * Dn x) ≤ (|C| + 1) * d * rexp 4 * Dn x -/ linarith)

def Cl {ι : Type} [Fintype ι] (r L : ℝ) (x : ι → Space) (f : Space → ℝ) : ℝ :=
  (∑ i, ∑ j, f (x i - x j)) - 2 * r * (∑ i, Tb L f (x i)) + r ^ 2 * ∫ z in cube L, Tb L f z

lemma Cl_short {a ε : ℝ} (h : HI f a) (m : Measurable f) (hε : 0 < ε) : ∀ᶠ L in atTop, ∀ (ι : Type) [Fintype ι] (r) (x : ι → Space), Neu r L x →
    |Cl r L x f - ((∑ i, ∑ j, f (x i - x j)) - r * Fintype.card ι * a)| ≤ ε * Dn x := by
  obtain ⟨l, hl, l0⟩ := ((Tb_lim h (ε := ε / 6) (by positivity)).and (eventually_ge_atTop 0)).exists
  --> l : ℝ;  hl : ∀ (L : ℝ), ∀ z ∈ core L l, |Tb L f z - a| ≤ ε / 6;  l0 : 0 ≤ l
  obtain ⟨C, C0, hC⟩ : ∃ C, 0 < C ∧ ∀ L z, |Tb L f z - a| ≤ ε / 6 + C * (1 - ind (core L l) z) :=
    ⟨(∫ y, |f y|) + 1, by positivity, fun L z => by
      --> L : ℝ;  z : Space  ⊢ |Tb L f z - a| ≤ ε / 6 + ((∫ (y : Space), |f y|) + 1) * (1 - ind (core L l) z)
      rcases ind_01 (core L l) z with ⟨p, e⟩ | ⟨-, e⟩ <;> rw [e]
      --> p : z ∈ core L l;  e : ind (core L l) z = 1
      --> ⊢ |Tb L f z - a| ≤ ε / 6 + ((∫ (y : Space), |f y|) + 1) * (1 - 1)
      · linarith [hl L z p]
      --> e : ind (core L l) z = 0  ⊢ |Tb L f z - a| ≤ ε / 6 + ((∫ (y : Space), |f y|) + 1) * (1 - 0)
      · linarith [h.2 ▸ Tb_bdd h.1 L z]⟩
  filter_upwards [layer l C (ε := ε / 6) (by positivity), thin 0 l (ε := ε / 6 / C) (by positivity), eventually_ge_atTop 0] with L h1 h2 L0 ι _ r x hx
  --> L : ℝ
  --> h1 : ∀ (ι : Type) [inst : Fintype ι] (r : ℝ) (x : ι → Space), Neu r L x → C * ∑ i, (1 - ind (core L l) (x i)) ≤ ε / 6 * Dn x
  --> h2 : volume.real (core L 0) - volume.real (core L l) ≤ ε / 6 / C * (ρ * L ^ 3);  L0 : 0 ≤ L;  ι : Type
  --> r : ℝ;  x : ι → Space;  hx : Neu r L x
  have r0 := ρ_pos.trans_le hx.lo
  --> r0 : 0 < r
  have vol : volume.real (cube L) = L ^ 3 := by simpa using core_vol (L := L) (d := 0) (by linarith)
  have a1 : |∑ i, Tb L f (x i) - Fintype.card ι * a| ≤ ε / 3 * Dn x := by
    have := (Finset.abs_sum_le_sum_abs _ _).trans (Finset.sum_le_sum (s := .univ) fun i _ => hC L (x i))
    --> this : |∑ i, (Tb L f (x i) - a)| ≤ ∑ i, (ε / 6 + C * (1 - ind (core L l) (x i)))
    rw [Finset.sum_sub_distrib, Finset.sum_add_distrib, ← Finset.mul_sum] at this
    --> this : |∑ x_1, Tb L f (x x_1) - ∑ x, a| ≤ ∑ x, ε / 6 + C * ∑ i, (1 - ind (core L l) (x i))
    simp only [Finset.sum_const, Finset.card_univ, nsmul_eq_mul] at this
    --> this : |∑ x_1, Tb L f (x x_1) - ↑(Fintype.card ι) * a| ≤ ↑(Fintype.card ι) * (ε / 6) + C * ∑ i, (1 - ind (core L l) (x i))
    linear_combination this + h1 ι r x hx + ε / 6 * card_le_Dn x
  have a2 : r * |(∫ z in cube L, Tb L f z) - L ^ 3 * a| ≤ ε / 3 * Dn x := by
    have I := (hi_ind (core_compact L l)).1.integrableOn (s := cube L)
    --> I : IntegrableOn (ind (core L l)) (cube L) volume
    have I2 : IntegrableOn (fun z => C * (1 - ind (core L l) z)) (cube L) := ((integrable_const _).sub I).const_mul C
    have := norm_integral_le_of_norm_le (f := fun z => Tb L f z - a) ((integrable_const (ε / 6)).fun_add I2) (ae_of_all _ (hC L))
    --> this : ‖∫ (x : Space) in cube L, Tb L f x - a‖ ≤ ∫ (x : Space) in cube L, ε / 6 + C * (1 - ind (core L l) x)
    rw [integral_sub (Tb_int h.1 m L) (integrable_const _), integral_add (integrable_const _) I2, integral_const_mul, integral_sub (integrable_const _) I,
      setIntegral_eq_integral_of_forall_compl_eq_zero (f := ind _) fun z hz => indicator_of_notMem (fun n => hz (core_mono n l0)) _, (hi_ind (core_compact L l)).2] at this
    --> this : ‖(∫ (a : Space) in cube L, Tb L f a) - ∫ (a_1 : Space) in cube L, a‖ ≤ (∫ (a : Space) in cube L, ε / 6) + C * ((∫ (a : Space) in cube L, 1) - volume.real (core L l))
    simp only [setIntegral_const, vol, smul_eq_mul, norm_eq_abs] at this h2
    --> this : |(∫ (a : Space) in cube L, Tb L f a) - L ^ 3 * a| ≤ L ^ 3 * (ε / 6) + C * (L ^ 3 * 1 - volume.real (core L l))
    --> h2 : L ^ 3 - volume.real (core L l) ≤ ε / 6 / C * (ρ * L ^ 3)
    rw [div_mul_eq_mul_div _ C, le_div_iff₀ C0] at h2
    --> h2 : (L ^ 3 - volume.real (core L l)) * C ≤ ε / 6 * (ρ * L ^ 3)
    have D0 : 0 ≤ Dn x := (Nat.cast_nonneg _).trans (card_le_Dn x)
    linear_combination r * this + r * h2 + (r * ε / 6) * hx.le + (ε / 6 * Dn x) * hx.hi + ε / 6 * hx.card + ε / 6 * card_le_Dn x
  rw [← abs_of_pos r0, ← abs_mul] at a2
  --> a2 : |r * ((∫ (z : Space) in cube L, Tb L f z) - L ^ 3 * a)| ≤ ε / 3 * Dn x
  calc _ = r * |r * ((∫ z in cube L, Tb L f z) - L ^ 3 * a) - 2 * (∑ i, Tb L f (x i) - Fintype.card ι * a)| := by
        rw [← abs_of_pos r0, ← abs_mul, abs_of_pos r0, Cl, ← hx.card]; congr 1; /-> ⊢ (∑ i, ∑ j, f (x i - x j) - 2 * r * ∑ i, Tb L f (x i) + r ^ 2 * ∫ (z : Space) in cube L, Tb L f z) - (∑ i, ∑ j, f (x i - x j) - r * (r * L ^ 3) * a) = r * (… - 2 * (∑ i, Tb L f (x i) - r * L ^ 3 * a)) -/ ring
    _ ≤ _ := (mul_le_of_le_one_left (abs_nonneg _) hx.hi).trans (by rw [abs_le] at *; /-> a1 : -(ε / 3 * Dn x) ≤ … ∧ ∑ i, Tb L f (x i) - ↑(Fintype.card ι) * a ≤ ε / 3 * Dn x;  a2 : -(ε / 3 * Dn x) ≤ … ∧ r * ((∫ (z : Space) in cube L, Tb L f z) - L ^ 3 * a) ≤ ε / 3 * Dn x  ⊢ -(ε * Dn x) ≤ r * ((∫ (z : Space) in cube L, Tb L f z) - L ^ 3 * a) - 2 * (∑ i, Tb L f (x i) - ↑(Fintype.card ι) * a) ∧ r * ((∫ (z : Space) in cube L, Tb L f z) - L ^ 3 * a) - 2 * (∑ i, Tb L f (x i) - ↑(Fintype.card ι) * a) ≤ ε * Dn x -/ constructor <;> linarith)

lemma En_eq {ι : Type} [Fintype ι] (r L) (x : ι → Space) {φ : ℝ → ℝ} (c : Continuous φ) : En r L x (fun z => φ (sq2 z)) = Cl r L x fun z => φ (sq2 z) := by
  have I := (on_cube L (cont_Tb (f := fun z => φ (sq2 z)) (by fun_prop) L)).const_mul r
  --> I : Integrable (fun x => r * Tb L (fun z => φ (sq2 z)) x) (volume.restrict (cube L))
  simp only [En, Fl, Nu, Cl, Tb] at I ⊢
  --> I : Integrable (fun x => r * ∫ (y : Space) in cube L, φ (sq2 (x - y))) (volume.restrict (cube L))
  --> ⊢ ∑ j, (∑ x_1, φ (sq2 (x j - x x_1)) - r * ∫ (y : Space) in cube L, φ (sq2 (x j - y))) - r * ∫ (y : Space) in cube L, ∑ x_1, φ (sq2 (y - x x_1)) - r * ∫ (y_1 : Space) in cube L, φ (sq2 (y - y_1)) = (∑ x_1, ∑ x_2, φ (sq2 (x x_1 - x x_2)) - 2 * r * ∑ i, ∫ (y : Space) in cube L, φ (sq2 (x i - y))) + r ^ 2 * ∫ (z : Space) (y : Space) in cube L, φ (sq2 (z - y))
  rw [integral_sub (on_cube L (by fun_prop)) I, integral_finset_sum _ fun j _ => on_cube L (by fun_prop), integral_const_mul, Finset.sum_sub_distrib, ← Finset.mul_sum]
  --> ⊢ (… - r * …) - r * ((∑ i, ∫ (a : Space) in cube L, φ (sq2 (a - x i))) - r * ∫ (a : Space) (y : Space) in cube L, φ (sq2 (a - y))) = (∑ x_1, ∑ x_2, φ (sq2 (x x_1 - x x_2)) - 2 * r * ∑ i, ∫ (y : Space) in cube L, φ (sq2 (x i - y))) + …
  have : ∀ i, ∫ y in cube L, φ (sq2 (y - x i)) = ∫ y in cube L, φ (sq2 (x i - y)) := fun i => by simp only [sq2, norm_sub_rev (x i)]
  simp only [this]; /-> ⊢ … - r * ((∑ x_1, ∫ (y : Space) in cube L, φ (sq2 (x x_1 - y))) - …) = … + r ^ 2 * ∫ (a : Space) (y : Space) in cube L, φ (sq2 (a - y)) -/ ring

lemma id_K {s ε : ℝ} (hs : 0 < s) (hε : 0 < ε) : ∀ᶠ L in atTop, ∀ (ι : Type) [Fintype ι] (r) (x : ι → Space), Neu r L x →
    |En r L x (KR s) - ((∑ i, ∑ j, KR s (x i - x j)) - r * Fintype.card ι)| ≤ ε * Dn x := by
  simpa only [En_eq _ _ _ (cont_Kf s 0), mul_one] using Cl_short (KR_int hs) (Continuous.measurable (by fun_prop)) hε
lemma id_v {s ε : ℝ} (hs : 0 < s) (hε : 0 < ε) : ∀ᶠ L in atTop, ∀ (ι : Type) [Fintype ι] (r) (x : ι → Space), Neu r L x →
    |Cl r L x (1 / ‖·‖) - En r L x (vR s) - ((∑ i, ∑ j, Sf s 0 (sq2 (x i - x j))) - r * Fintype.card ι * (4 * π * s))| ≤ ε * Dn x := by
  have c : Continuous (vR s) := by fun_prop
  have m : Measurable fun z => 1 / ‖z‖ - vR s z := Measurable.sub (by fun_prop) c.measurable
  filter_upwards [Cl_short (SR_int hs) m hε] with L h ι _ r x hx
  --> L : ℝ
  --> h : ∀ (ι : Type) [inst : Fintype ι] (r : ℝ) (x : ι → Space), Neu r L x → |(Cl r L x fun z => 1 / ‖z‖ - vR s z) - (∑ i, ∑ j, (1 / ‖x i - x j‖ - vR s (x i - x j)) - r * ↑(Fintype.card ι) * (4 * π * s))| ≤ ε * Dn x
  --> ι : Type;  r : ℝ;  x : ι → Space;  hx : Neu r L x
  have e (z) : Tb L (1 / ‖·‖) z = Tb L (fun z => 1 / ‖z‖ - vR s z) z + Tb L (vR s) z := by
    unfold Tb; rw [integral_sub (coul_on z (core_compact _ _)) (on_cube L (by fun_prop))]; /-> ⊢ ∫ (y : Space) in cube L, (fun x => 1 / ‖x‖) (z - y) = ((∫ (a : Space) in core L 0, 1 / ‖z - a‖) - ∫ (a : Space) in core L 0, vR s (z - a)) + ∫ (y : Space) in cube L, vR s (z - y) -/ ring
  refine le_of_eq_of_le ?_ (h ι r x hx)
  --> ⊢ … = |(Cl r L x fun z => 1 / ‖z‖ - vR s z) - (∑ i, ∑ j, (1 / ‖x i - x j‖ - vR s (x i - x j)) - r * ↑(Fintype.card ι) * (4 * π * s))|
  simp only [En_eq _ _ _ (cont_vf s 0), Cl, e, Sf, cf_zero]
  rw [integral_add (Tb_int (SR_int hs).1 m L) (on_cube L (cont_Tb c L))]
  simp only [Finset.sum_add_distrib, Finset.sum_sub_distrib]; unfold vR; congr 1; ring

/-- Distant pairs contribute little to the sum of `r⁻⁶`. -/
lemma far_pairs {ι : Type} [Fintype ι] (x : ι → Space) {R : ℝ} (hR : 1 ≤ R) :
    ∑ i, ∑ j, (if R ≤ ‖x i - x j‖ then 1 / ‖x i - x j‖ ^ 6 else 0) ≤ 400 / R ^ 3 * ∑ i, ∑ j, KR 1 (x i - x j) := by
  have R0 : 0 < R := by linarith
  have mono (s) (h : 1 ≤ s) : ∑ i, ∑ j, KR s (x i - x j) ≤ ∑ i, ∑ j, KR 1 (x i - x j) := by
    simpa using ((rep_K (s := s) (by linarith)).gram x 1 0).le ((rep_K one_pos).gram x 1 0) fun k => by have := sq2_nonneg k; unfold ks; /-> k : Space;  this : 0 ≤ sq2 k  ⊢ (2 * π)⁻¹ ^ 3 * rexp (-s * sq2 k) * ((∑ i, 1 i * cos (⟪k, x i⟫ + 0)) ^ 2 + (∑ i, 1 i * sin (⟪k, x i⟫ + 0)) ^ 2) ≤ (2 * π)⁻¹ ^ 3 * rexp (-1 * sq2 k) * ((∑ i, 1 i * cos (⟪k, x i⟫ + 0)) ^ 2 + (∑ i, 1 i * sin (⟪k, x i⟫ + 0)) ^ 2) -/ gcongr
  have pt (z : Space) : ∀ᶠ J in atTop, (if R ≤ ‖z‖ then 1 / ‖z‖ ^ 6 else 0) ≤ ∑ m ∈ Finset.range J, 200 / R ^ 3 * (1 / 2) ^ m * KR ((R * 2 ^ m) ^ 2) z := by
    have nn (m : ℕ) : 0 ≤ 200 / R ^ 3 * (1 / 2) ^ m * KR ((R * 2 ^ m) ^ 2) z := mul_nonneg (by positivity) (Kf_nn _ _)
    split_ifs with h
    swap; /-> h : ¬R ≤ ‖z‖  ⊢ ∀ᶠ (J : ℕ) in atTop, 0 ≤ ∑ m ∈ Finset.range J, 200 / R ^ 3 * (1 / 2) ^ m * KR ((R * 2 ^ m) ^ 2) z -/ exact Eventually.of_forall fun J => Finset.sum_nonneg fun m _ => nn m
    --> h : R ≤ ‖z‖
    --> ⊢ ∀ᶠ (J : ℕ) in atTop, 1 / ‖z‖ ^ 6 ≤ ∑ m ∈ Finset.range J, 200 / R ^ 3 * (1 / 2) ^ m * KR ((R * 2 ^ m) ^ 2) z
    obtain ⟨m, h1, h2⟩ := exists_nat_pow_near ((one_le_div R0).2 h) one_lt_two
    --> m : ℕ;  h1 : 2 ^ m ≤ ‖z‖ / R;  h2 : ‖z‖ / R < 2 ^ (m + 1)
    rw [le_div_iff₀' R0] at h1; rw [div_lt_iff₀' R0, pow_succ, ← mul_assoc] at h2
    --> h1 : R * 2 ^ m ≤ ‖z‖;  h2 : ‖z‖ < R * 2 ^ m * 2
    filter_upwards [eventually_gt_atTop m] with J hJ
    --> J : ℕ;  hJ : m < J
    refine le_trans ?_ (Finset.single_le_sum (fun m _ => nn m) (Finset.mem_range.2 hJ))
    --> ⊢ 1 / ‖z‖ ^ 6 ≤ 200 / R ^ 3 * (1 / 2) ^ m * KR ((R * 2 ^ m) ^ 2) z
    have t1 : (1 : ℝ) ≤ 2 ^ m := one_le_pow₀ one_le_two
    rw [KR, Kf, one_div_pow, sqrt_sq (by positivity), pow_zero]; generalize (2 : ℝ) ^ m = t at *
    --> t : ℝ;  h1 : R * t ≤ ‖z‖;  h2 : ‖z‖ < R * t * 2;  t1 : 1 ≤ t
    --> ⊢ 1 / ‖z‖ ^ 6 ≤ 200 / R ^ 3 * (1 / t) * ((2 * √π * (R * t))⁻¹ ^ 3 * 1 * rexp (-(4 * (R * t) ^ 2)⁻¹ * sq2 z))
    have e : 3⁻¹ ≤ exp (-(4 * (R * t) ^ 2)⁻¹ * sq2 z) := by
      rw [neg_mul, exp_neg]; gcongr; refine le_trans (exp_le_exp.2 ?_) exp_one_lt_three.le
      --> ⊢ (4 * (R * t) ^ 2)⁻¹ * sq2 z ≤ 1
      rw [inv_mul_le_iff₀ (by positivity), sq2]; /-> ⊢ ‖z‖ ^ 2 ≤ 4 * (R * t) ^ 2 * 1 -/ nlinarith [norm_nonneg z]
    have p : √π ≤ 2 := sqrt_le_iff.2 ⟨by norm_num, by linarith [pi_le_four]⟩
    calc _ ≤ 1 / (R * t) ^ 6 := by gcongr
      _ ≤ 200 / R ^ 3 * (1 / t) * ((2 * 2 * (R * t))⁻¹ ^ 3 * 1 * 3⁻¹) := by field_simp; /-> ⊢ 2 ^ 6 * 3 ≤ t ^ 2 * 200 -/ nlinarith
      _ ≤ _ := by gcongr
  obtain ⟨J, hJ⟩ := (eventually_all.2 fun i => eventually_all.2 fun j => pt (x i - x j)).exists
  --> J : ℕ
  --> hJ : ∀ (i i_1 : ι), (if R ≤ ‖x i - x i_1‖ then 1 / ‖x i - x i_1‖ ^ 6 else 0) ≤ ∑ m ∈ Finset.range J, 200 / R ^ 3 * (1 / 2) ^ m * KR ((R * 2 ^ m) ^ 2) (x i - x i_1)
  refine (Finset.sum_le_sum fun i _ => Finset.sum_le_sum fun j _ => hJ i j).trans ?_
  --> ⊢ ∑ i, ∑ i_1, ∑ m ∈ Finset.range J, 200 / R ^ 3 * (1 / 2) ^ m * KR ((R * 2 ^ m) ^ 2) (x i - x i_1) ≤ …
  simp only [Finset.sum_comm (t := Finset.range J), ← Finset.mul_sum]
  --> ⊢ ∑ x_1 ∈ Finset.range J, 200 / R ^ 3 * (1 / 2) ^ x_1 * ∑ i, ∑ i_1, KR ((R * 2 ^ x_1) ^ 2) (x i - x i_1) ≤ …
  refine (Finset.sum_le_sum fun m _ => mul_le_mul_of_nonneg_left (mono _ (one_le_pow₀ (one_le_mul_of_one_le_of_one_le hR (one_le_pow₀ one_le_two)))) (by positivity)).trans ?_
  --> ⊢ ∑ i ∈ Finset.range J, 200 / R ^ 3 * (1 / 2) ^ i * ∑ i, ∑ j, KR 1 (x i - x j) ≤ …
  rw [← Finset.sum_mul, ← Finset.mul_sum]
  --> ⊢ (200 / R ^ 3 * ∑ i ∈ Finset.range J, (1 / 2) ^ i) * ∑ i, ∑ j, KR 1 (x i - x j) ≤ …
  refine mul_le_mul_of_nonneg_right ?_ (Finset.sum_nonneg fun _ _ => Finset.sum_nonneg fun _ _ => Kf_nn _ _)
  --> ⊢ 200 / R ^ 3 * ∑ i ∈ Finset.range J, (1 / 2) ^ i ≤ 400 / R ^ 3
  linear_combination 200 / R ^ 3 * sum_geometric_two_le J
end

end Gas
end

noncomputable section
namespace Gas
open MeasureTheory Set Filter Topology Real Function
open scoped ContDiff RealInnerProductSpace

/-! ## Wave packets, and a product of them as a trial state -/
section
variable {N : ℕ} {k L E : ℝ}

lemma packet_of {p : ℝ → ℝ} (sp : Sm p) {R K : ℝ} (R0 : 0 < R) (h0 : 0 < ∫ r in (0:ℝ)..1, r ^ 2 * ((1 - r ^ 2) * p (r ^ 2)) ^ 2)
    (h : k / R ^ 2 * (4 * ∫ r in (0:ℝ)..1, r ^ 4 * ((1 - r ^ 2) * deriv p (r ^ 2) - p (r ^ 2)) ^ 2)
      + R ^ 2 / 2 * (∫ r in (0:ℝ)..1, r ^ 4 * ((1 - r ^ 2) * p (r ^ 2)) ^ 2) < K * ∫ r in (0:ℝ)..1, r ^ 2 * ((1 - r ^ 2) * p (r ^ 2)) ^ 2) :
    Packet k R K := by
  let T : ℝ → ℝ := fun t => t * smoothTransition t
  have sT : Sm T := contDiff_id.mul smoothTransition.contDiff
  have T0 (t) (h : t ≤ 0) : T t = 0 := by simp [T, smoothTransition.zero_of_nonpos h]
  have T1 (t) (h : 1 ≤ t) : T t = t := by simp [T, smoothTransition.one_of_one_le h]
  have T2 (t) : |T t| ≤ |t| := by
    rw [abs_mul, abs_of_nonneg (smoothTransition.nonneg t)]; /-> ⊢ |t| * t.smoothTransition ≤ |t| -/ exact mul_le_of_le_one_right (abs_nonneg _) (smoothTransition.le_one t)
  clear_value T
  have D0 (t) (h : t < 0) : deriv T t = 0 := (EventuallyEq.deriv_eq (f := fun _ => 0) ((ge_mem_nhds h).mono T0)).trans (by simp)
  have D1 (t) (h : 1 < t) : deriv T t = 1 := (EventuallyEq.deriv_eq (f := id) ((le_mem_nhds h).mono T1)).trans (by simp)
  have cT := sT.continuous; have cT' := sT.continuous_deriv (by simp); have cp := sp.continuous; have cp' := sp.continuous_deriv (by simp)
  --> cT : Continuous T;  cT' : Continuous (deriv T);  cp : Continuous p;  cp' : Continuous (deriv p)
  obtain ⟨C, hC⟩ : ∃ C, ∀ t, |deriv T t| ≤ C := by
    obtain ⟨C, h⟩ := (isCompact_Icc (a := 0) (b := 1)).exists_bound_of_continuousOn cT'.continuousOn
    --> C : ℝ;  h : ∀ x ∈ Icc 0 1, ‖deriv T x‖ ≤ C
    simp only [norm_eq_abs] at h; /-> h : ∀ x ∈ Icc 0 1, |deriv T x| ≤ C -/ exact ⟨max C 1, fun t => by grind⟩
  let G := fun (n u : ℝ) => T (n * (1 - u)) / n * p u
  let G' := fun (n u : ℝ) => T (n * (1 - u)) / n * deriv p u - deriv T (n * (1 - u)) * p u
  have lim (m : ℕ) {a b : ℝ → ℝ} (ca : Continuous a) (cb : Continuous b) : Tendsto (fun n => ∫ r in (0:ℝ)..1,
      r ^ m * (T (n * (1 - r ^ 2)) / n * a (r ^ 2) - deriv T (n * (1 - r ^ 2)) * b (r ^ 2)) ^ 2) atTop
      (𝓝 (∫ r in (0:ℝ)..1, r ^ m * ((1 - r ^ 2) * a (r ^ 2) - b (r ^ 2)) ^ 2)) := by
    refine intervalIntegral.tendsto_integral_filter_of_dominated_convergence (fun r => |r ^ m| * (|1 - r ^ 2| * |a (r ^ 2)| + C * |b (r ^ 2)|) ^ 2)
      (Eventually.of_forall fun n => Continuous.aestronglyMeasurable (by fun_prop)) ((eventually_gt_atTop 0).mono fun n n0 => ae_of_all _ fun r _ => ?_)
      (Continuous.intervalIntegrable (by fun_prop) _ _) ((Measure.ae_ne volume 1).mono fun r ne hr => tendsto_const_nhds.congr' ?_)
    --> n : ℝ;  n0 : 0 < n;  r : ℝ;  x✝ : r ∈ uIoc 0 1
    --> ⊢ ‖…‖ ≤ |r ^ m| * (|1 - r ^ 2| * |a (r ^ 2)| + C * |b (r ^ 2)|) ^ 2
    · rw [norm_eq_abs, abs_mul, abs_pow _ 2]; gcongr; refine (abs_sub _ _).trans ?_; rw [abs_mul, abs_mul]; gcongr ?_ * _ + ?_ * _
      --> ⊢ |T (n * (1 - r ^ 2)) / n| ≤ |1 - r ^ 2|
      · rw [abs_div, div_le_iff₀' (by positivity), ← abs_mul]; /-> ⊢ |T (n * (1 - r ^ 2))| ≤ |n * (1 - r ^ 2)| -/ exact T2 _
      --> ⊢ |deriv T (n * (1 - r ^ 2))| ≤ C
      · exact hC _
    --> r : ℝ;  ne : r ≠ 1;  hr : r ∈ uIoc 0 1
    --> ⊢ (fun x => …) =ᶠ[atTop] fun n => r ^ m * (T (n * (1 - r ^ 2)) / n * a (r ^ 2) - deriv T (n * (1 - r ^ 2)) * b (r ^ 2)) ^ 2
    · rw [uIoc_of_le zero_le_one] at hr
      --> hr : r ∈ Ioc 0 1
      filter_upwards [(tendsto_id.atTop_mul_const (show 0 < 1 - r ^ 2 by nlinarith [hr.1, hr.2.lt_of_ne ne])).eventually_gt_atTop 1, eventually_gt_atTop 0] with n h n0
      --> n : ℝ;  h : 1 < id n * (1 - r ^ 2);  n0 : 0 < n
      --> ⊢ r ^ m * ((1 - r ^ 2) * a (r ^ 2) - b (r ^ 2)) ^ 2 = r ^ m * (T (n * (1 - r ^ 2)) / n * a (r ^ 2) - deriv T (n * (1 - r ^ 2)) * b (r ^ 2)) ^ 2
      rw [id] at h; /-> h : 1 < n * (1 - r ^ 2) -/ rw [T1 _ h.le, D1 _ h, one_mul, mul_div_cancel_left₀ _ n0.ne']
  have l0 (m) := lim m cp (continuous_const (y := 0)); simp only [mul_zero, sub_zero] at l0
  --> l0 : ∀ (m : ℕ), Tendsto (fun n => ∫ (r : ℝ) in 0..1, r ^ m * (T (n * (1 - r ^ 2)) / n * p (r ^ 2)) ^ 2) atTop (𝓝 (∫ (r : ℝ) in 0..1, r ^ m * ((1 - r ^ 2) * p (r ^ 2)) ^ 2))
  obtain ⟨n, n0, (z0 : 0 < ∫ r in (0:ℝ)..1, r ^ 2 * G n (r ^ 2) ^ 2), (z1 : k / R ^ 2 * (4 * ∫ r in (0:ℝ)..1, r ^ 4 * G' n (r ^ 2) ^ 2)
      + R ^ 2 / 2 * (∫ r in (0:ℝ)..1, r ^ 4 * G n (r ^ 2) ^ 2) < K * ∫ r in (0:ℝ)..1, r ^ 2 * G n (r ^ 2) ^ 2)⟩ := ((eventually_gt_atTop 0).and (((l0 2).eventually_const_lt h0).and
    (((((lim 4 cp' cp).const_mul 4).const_mul _).add ((l0 4).const_mul _)).eventually_lt ((l0 2).const_mul K) h))).exists
  --> n : ℝ;  n0 : 0 < n;  z0 : 0 < ∫ (r : ℝ) in 0..1, r ^ 2 * G n (r ^ 2) ^ 2
  --> z1 : k / R ^ 2 * (4 * ∫ (r : ℝ) in 0..1, r ^ 4 * G' n (r ^ 2) ^ 2) + R ^ 2 / 2 * ∫ (r : ℝ) in 0..1, r ^ 4 * G n (r ^ 2) ^ 2 < K * ∫ (r : ℝ) in 0..1, r ^ 2 * G n (r ^ 2) ^ 2
  have sG : Sm (G n) := by fun_prop
  have dG (u) : HasDerivAt (G n) (G' n u) u :=
    ((((dif sT _).hasDerivAt.comp u (((hasDerivAt_id' u).const_sub 1).const_mul n)).div_const n).mul (dif sp u).hasDerivAt).congr_deriv (by
      --> u : ℝ
      --> ⊢ deriv T (n * (1 - u)) * (n * -1) / n * p u + (T ∘ fun y => n * (1 - y)) u / n * deriv p u = G' n u
      simp only [G', comp_apply]; field_simp; /-> ⊢ -(n * deriv T (n * (1 - u)) * p u) + T (n * (1 - u)) * deriv p u = T (n * (1 - u)) * deriv p u - n * deriv T (n * (1 - u)) * p u -/ ring)
  have zG (r) (h : R < r) : G n (r ^ 2 / R ^ 2) = 0 ∧ G' n (r ^ 2 / R ^ 2) = 0 := by
    have : n * (1 - r ^ 2 / R ^ 2) < 0 := mul_neg_of_pos_of_neg n0 (sub_neg.2 ((one_lt_div (by positivity)).2 (by gcongr)))
    simp [G, G', T0 _ this.le, D0 _ this]
  generalize G n = F at *; generalize G' n = F' at *; clear * - R0 z0 z1 sG dG zG
  --> F : ℝ → ℝ;  z0 : 0 < ∫ (r : ℝ) in 0..1, r ^ 2 * F (r ^ 2) ^ 2;  sG : ContDiff ℝ ∞ F;  F' : ℝ → ℝ
  --> z1 : k / R ^ 2 * (4 * ∫ (r : ℝ) in 0..1, r ^ 4 * F' (r ^ 2) ^ 2) + R ^ 2 / 2 * ∫ (r : ℝ) in 0..1, r ^ 4 * F (r ^ 2) ^ 2 < K * ∫ (r : ℝ) in 0..1, r ^ 2 * F (r ^ 2) ^ 2
  --> dG : ∀ (u : ℝ), HasDerivAt F (F' u) u
  --> zG : ∀ (r : ℝ), R < r → F (r ^ 2 / R ^ 2) = 0 ∧ F' (r ^ 2 / R ^ 2) = 0
  have sc (m : ℕ) {F : ℝ → ℝ} (z : ∀ r, R < r → F (r ^ 2 / R ^ 2) = 0) :
      ∫ x : Space, ‖x‖ ^ m * F (‖x‖ ^ 2 / R ^ 2) ^ 2 = 4 * π * (R ^ (m + 3) * ∫ r in (0:ℝ)..1, r ^ (m + 2) * F (r ^ 2) ^ 2) := by
    have := intervalIntegral.mul_integral_comp_mul_left (a := 0) (b := 1) (f := fun r => r ^ 2 * (r ^ m * F (r ^ 2 / R ^ 2) ^ 2)) (c := R)
    --> this : R * ∫ (x : ℝ) in 0..1, (R * x) ^ 2 * ((R * x) ^ m * F ((R * x) ^ 2 / R ^ 2) ^ 2) = ∫ (x : ℝ) in R * 0..R * 1, x ^ 2 * (x ^ m * F (x ^ 2 / R ^ 2) ^ 2)
    rw [mul_zero, mul_one] at this
    --> this : … = ∫ (x : ℝ) in 0..R, …
    rw [int_radial' (f := fun r => r ^ m * F (r ^ 2 / R ^ 2) ^ 2) R0.le (fun r h => by simp [z r h]) fun _ _ _ => rfl, ← this]
    --> ⊢ 4 * π * (R * ∫ (x : ℝ) in 0..1, (R * x) ^ 2 * ((R * x) ^ m * F ((R * x) ^ 2 / R ^ 2) ^ 2)) = …
    congr 1; simp only [← intervalIntegral.integral_const_mul]; congr 1; ext r
    --> r : ℝ
    --> ⊢ R * ((R * r) ^ 2 * ((R * r) ^ m * F ((R * r) ^ 2 / R ^ 2) ^ 2)) = R ^ (m + 3) * (r ^ (m + 2) * F (r ^ 2) ^ 2)
    rw [show (R * r) ^ 2 / R ^ 2 = r ^ 2 by field_simp]; /-> ⊢ R * ((R * r) ^ 2 * ((R * r) ^ m * F (r ^ 2) ^ 2)) = R ^ (m + 3) * (r ^ (m + 2) * F (r ^ 2) ^ 2) -/ ring
  have i0 := sc 0 fun r h => (zG r h).1; have i1 := sc 2 fun r h => (zG r h).1; have i2 := sc 2 fun r h => (zG r h).2
  --> i0 : ∫ (x : Space), ‖x‖ ^ 0 * F (‖x‖ ^ 2 / R ^ 2) ^ 2 = 4 * π * (R ^ (0 + 3) * ∫ (r : ℝ) in 0..1, r ^ (0 + 2) * F (r ^ 2) ^ 2)
  --> i1 : ∫ (x : Space), ‖x‖ ^ 2 * F (‖x‖ ^ 2 / R ^ 2) ^ 2 = 4 * π * (R ^ (2 + 3) * ∫ (r : ℝ) in 0..1, r ^ (2 + 2) * F (r ^ 2) ^ 2)
  --> i2 : ∫ (x : Space), ‖x‖ ^ 2 * F' (‖x‖ ^ 2 / R ^ 2) ^ 2 = 4 * π * (R ^ (2 + 3) * ∫ (r : ℝ) in 0..1, r ^ (2 + 2) * F' (r ^ 2) ^ 2)
  simp only [Nat.reduceAdd] at i0 i1 i2
  --> i0 : ∫ (x : Space), ‖x‖ ^ 0 * F (‖x‖ ^ 2 / R ^ 2) ^ 2 = 4 * π * (R ^ 3 * ∫ (r : ℝ) in 0..1, r ^ 2 * F (r ^ 2) ^ 2)
  --> i1 : ∫ (x : Space), ‖x‖ ^ 2 * F (‖x‖ ^ 2 / R ^ 2) ^ 2 = 4 * π * (R ^ 5 * ∫ (r : ℝ) in 0..1, r ^ 4 * F (r ^ 2) ^ 2)
  --> i2 : … = 4 * π * (R ^ 5 * ∫ (r : ℝ) in 0..1, r ^ 4 * F' (r ^ 2) ^ 2)
  generalize ∫ r in (0:ℝ)..1, r ^ 2 * F (r ^ 2) ^ 2 = Z at *
  --> Z : ℝ;  z0 : 0 < Z
  --> z1 : k / R ^ 2 * (4 * ∫ (r : ℝ) in 0..1, r ^ 4 * F' (r ^ 2) ^ 2) + R ^ 2 / 2 * ∫ (r : ℝ) in 0..1, r ^ 4 * F (r ^ 2) ^ 2 < K * Z
  --> i0 : ∫ (x : Space), ‖x‖ ^ 0 * F (‖x‖ ^ 2 / R ^ 2) ^ 2 = 4 * π * (R ^ 3 * Z)
  obtain ⟨c, hc⟩ : ∃ c : ℝ, c ^ 2 = (4 * π * (R ^ 3 * Z))⁻¹ := ⟨_, sq_sqrt (by positivity)⟩
  have s (x : Space) (h : c * F (sq2 x / R ^ 2) ≠ 0) : ‖x‖ ≤ R := not_lt.1 fun l => h (by simp [sq2, zG _ l])
  refine ⟨fun x => c * F (sq2 x / R ^ 2), ⟨by fun_prop, HasCompactSupport.intro (isCompact_closedBall 0 R) fun x hx => by_contra fun h => hx (by simpa using s x h)⟩,
    ⟨by have := sG.continuous; fun_prop, fun _ => mul_self_nonneg _, fun x y e => by simp only [sq2, e], fun x h => s x (left_ne_zero_of_mul h), ?_⟩, ?_⟩
  --> ⊢ ∫ (x : Space), (fun x => c * F (sq2 x / R ^ 2)) x * (fun x => c * F (sq2 x / R ^ 2)) x = 1
  · calc _ = c ^ 2 * ∫ x : Space, ‖x‖ ^ 0 * F (‖x‖ ^ 2 / R ^ 2) ^ 2 := by rw [← integral_const_mul]; congr 1; ext x; unfold sq2; /-> x : Space  ⊢ (fun x => c * F (‖x‖ ^ 2 / R ^ 2)) x * (fun x => c * F (‖x‖ ^ 2 / R ^ 2)) x = c ^ 2 * (‖x‖ ^ 0 * F (‖x‖ ^ 2 / R ^ 2) ^ 2) -/ ring
      _ = _ := by rw [i0, hc]; /-> ⊢ (4 * π * (R ^ 3 * Z))⁻¹ * (4 * π * (R ^ 3 * Z)) = 1 -/ field_simp
  --> ⊢ (k * ∫ (x : Space), ∑ c_1, D (ev c_1) (fun x => c * F (sq2 x / R ^ 2)) x * D (ev c_1) (fun x => c * F (sq2 x / R ^ 2)) x) + (mom fun x => (fun x => c * F (sq2 x / R ^ 2)) x * (fun x => c * F (sq2 x / R ^ 2)) x) / 2 ≤ K
  · calc _ = k * (4 * c ^ 2 / R ^ 4 * ∫ x : Space, ‖x‖ ^ 2 * F' (‖x‖ ^ 2 / R ^ 2) ^ 2) + (c ^ 2 * ∫ x : Space, ‖x‖ ^ 2 * F (‖x‖ ^ 2 / R ^ 2) ^ 2) / 2 := by
          unfold mom; congr 2 <;> rw [← integral_const_mul] <;> congr 1 <;> ext x
          --> x : Space  ⊢ … = 4 * c ^ 2 / R ^ 4 * (‖x‖ ^ 2 * F' (‖x‖ ^ 2 / R ^ 2) ^ 2)
          · have d (v) := D_comp' (v := v) (x := x) (φ := fun u => c * F (u / R ^ 2)) sm_sq2 (((dG _).comp _ ((hasDerivAt_id' _).div_const (R ^ 2))).const_mul c)
            --> d : ∀ (v : Space), D v (fun x => c * F (sq2 x / R ^ 2)) x = c * (F' (sq2 x / R ^ 2) * (1 / R ^ 2)) * D v sq2 x
            simp only [d, D_sq2]; simp only [sq2, nsq, Fin.sum_univ_three]; ring
          --> x : Space  ⊢ (fun x => …) x * sq2 x = c ^ 2 * (‖x‖ ^ 2 * F (‖x‖ ^ 2 / R ^ 2) ^ 2)
          · unfold sq2; /-> ⊢ (fun x => (fun x => c * F (‖x‖ ^ 2 / R ^ 2)) x * (fun x => c * F (‖x‖ ^ 2 / R ^ 2)) x) x * ‖x‖ ^ 2 = … -/ ring
      _ = _ := by rw [i1, i2, hc]; /-> ⊢ k * (4 * (4 * π * (R ^ 3 * Z))⁻¹ / R ^ 4 * (4 * π * (R ^ 5 * …))) + (4 * π * (R ^ 3 * Z))⁻¹ * (4 * π * (R ^ 5 * …)) / 2 = (k / R ^ 2 * (4 * ∫ (r : ℝ) in 0..1, r ^ 4 * F' (r ^ 2) ^ 2) + R ^ 2 / 2 * ∫ (r : ℝ) in 0..1, r ^ 4 * F (r ^ 2) ^ 2) / Z -/ field_simp
      _ ≤ K := (div_le_iff₀ z0).2 z1.le

lemma packet_all (k : ℝ) (R) (R0 : 0 < R) : ∃ K, Packet k R K := by
  have p : 0 < ∫ r in (0:ℝ)..1, r ^ 2 * ((1 - r ^ 2) * 1) ^ 2 := intervalIntegral.intervalIntegral_pos_of_pos_on
    (Continuous.intervalIntegrable (by fun_prop) _ _) (fun r ⟨a, b⟩ => by have : 0 < 1 - r ^ 2 := (by nlinarith); positivity) one_pos
  exact ⟨_, packet_of (p := fun _ => 1) contDiff_const R0 p ((div_lt_iff₀ p).1 (lt_add_one _))⟩

def pmom (n m : ℕ) (c : ℕ → ℝ) : ℝ := ∑ i ∈ Finset.range n, ∑ j ∈ Finset.range n, c i * c j / ((2 * i + 2 * j + m + 1 : ℕ) : ℝ)
lemma pmom_eq (n m : ℕ) (c : ℕ → ℝ) : ∫ r in (0:ℝ)..1, r ^ m * (∑ i ∈ Finset.range n, c i * (r ^ 2) ^ i) ^ 2 = pmom n m c := by
  have : ∀ r : ℝ, r ^ m * (∑ i ∈ Finset.range n, c i * (r ^ 2) ^ i) ^ 2 = ∑ i ∈ Finset.range n, ∑ j ∈ Finset.range n, c i * c j * r ^ (2 * i + 2 * j + m) := fun r => by
    --> r : ℝ  ⊢ … = ∑ i ∈ Finset.range n, ∑ j ∈ Finset.range n, c i * c j * r ^ (2 * i + 2 * j + m)
    rw [sq, Finset.sum_mul_sum]; simp only [Finset.mul_sum]; /-> ⊢ ∑ x ∈ Finset.range n, ∑ i ∈ Finset.range n, r ^ m * (c x * (r ^ 2) ^ x * (c i * (r ^ 2) ^ i)) = … -/ exact Finset.sum_congr rfl fun _ _ => Finset.sum_congr rfl fun _ _ => by ring
  simp only [this]; rw [intervalIntegral.integral_finset_sum fun _ _ => Continuous.intervalIntegrable (by fun_prop) _ _]
  --> ⊢ ∑ i ∈ Finset.range n, ∫ (x : ℝ) in 0..1, ∑ j ∈ Finset.range n, c i * c j * x ^ (2 * i + 2 * j + m) = pmom n m c
  refine Finset.sum_congr rfl fun i _ => ?_
  --> i : ℕ;  x✝ : i ∈ Finset.range n  ⊢ … = ∑ j ∈ Finset.range n, c i * c j / ↑(2 * i + 2 * j + m + 1)
  rw [intervalIntegral.integral_finset_sum fun _ _ => Continuous.intervalIntegrable (by fun_prop) _ _]; /-> ⊢ ∑ i_1 ∈ Finset.range n, ∫ (x : ℝ) in 0..1, c i * c i_1 * x ^ (2 * i + 2 * i_1 + m) = … -/ simp [div_eq_mul_inv]
/-- The packet `(1 - u) ∑ a (i + 1) uⁱ`, where `u = r² / R²`. -/
lemma packet_poly (n : ℕ) (a : ℕ → ℝ) (a0 : a 0 = 0) (a1 : a (n + 1) = 0) {R K : ℝ} (R0 : 0 < R) (h0 : 0 < pmom (n + 1) 2 fun i => a (i + 1) - a i)
    (h : k / R ^ 2 * (4 * pmom n 4 fun i => ((i + 1 : ℕ) : ℝ) * (a (i + 2) - a (i + 1))) + R ^ 2 / 2 * (pmom (n + 1) 4 fun i => a (i + 1) - a i)
      < K * pmom (n + 1) 2 fun i => a (i + 1) - a i) : Packet k R K := by
  let p := fun u : ℝ => ∑ i ∈ Finset.range n, a (i + 1) * u ^ i
  have sp : Sm p := by fun_prop
  have e (u) : (1 - u) * p u = ∑ i ∈ Finset.range (n + 1), (a (i + 1) - a i) * u ^ i := by
    simp only [sub_mul, Finset.sum_sub_distrib]; rw [Finset.sum_range_succ, Finset.sum_range_succ']
    --> ⊢ 1 * p u - u * p u = ∑ x ∈ Finset.range n, a (x + 1) * u ^ x + a (n + 1) * u ^ n - (∑ k ∈ Finset.range n, a (k + 1) * u ^ (k + 1) + a 0 * u ^ 0)
    simp [p, a0, a1, Finset.mul_sum, pow_succ', mul_left_comm]
  have e' (u) : (1 - u) * deriv p u - p u = ∑ i ∈ Finset.range n, ((i + 1 : ℕ) : ℝ) * (a (i + 2) - a (i + 1)) * u ^ i := by
    have := ((hasDerivAt_id' u).const_sub 1).fun_mul (dif sp u).hasDerivAt
    --> this : HasDerivAt (fun i => (1 - i) * p i) (-1 * p u + (1 - u) * deriv p u) u
    simp only [e] at this
    --> this : HasDerivAt (fun i => ∑ i_1 ∈ Finset.range (n + 1), (a (i_1 + 1) - a i_1) * i ^ i_1) (-1 * p u + (1 - u) * deriv p u) u
    refine (Eq.trans (by ring) (this.unique (HasDerivAt.fun_sum fun i _ => (hasDerivAt_pow i u).const_mul _))).trans ?_
    --> ⊢ ∑ i ∈ Finset.range (n + 1), (a (i + 1) - a i) * (↑i * u ^ (i - 1)) = …
    simp [Finset.sum_range_succ', mul_left_comm, mul_assoc]
  exact packet_of sp R0 (by simpa only [e, pmom_eq] using h0) (by simpa only [e, e', pmom_eq] using h)

lemma prod_one {m : Fin N → Space → ℝ} (H : ∀ j, HI (m j) 1) (X : Conf N) (i : Fin N) {F : Space → ℝ} {a} (h : HI F a) :
    HI (fun x : Conf N => F (x i - X i) * ∏ j ∈ {i}ᶜ, m j (x j - X j)) a := by
  have k (j) : HI (fun y => (if j = i then F else m j) (y - X j)) (if j = i then a else 1) := by
    simp only [sub_eq_add_neg]; split_ifs; /-> h✝ : j = i  ⊢ HI (fun y => F (y + -X j)) a -/ exacts [h.shift _, (H j).shift _]
  refine HI.congr ⟨Integrable.fintype_prod fun j => (k j).1, integral_fintype_prod_volume_eq_prod fun j y => (if j = i then F else m j) (y - X j)⟩ (fun x => ?_) ?_
  --> x : Conf N
  --> ⊢ ∏ i_1, (if i_1 = i then F else m i_1) (x i_1 - X i_1) = F (x i - X i) * ∏ j ∈ {i}ᶜ, m j (x j - X j)
  · rw [Fintype.prod_eq_mul_prod_compl i, if_pos rfl]; congr 1; /-> ⊢ ∏ i_1 ∈ {i}ᶜ, (if i_1 = i then F else m i_1) (x i_1 - X i_1) = ∏ j ∈ {i}ᶜ, m j (x j - X j) -/ exact Finset.prod_congr rfl fun j hj => by rw [if_neg (by simpa using hj)]
  --> ⊢ ∏ i_1, ∫ (x : Space), (if i_1 = i then F else m i_1) (x - X i_1) = a
  · simp only [fun j => (k j).2]; /-> ⊢ (∏ x, if x = i then a else 1) = a -/ simp
lemma prod_avg {m : Fin N → Space → ℝ} (H : ∀ j, HI (m j) 1) (X : Conf N) (i : Fin N) (F : Space → ℝ) {a} (h : HI (fun h => m i h * F (X i + h)) a) :
    HI (fun x : Conf N => F (x i) * ∏ j, m j (x j - X j)) a :=
  (prod_one H X i h).congr (fun x => by rw [Fintype.prod_eq_mul_prod_compl i, add_sub_cancel]; ring) rfl

theorem product_state {σ : Fin N → Prop} (G : Ground k (Pot L E) σ L) (X : Conf N) {R K : Fin N → ℝ} (R0 : ∀ i, 0 ≤ R i) (P : ∀ i, Packet k (R i) (K i))
    (hX : ∀ i, X i ∈ core L (R i)) (sep : ∀ i j, i ≠ j → R i + R j < ‖X i - X j‖) : 0 ≤ Pot L E X + ∑ i, K i := by
  choose g tg H le using P
  --> g : Fin N → Space → ℝ;  tg : ∀ (i : Fin N), Tst (g i)
  --> H : ∀ (i : Fin N), Rad (fun x => g i x * g i x) (R i)
  --> le : ∀ (i : Fin N), (k * ∫ (x : Space), ∑ c, D (ev c) (g i) x * D (ev c) (g i) x) + (mom fun x => g i x * g i x) / 2 ≤ K i
  have sg (i) := (tg i).1
  --> sg : ∀ (i : Fin N), ContDiff ℝ ∞ (g i)
  obtain ⟨f, df⟩ : ∃ f : Conf N → ℝ, f = fun x => ∏ j, g j (x j - X j) := ⟨_, rfl⟩
  have sp (x) (h : f x ≠ 0) (i) : ‖x i - X i‖ ≤ R i := by
    rw [df] at h; /-> h : (fun x => ∏ j, g j (x j - X j)) x ≠ 0 -/ exact (H i).supp _ (mul_self_ne_zero.2 (Finset.prod_ne_zero_iff.1 h i (Finset.mem_univ i)))
  have b : Box L f := fun x h i => core_near (hX i) (by simpa using sp x h i)
  have t : Tst f := ⟨df ▸ contDiff_prod fun j _ => by fun_prop, HasCompactSupport.intro (isCompact_univ_pi fun _ => core_compact L 0)
    fun x hx => by_contra fun e => hx fun j _ => b x e j⟩
  have pos := G.disj t b fun p => by
    --> p : ↥(spinG σ)  ⊢ act (↑p) f = f ∨ ∀ (x : Conf N), f x * f (x ∘ ⇑↑p) = 0
    by_cases! e : ∀ i, p.1 i = i
    --> e : ∀ (i : Fin N), ↑p i = i
    · left; ext x; /-> x : Conf N  ⊢ act (↑p) f x = f x -/ simp [show p.1 = 1 from Equiv.ext e, act, sgn]
    --> e : ∃ i, ↑p i ≠ i
    obtain ⟨i, e⟩ := e
    --> i : Fin N;  e : ↑p i ≠ i
    refine .inr fun x => by_contra fun h => ?_
    --> x : Conf N;  h : ¬f x * f (x ∘ ⇑↑p) = 0  ⊢ False
    have a := sp x (left_ne_zero_of_mul h) (p.1 i); have b := sp (x ∘ p.1) (right_ne_zero_of_mul h) i
    --> a : ‖x (↑p i) - X (↑p i)‖ ≤ R (↑p i);  b : ‖(x ∘ ⇑↑p) i - X i‖ ≤ R i
    rw [norm_sub_rev] at a; rw [comp_apply] at b
    --> a : ‖X (↑p i) - x (↑p i)‖ ≤ R (↑p i);  b : ‖x (↑p i) - X i‖ ≤ R i
    linarith [sep _ _ e, norm_sub_le_norm_sub_add_norm_sub (X (p.1 i)) (x (p.1 i)) (X i)]
  --> pos : 0 ≤ Q k (Pot L E) f f
  have ff (x) : f x * f x = ∏ j, g j (x j - X j) * g j (x j - X j) := by rw [df, Finset.prod_mul_distrib]
  have H1 (j) := (H j).hi1
  --> H1 : ∀ (j : Fin N), HI (fun x => g j x * g j x) 1
  have hk (i) : HI (gri i f f) _ := (prod_one H1 X i (tI (fun x => ∑ c, D (ev c) (g i) x * D (ev c) (g i) x) (by have := tg i; tst))).congr (fun x => by
    --> i : Fin N;  x : Conf N
    --> ⊢ (∑ c, D (ev c) (g i) (x i - X i) * D (ev c) (g i) (x i - X i)) * ∏ j ∈ {i}ᶜ, g j (x j - X j) * g j (x j - X j) = gri i f f x
    have d (c) : D (dir i c) f x = D (ev c) (g i) (x i - X i) * ∏ j ∈ {i}ᶜ, g j (x j - X j) := D_eq t.1 (by
      --> c : Fin 3
      --> ⊢ HasDerivAt (fun t => f (x + t • dir i c)) (D (ev c) (g i) (x i - X i) * ∏ j ∈ {i}ᶜ, g j (x j - X j)) 0
      refine ((D_line0 (sg i) (x i - X i) (ev c)).mul_const _).congr_of_eventuallyEq (Eventually.of_forall fun t => ?_)
      --> t : ℝ
      --> ⊢ (fun t => f (x + t • dir i c)) t = (fun y => g i (x i - X i + y • ev c) * ∏ j ∈ {i}ᶜ, g j (x j - X j)) t
      simp only [df, Fintype.prod_eq_mul_prod_compl i]; congr 1
      --> ⊢ g i ((x + t • dir i c) i - X i) = g i (x i - X i + t • ev c)
      · simp [dir, add_sub_right_comm]
      --> ⊢ ∏ j ∈ {i}ᶜ, g j ((x + t • dir i c) j - X j) = ∏ j ∈ {i}ᶜ, g j (x j - X j)
      · exact Finset.prod_congr rfl fun j hj => by simp at hj; /-> j : Fin N;  hj : ¬j = i  ⊢ g j ((x + t • dir i c) j - X j) = g j (x j - X j) -/ simp [dir, hj])
    simp only [gri, d, Finset.prod_mul_distrib, Fin.sum_univ_three]; ring) rfl
  --> hk : ∀ (i : Fin N), HI (gri i f f) (∫ (x : Space), ∑ c, D (ev c) (g i) x * D (ev c) (g i) x)
  have hn : HI (fun x => f x * f x) 1 := ⟨t.hin.1, by
    --> ⊢ ∫ (x : Conf N), f x * f x = 1
    simp only [ff]; rw [integral_fintype_prod_volume_eq_prod fun j y => g j (y - X j) * g j (y - X j)]
    --> ⊢ ∏ i, ∫ (x : Space), g i (x - X i) * g i (x - X i) = 1
    exact Finset.prod_eq_one fun j _ => by simpa only [sub_eq_add_neg] using ((H1 j).shift (-X j)).2⟩
  have hp (i j) : ∫ x, 1 / ‖x i - x j‖ * (f x * f x) ≤ 1 / ‖X i - X j‖ := by
    by_cases e : j = i
    --> e : j = i
    · simp [e]
    --> e : ¬j = i
    have ne : X i - X j ≠ 0 := norm_pos_iff.1 (by linarith [sep i j (Ne.symm e), R0 i, R0 j])
    obtain ⟨M, rfl⟩ := Nat.exists_eq_add_one.2 i.pos
    --> M : ℕ;  σ : Fin (M + 1) → Prop;  X : Conf (M + 1);  R K : Fin (M + 1) → ℝ
    --> R0 : ∀ (i : Fin (M + 1)), 0 ≤ R i;  hX : ∀ (i : Fin (M + 1)), X i ∈ core L (R i)
    --> sep : ∀ (i j : Fin (M + 1)), i ≠ j → R i + R j < ‖X i - X j‖;  g : Fin (M + 1) → Space → ℝ
    --> tg : ∀ (i : Fin (M + 1)), Tst (g i);  H : ∀ (i : Fin (M + 1)), Rad (fun x => g i x * g i x) (R i)
    --> le : ∀ (i : Fin (M + 1)), …;  sg : ∀ (i : Fin (M + 1)), ContDiff ℝ ∞ (g i);  f : Conf (M + 1) → ℝ
    --> sp : ∀ (x : Conf (M + 1)), f x ≠ 0 → ∀ (i : Fin (M + 1)), ‖x i - X i‖ ≤ R i
    --> ff : ∀ (x : Conf (M + 1)), f x * f x = ∏ j, g j (x j - X j) * g j (x j - X j)
    --> H1 : ∀ (j : Fin (M + 1)), HI (fun x => g j x * g j x) 1
    --> hk : ∀ (i : Fin (M + 1)), HI (gri i f f) (∫ (x : Space), ∑ c, D (ev c) (g i) x * D (ev c) (g i) x)
    --> i j : Fin (M + 1)  ⊢ ∫ (x : Conf (M + 1)), 1 / ‖x i - x j‖ * (f x * f x) ≤ 1 / ‖X i - X j‖
    obtain ⟨j, rfl⟩ := Fin.exists_succAbove_eq e
    --> j : Fin M;  e : ¬i.succAbove j = i;  ne : X i - X (i.succAbove j) ≠ 0
    --> ⊢ ∫ (x : Conf (M + 1)), 1 / ‖x i - x (i.succAbove j)‖ * (f x * f x) ≤ 1 / ‖X i - X (i.succAbove j)‖
    refine ((((t.mulr t.1).hiV (FB.pair _ _).1).slice i).shift (X i) |>.le_ae ((H i).hipot _) ?_).trans ((H i).pot_le ne)
    --> ⊢ ∀ᵐ (x : Space), ∫ (x_1 : Conf M), 1 / ‖ins i (x + X i) x_1 i - ins i (x + X i) x_1 (i.succAbove j)‖ * (f (ins i (x + X i) x_1) * f (ins i (x + X i) x_1)) ≤ g i x * g i x * (1 / ‖x + (X i - X (i.succAbove j))‖)
    filter_upwards [Measure.ae_ne volume (X (i.succAbove j) - X i)] with y hy
    --> y : Space;  hy : y ≠ X (i.succAbove j) - X i
    --> ⊢ ∫ (x : Conf M), 1 / ‖ins i (y + X i) x i - ins i (y + X i) x (i.succAbove j)‖ * (f (ins i (y + X i) x) * f (ins i (y + X i) x)) ≤ g i y * g i y * (1 / ‖y + (X i - X (i.succAbove j))‖)
    rw [(((prod_avg (fun j => H1 (i.succAbove j)) (fun j => X (i.succAbove j)) j (fun z => 1 / ‖z - (y + X i)‖)
      (((H (i.succAbove j)).hipot (X (i.succAbove j) - X i - y)).congr (fun h => by congr 3; abel) rfl)).mul (g i y * g i y)).congr (fun x => by
        --> x : Conf M
        --> ⊢ g i y * g i y * (1 / ‖x j - (y + X i)‖ * ∏ j, g (i.succAbove j) (x j - X (i.succAbove j)) * g (i.succAbove j) (x j - X (i.succAbove j))) = …
        simp only [ff, Fin.prod_univ_succAbove _ i, ins_same, ins_other, add_sub_cancel_right, norm_sub_rev (y + X i)]; ring) rfl).2]
    --> ⊢ g i y * g i y * pot (fun x => g (i.succAbove j) x * g (i.succAbove j) x) (X (i.succAbove j) - X i - y) ≤ …
    refine mul_le_mul_of_nonneg_left (((H _).pot_le (sub_ne_zero.2 hy.symm)).trans (le_of_eq ?_)) (mul_self_nonneg _)
    --> ⊢ 1 / ‖X (i.succAbove j) - X i - y‖ = 1 / ‖y + (X i - X (i.succAbove j))‖
    rw [norm_sub_rev]; congr 2; /-> ⊢ y - (X (i.succAbove j) - X i) = y + (X i - X (i.succAbove j)) -/ abel
  rw [(hiQ k G.fb.1 f f).uniq (((HI.sum hk).mul k).add ((((HI.sum fun i => HI.sum fun j => (t.mulr t.1).hiV (FB.pair i j).1).mul (1 / 2)).sub
    (HI.sum fun i => prod_avg H1 X i (U0 L) ((H i).U0_avg L (X i)))).sub (hn.mul E))) fun x => by
      --> x : Conf N
      --> ⊢ k * gr f f x + Pot L E x * (f x * f x) = k * ∑ i, gri i f f x + (1 / 2 * ∑ i, ∑ i_1, 1 / ‖x i - x i_1‖ * (f x * f x) - ∑ i, U0 L (x i) * ∏ j, g j (x j - X j) * g j (x j - X j) - E * (f x * f x))
      simp only [← ff, ← Finset.sum_mul, gr, Pot, Finset.sum_neg_distrib]; ring] at pos
  --> pos : 0 ≤ (k * ∑ i, ∫ (x : Space), ∑ c, D (ev c) (g i) x * D (ev c) (g i) x) + (((1 / 2 * ∑ i, ∑ i_1, ∫ (x : Conf N), 1 / ‖x i - x i_1‖ * (f x * f x)) - ∑ i, ρ * ∫ (y : Space) in cube L, pot (fun x => g i x * g i x) (X i - y)) - E * 1)
  have s1 := Finset.sum_le_sum (s := .univ) fun i _ => Finset.sum_le_sum (s := .univ) fun j _ => hp i j
  --> s1 : ∑ i, ∑ i_1, ∫ (x : Conf N), 1 / ‖x i - x i_1‖ * (f x * f x) ≤ ∑ i, ∑ i_1, 1 / ‖X i - X i_1‖
  have s2 := Finset.sum_le_sum (s := .univ) fun i _ => add_le_add (le i) ((H i).U0_ge L (X i))
  --> s2 : ∑ i, ((k * ∫ (x : Space), ∑ c, D (ev c) (g i) x * D (ev c) (g i) x) + (mom fun x => g i x * g i x) / 2 + (U0 L (X i) - (mom fun x => g i x * g i x) / 2)) ≤ ∑ i, (K i + ρ * ∫ (y : Space) in cube L, pot (fun x => g i x * g i x) (X i - y))
  simp only [Finset.sum_add_distrib, Finset.sum_sub_distrib, ← Finset.mul_sum] at s2 pos
  --> s2 : (k * ∑ i, …) + ∑ x, (mom fun x_1 => g x x_1 * g x x_1) / 2 + (∑ x, U0 L (X x) - ∑ x, (mom fun x_1 => g x x_1 * g x x_1) / 2) ≤ ∑ x, K x + ρ * ∑ i, …
  --> pos : 0 ≤ … + ((… - ρ * ∑ i, …) - E * 1)
  simp only [Pot, Finset.sum_neg_distrib]; /-> ⊢ 0 ≤ 1 / 2 * ∑ i, ∑ j, 1 / ‖X i - X j‖ + -∑ x, U0 L (X x) + -E + ∑ i, K i -/ linarith
end

end Gas
end

noncomputable section
namespace Gas
open MeasureTheory Set Filter Topology Real Function
open scoped ContDiff RealInnerProductSpace

/-! ## The energy of a body-centred cubic trial state -/
section
variable {m : ℕ} {a : ℝ}

lemma vacancies {ι : Type} [DecidableEq ι] (A : ι → ι → ℝ) (B : ι → ℝ) (A0 : ∀ i j, 0 ≤ A i j) (Ad : ∀ i, A i i = 0) {N : ℕ} (N0 : 0 < N)
    (n) (hn : N ≤ n) : ∀ S : Finset ι, S.card = n → ∃ T : Finset ι, T.card = N ∧
    (∑ i ∈ T, ∑ j ∈ T, A i j) - ∑ i ∈ T, B i ≤ (N / n) ^ 2 * (∑ i ∈ S, ∑ j ∈ S, A i j) - N / n * ∑ i ∈ S, B i := by
  induction n, hn using Nat.le_induction with
  --> ⊢ ∀ (S : Finset ι), S.card = N → ∃ T, T.card = N ∧ … ≤ (↑N / ↑N) ^ 2 * ∑ i ∈ S, ∑ j ∈ S, A i j - ↑N / ↑N * ∑ i ∈ S, B i
  | base => exact fun S h => ⟨S, h, by simp [N0.ne']⟩
  | succ n hn ih =>
    --> ih : ∀ (S : Finset ι), S.card = n → ∃ T, T.card = N ∧ ∑ i ∈ T, ∑ j ∈ T, A i j - ∑ i ∈ T, B i ≤ (↑N / ↑n) ^ 2 * ∑ i ∈ S, ∑ j ∈ S, A i j - ↑N / ↑n * ∑ i ∈ S, B i
    --> ⊢ ∀ (S : Finset ι), S.card = n + 1 → ∃ T, T.card = N ∧ … ≤ (↑N / ↑(n + 1)) ^ 2 * ∑ i ∈ S, ∑ j ∈ S, A i j - ↑N / ↑(n + 1) * ∑ i ∈ S, B i
    intro S h
    --> S : Finset ι;  h : S.card = n + 1
    have n0 : (0 : ℝ) < n := Nat.cast_pos.2 (by omega)
    obtain ⟨c, hc, le⟩ := Finset.exists_le_of_sum_le (Finset.card_pos.1 (by omega) : S.Nonempty)
      (f := fun c => (N / n : ℝ) ^ 2 * (∑ i ∈ S.erase c, ∑ j ∈ S.erase c, A i j) - N / n * ∑ i ∈ S.erase c, B i)
      (g := fun _ => (N / (n + 1 : ℕ) : ℝ) ^ 2 * (∑ i ∈ S, ∑ j ∈ S, A i j) - N / (n + 1 : ℕ) * ∑ i ∈ S, B i) (by
      --> ⊢ ∑ i ∈ S, ((↑N / ↑n) ^ 2 * ∑ i_1 ∈ S.erase i, ∑ j ∈ S.erase i, A i_1 j - ↑N / ↑n * ∑ i ∈ S.erase i, B i) ≤ ∑ i ∈ S, (… - ↑N / ↑(n + 1) * ∑ i ∈ S, B i)
      simp +contextual only [Finset.sum_erase_eq_sub, Ad, sub_zero]
      --> ⊢ ∑ x ∈ S, ((↑N / ↑n) ^ 2 * (∑ x_1 ∈ S, (∑ j ∈ S, A x_1 j - A x_1 x) - ∑ j ∈ S, A x j) - ↑N / ↑n * (∑ i ∈ S, B i - B x)) ≤ …
      simp only [Finset.sum_sub_distrib, ← Finset.mul_sum, Finset.sum_const, h, nsmul_eq_mul]
      --> ⊢ (↑N / ↑n) ^ 2 * (↑(n + 1) * ∑ x ∈ S, ∑ j ∈ S, A x j - ∑ x ∈ S, ∑ x_1 ∈ S, A x_1 x - ∑ x ∈ S, ∑ j ∈ S, A x j) - ↑N / ↑n * (↑(n + 1) * ∑ i ∈ S, B i - ∑ i ∈ S, B i) ≤ (↑N / ↑(n + 1)) ^ 2 * (↑(n + 1) * ∑ i ∈ S, ∑ j ∈ S, A i j) - ↑N / ↑(n + 1) * (↑(n + 1) * ∑ i ∈ S, B i)
      rw [Finset.sum_comm (f := fun i j => A j i)]
      --> ⊢ (↑N / ↑n) ^ 2 * (↑(n + 1) * ∑ x ∈ S, ∑ j ∈ S, A x j - ∑ y ∈ S, ∑ x ∈ S, A y x - ∑ x ∈ S, ∑ j ∈ S, A x j) - … ≤ …
      have p : 0 ≤ ∑ i ∈ S, ∑ j ∈ S, A i j := Finset.sum_nonneg fun i _ => Finset.sum_nonneg fun j _ => A0 i j
      generalize ∑ i ∈ S, ∑ j ∈ S, A i j = P at *
      --> P : ℝ;  p : 0 ≤ P
      --> ⊢ (↑N / ↑n) ^ 2 * (↑(n + 1) * P - P - P) - … ≤ (↑N / ↑(n + 1)) ^ 2 * (↑(n + 1) * P) - …
      refine le_of_le_of_eq (le_add_of_nonneg_right (by positivity : 0 ≤ (N / n : ℝ) ^ 2 * P / (n + 1))) ?_
      --> ⊢ … + (↑N / ↑n) ^ 2 * P / (↑n + 1) = …
      push_cast; field_simp; /-> ⊢ (↑n + 1) * (↑N * P * (↑n + 1 - 1 - 1) - ↑n * (↑n + 1 - 1) * ∑ i ∈ S, B i) + ↑N * P = ↑n ^ 2 * (↑N * P - (↑n + 1) * ∑ i ∈ S, B i) -/ ring)
    --> c : ι;  hc : c ∈ S
    --> le : (↑N / ↑n) ^ 2 * ∑ i ∈ S.erase c, ∑ j ∈ S.erase c, A i j - ↑N / ↑n * ∑ i ∈ S.erase c, B i ≤ (↑N / ↑(n + 1)) ^ 2 * ∑ i ∈ S, ∑ j ∈ S, A i j - ↑N / ↑(n + 1) * ∑ i ∈ S, B i
    obtain ⟨T, a, b⟩ := ih (S.erase c) (by simp [hc, h])
    --> T : Finset ι;  a : T.card = N
    --> b : ∑ i ∈ T, ∑ j ∈ T, A i j - ∑ i ∈ T, B i ≤ (↑N / ↑n) ^ 2 * ∑ i ∈ S.erase c, ∑ j ∈ S.erase c, A i j - ↑N / ↑n * ∑ i ∈ S.erase c, B i
    exact ⟨T, a, b.trans le⟩

abbrev Site (m : ℕ) := Fin 2 × (Fin 3 → Fin m)
def idx (i : Site m) (c : Fin 3) : ℤ := 2 * (i.2 c : ℕ) + (i.1 : ℕ)
def site (a : ℝ) (i : Site m) : Space := WithLp.toLp 2 fun c => a / 2 * idx i c + a / 4
lemma idx_inj : Injective (idx (m := m)) := fun i j h => by
  --> ⊢ i = j
  have e (c) := congrFun h c; simp only [idx] at e
  --> e : ∀ (c : Fin 3), 2 * ↑↑(i.2 c) + ↑↑i.1 = 2 * ↑↑(j.2 c) + ↑↑j.1
  exact Prod.ext (by have := e 0; omega) (funext fun c => by have := e c; /-> c : Fin 3;  this : 2 * ↑↑(i.2 c) + ↑↑i.1 = 2 * ↑↑(j.2 c) + ↑↑j.1  ⊢ i.2 c = j.2 c -/ omega)
lemma site_sq (i j : Site m) : sq2 (site a i - site a j) = a ^ 2 / 4 * ∑ c, ((idx i c - idx j c : ℤ) : ℝ) ^ 2 := by
  simp [sq2_eq, site, Fin.sum_univ_three]; /-> ⊢ (a / 2 * ↑(idx i 0) - a / 2 * ↑(idx j 0)) ^ 2 + (a / 2 * ↑(idx i 1) - a / 2 * ↑(idx j 1)) ^ 2 + (a / 2 * ↑(idx i 2) - a / 2 * ↑(idx j 2)) ^ 2 = a ^ 2 / 4 * ((↑(idx i 0) - ↑(idx j 0)) ^ 2 + (↑(idx i 1) - ↑(idx j 1)) ^ 2 + (↑(idx i 2) - ↑(idx j 2)) ^ 2) -/ ring
lemma site_mem (ha : 0 ≤ a) (i : Site m) : site a i ∈ core (a * m) (a / 4) := fun c => by
  --> ⊢ a / 4 ≤ (site a i).ofLp c ∧ (site a i).ofLp c ≤ a * ↑m - a / 4
  have : (0 : ℝ) ≤ idx i c ∧ (idx i c : ℝ) + 1 ≤ 2 * m := by norm_cast; unfold idx; /-> ⊢ 0 ≤ 2 * ↑↑(i.2 c) + ↑↑i.1 ∧ 2 * ↑↑(i.2 c) + ↑↑i.1 + 1 ≤ ↑(2 * m) -/ omega
  simp only [site]; /-> ⊢ a / 4 ≤ a / 2 * ↑(idx i c) + a / 4 ∧ a / 2 * ↑(idx i c) + a / 4 ≤ a * ↑m - a / 4 -/ constructor <;> nlinarith
lemma site_sep {i j : Site m} (h : i ≠ j) : 3 ≤ ∑ c, ((idx i c - idx j c : ℤ) : ℝ) ^ 2 := by
  norm_cast
  --> ⊢ 3 ≤ ∑ x, (idx i x - idx j x) ^ 2
  by_cases e : i.1 = j.1
  --> e : i.1 = j.1
  · obtain ⟨c, hc⟩ := ne_iff.1 (idx_inj.ne h)
    --> c : Fin 3;  hc : idx i c ≠ idx j c
    refine le_trans ?_ (Finset.single_le_sum (fun _ _ => sq_nonneg _) (Finset.mem_univ c))
    --> ⊢ 3 ≤ (idx i c - idx j c) ^ 2
    rcases (by unfold idx at *; omega : idx i c - idx j c ≤ -2 ∨ 2 ≤ idx i c - idx j c) with l | l <;> nlinarith
  --> e : ¬i.1 = j.1
  · refine le_trans (by simp) (Finset.sum_le_sum (f := fun _ => 1) fun c _ => ?_)
    --> c : Fin 3;  x✝ : c ∈ Finset.univ  ⊢ 1 ≤ (idx i c - idx j c) ^ 2
    rcases (by unfold idx; omega : idx i c - idx j c ≤ -1 ∨ 1 ≤ idx i c - idx j c) with l | l <;> nlinarith

open Complex in
lemma line_int (a κ : ℝ) (m : ℕ) : ∫ y in (0:ℝ)..a * m, cexp ((κ * y : ℝ) * I) =
    (a * sinc (κ * a / 2) : ℝ) * cexp ((κ * (a / 4) : ℝ) * I) * ∑ j : Fin m, cexp ((κ * (a * j + a / 4) : ℝ) * I) := by
  by_cases k0 : κ = 0
  --> k0 : κ = 0
  · simp [k0]
  --> k0 : ¬κ = 0
  by_cases a0 : a = 0
  --> a0 : a = 0
  · simp [a0]
  --> a0 : ¬a = 0
  have k1 := ofReal_ne_zero.2 k0; have a1 := ofReal_ne_zero.2 a0
  --> k1 : ↑κ ≠ 0;  a1 : ↑a ≠ 0
  rw [sinc_of_ne_zero (by positivity)]; push_cast
  --> ⊢ ∫ (y : ℝ) in 0..a * ↑m, cexp (↑κ * ↑y * I) = ↑a * (Complex.sin (↑κ * ↑a / 2) / (↑κ * ↑a / 2)) * cexp (↑κ * (↑a / 4) * I) * ∑ x, cexp (↑κ * (↑a * ↑↑x + ↑a / 4) * I)
  simp only [mul_right_comm (κ : ℂ) _ I]
  --> ⊢ ∫ (y : ℝ) in 0..a * ↑m, cexp (↑κ * I * ↑y) = … * cexp (↑κ * I * (↑a / 4)) * ∑ x, cexp (↑κ * I * (↑a * ↑↑x + ↑a / 4))
  rw [integral_exp_mul_complex (by simpa), Finset.mul_sum, div_eq_iff (by simpa), Finset.sum_mul]
  --> ⊢ cexp (↑κ * I * ↑(a * ↑m)) - cexp (↑κ * I * ↑0) = ∑ i, … * cexp (↑κ * I * (↑a * ↑↑i + ↑a / 4)) * (↑κ * I)
  refine Eq.trans (b := ∑ j ∈ Finset.range m, (cexp (κ * I * (a * (j + 1 : ℕ))) - cexp (κ * I * (a * j)))) ?_ ?_
  --> ⊢ … = ∑ j ∈ Finset.range m, (cexp (↑κ * I * (↑a * ↑(j + 1))) - cexp (↑κ * I * (↑a * ↑j)))
  · rw [Finset.sum_range_sub fun j : ℕ => cexp (κ * I * (a * j))]; /-> ⊢ cexp (↑κ * I * ↑(a * ↑m)) - cexp (↑κ * I * ↑0) = cexp (↑κ * I * (↑a * ↑m)) - cexp (↑κ * I * (↑a * ↑0)) -/ simp
  --> ⊢ ∑ j ∈ Finset.range m, (cexp (↑κ * I * (↑a * ↑(j + 1))) - cexp (↑κ * I * (↑a * ↑j))) = …
  rw [Finset.sum_range]; refine Finset.sum_congr rfl fun j _ => ?_
  --> j : Fin m;  x✝ : j ∈ Finset.univ
  --> ⊢ cexp (↑κ * I * (↑a * ↑(↑j + 1))) - cexp (↑κ * I * (↑a * ↑↑j)) = … * cexp (↑κ * I * (↑a * ↑↑j + ↑a / 4)) * (↑κ * I)
  rw [show κ * I * (a * ((j : ℕ) + 1 : ℕ)) = κ * a / 2 * I + κ * I * (a / 4) + κ * I * (a * j + a / 4) by push_cast; /-> ⊢ ↑κ * I * (↑a * (↑↑j + 1)) = ↑κ * ↑a / 2 * I + ↑κ * I * (↑a / 4) + ↑κ * I * (↑a * ↑↑j + ↑a / 4) -/ ring,
    show κ * I * (a * (j : ℕ)) = -(κ * a / 2) * I + κ * I * (a / 4) + κ * I * (a * j + a / 4) by ring, Complex.sin]
  --> ⊢ cexp (↑κ * ↑a / 2 * I + ↑κ * I * (↑a / 4) + ↑κ * I * (↑a * ↑↑j + ↑a / 4)) - cexp (-(↑κ * ↑a / 2) * I + ↑κ * I * (↑a / 4) + ↑κ * I * (↑a * ↑↑j + ↑a / 4)) = ↑a * ((cexp (-(↑κ * ↑a / 2) * I) - cexp (↑κ * ↑a / 2 * I)) * I / 2 / (↑κ * ↑a / 2)) * cexp (↑κ * I * (↑a / 4)) * cexp (↑κ * I * (↑a * ↑↑j + ↑a / 4)) * (↑κ * I)
  simp only [Complex.exp_add]; field_simp; rw [I_sq]; /-> ⊢ cexp (↑κ * ↑a * I / 2) - cexp (-(↑κ * ↑a * I / 2)) = -1 * (cexp (-(↑κ * ↑a * I / 2)) - cexp (↑κ * ↑a * I / 2)) -/ ring

open Complex in
lemma Sk_small (ha : 0 ≤ a) (ha' : a ≤ 2.5) {r : ℝ} (hr : r * a ^ 3 = 2) (k : Space) : Sk r (a * m) (site (m := m) a) k ≤
    4 * sq2 k ^ 2 * ((∑ j, Real.cos ⟪k, site (m := m) a (0, j)⟫) ^ 2 + (∑ j, Real.sin ⟪k, site (m := m) a (0, j)⟫) ^ 2) := by
  let e : Space → ℂ := fun y => cexp ((⟪k, y⟫ : ℝ) * I)
  have ep (y) : e y = ∏ c, cexp ((k c * y c : ℝ) * I) := by simp only [e, inn, ofReal_sum, Finset.sum_mul, Complex.exp_sum]
  let t : ℝ := ∑ c, k c * (a / 4)
  have bg : ∫ y in cube (a * m), e y = (a ^ 3 * ∏ c, sinc (k c * a / 2) : ℝ) * cexp (t * I) * ∑ j, e (site (m := m) a (0, j)) := by
    simp only [ep]
    --> ⊢ ∫ (y : Space) in cube (a * ↑m), ∏ x, cexp (↑(k.ofLp x * y.ofLp x) * I) = ↑(a ^ 3 * ∏ x, sinc (k.ofLp x * a / 2)) * cexp (↑t * I) * ∑ x, ∏ x_1, cexp (↑(k.ofLp x_1 * (site a (0, x)).ofLp x_1) * I)
    rw [cube, core_eq, (PiLp.volume_preserving_ofLp _).setIntegral_preimage_emb (PiLp.homeomorph 2 _).measurableEmbedding
      (fun y => ∏ c, cexp ((k c * y c : ℝ) * I)), ← pi_univ_Icc, volume_pi, Measure.restrict_pi_pi,
      integral_fintype_prod_eq_prod fun c (y : ℝ) => cexp ((k c * y : ℝ) * I)]
    --> ⊢ ∏ i, ∫ (x : ℝ) in Icc 0 (a * ↑m - 0), cexp (↑(k.ofLp i * x) * I) = …
    simp only [sub_zero, integral_Icc_eq_integral_Ioc, ← intervalIntegral.integral_of_le (show 0 ≤ a * m by positivity), line_int]
    --> ⊢ ∏ x, ↑(a * sinc (k.ofLp x * a / 2)) * cexp (↑(k.ofLp x * (a / 4)) * I) * ∑ j, cexp (↑(k.ofLp x * (a * ↑↑j + a / 4)) * I) = …
    rw [Finset.prod_mul_distrib, Finset.prod_mul_distrib, Fintype.prod_sum, ← Complex.exp_sum]; congr 2
    --> ⊢ ∏ x, ↑(a * sinc (k.ofLp x * a / 2)) = ↑(a ^ 3 * ∏ x, sinc (k.ofLp x * a / 2))
    · simp [Finset.prod_mul_distrib]
    --> ⊢ cexp (∑ x, ↑(k.ofLp x * (a / 4)) * I) = cexp (↑t * I)
    · simp [t, Finset.sum_mul]
    --> ⊢ (fun x => ∏ i, cexp (↑(k.ofLp i * (a * ↑↑(x i) + a / 4)) * I)) = fun x => …
    · ext j; refine Finset.prod_congr rfl fun c _ => ?_; congr 4; simp [site, idx]; /-> j : Fin 3 → Fin m;  c : Fin 3;  x✝ : c ∈ Finset.univ  ⊢ a * ↑↑(j c) = a / 2 * (2 * ↑↑(j c)) -/ ring
  have pt : ∑ i, e (site (m := m) a i) = (2 * Real.cos t : ℝ) * cexp (t * I) * ∑ j, e (site (m := m) a (0, j)) := by
    rw [Fintype.sum_prod_type_right, Finset.mul_sum]; refine Finset.sum_congr rfl fun j _ => ?_
    --> j : Fin 3 → Fin m;  x✝ : j ∈ Finset.univ
    --> ⊢ ∑ x, e (site a (x, j)) = ↑(2 * Real.cos t) * cexp (↑t * I) * e (site a (0, j))
    push_cast; simp only [Fin.sum_univ_two, two_cos, add_mul, e, ← Complex.exp_add]; rw [add_comm]
    --> ⊢ cexp (↑⟪k, site a (1, j)⟫ * I) + cexp (↑⟪k, site a (0, j)⟫ * I) = cexp (↑t * I + ↑t * I + ↑⟪k, site a (0, j)⟫ * I) + cexp (-↑t * I + ↑t * I + ↑⟪k, site a (0, j)⟫ * I)
    congr 2 <;> simp [inn, site, idx, t, Fin.sum_univ_three] <;> ring
  have In : IntegrableOn e (cube (a * m)) := (Continuous.continuousOn (by fun_prop)).integrableOn_compact (core_compact _ _)
  have r1 : _ = (∫ y in cube (a * m), e y).re := integral_re In
  --> r1 : ∫ (x : Space) in cube (a * ↑m), RCLike.re (e x) = (∫ (y : Space) in cube (a * ↑m), e y).re
  have r2 : _ = (∫ y in cube (a * m), e y).im := integral_im In
  --> r2 : ∫ (x : Space) in cube (a * ↑m), RCLike.im (e x) = (∫ (y : Space) in cube (a * ↑m), e y).im
  calc _ = normSq (∑ i, e (site (m := m) a i) - r * ∫ y in cube (a * m), e y) := by
        simp only [normSq_apply, sub_re, sub_im, re_ofReal_mul, im_ofReal_mul, ← r1, ← r2]; /-> ⊢ Sk r (a * ↑m) (site a) k = ((∑ i, e (site a i)).re - r * ∫ (x : Space) in cube (a * ↑m), RCLike.re (e x)) * ((∑ i, e (site a i)).re - r * ∫ (x : Space) in cube (a * ↑m), RCLike.re (e x)) + ((∑ i, e (site a i)).im - r * ∫ (x : Space) in cube (a * ↑m), RCLike.im (e x)) * ((∑ i, e (site a i)).im - r * ∫ (x : Space) in cube (a * ↑m), RCLike.im (e x)) -/ simp [Sk, Cs, Sn, Nu, e, sq]
    _ = normSq ((2 * (Real.cos t - ∏ c, sinc (k c * a / 2)) : ℝ) * cexp (t * I) * ∑ j, e (site (m := m) a (0, j))) := by
        rw [bg, pt]; congr 1; simp only [← mul_assoc, ← sub_mul]; congr 2; norm_cast; rw [← mul_assoc, hr]; /-> ⊢ 2 * Real.cos t - 2 * ∏ x, sinc (k.ofLp x * a / 2) = 2 * (Real.cos t - ∏ x, sinc (k.ofLp x * a / 2)) -/ ring
    _ = 4 * (Real.cos t - ∏ c, sinc (k c * a / 2)) ^ 2 * ((∑ j, Real.cos ⟪k, site (m := m) a (0, j)⟫) ^ 2 + (∑ j, Real.sin ⟪k, site (m := m) a (0, j)⟫) ^ 2) := by
        rw [normSq_mul, normSq_mul, normSq_ofReal, ← Complex.sq_norm, norm_exp_ofReal_mul_I]; simp [normSq_apply, e]; /-> ⊢ 2 * (Real.cos t - ∏ x, sinc (k.ofLp x * a / 2)) * (2 * (Real.cos t - ∏ x, sinc (k.ofLp x * a / 2))) * ((∑ x, Real.cos ⟪k, site a (0, x)⟫) * ∑ x, Real.cos ⟪k, site a (0, x)⟫ + (∑ x, Real.sin ⟪k, site a (0, x)⟫) * ∑ x, Real.sin ⟪k, site a (0, x)⟫) = 4 * (Real.cos t - ∏ x, sinc (k.ofLp x * a / 2)) ^ 2 * ((∑ x, Real.cos ⟪k, site a (0, x)⟫) ^ 2 + (∑ x, Real.sin ⟪k, site a (0, x)⟫) ^ 2) -/ ring
    _ ≤ _ := by
      gcongr 4 * ?_ * _
      --> ⊢ (Real.cos t - ∏ c, sinc (k.ofLp c * a / 2)) ^ 2 ≤ sq2 k ^ 2
      have s (x : ℝ) : 1 - x ^ 2 / 4 ≤ sinc x := by
        wlog h : 0 ≤ x generalizing x
        --> this : ∀ (x : ℝ), 0 ≤ x → 1 - x ^ 2 / 4 ≤ sinc x;  h : ¬0 ≤ x
        · simpa using this (-x) (by linarith)
        --> h : 0 ≤ x
        rcases h.eq_or_lt with rfl | h
        --> h : 0 ≤ 0  ⊢ 1 - 0 ^ 2 / 4 ≤ sinc 0
        · simp
        --> h : 0 < x
        rw [sinc_of_ne_zero h.ne', le_div_iff₀ h]; /-> ⊢ (1 - x ^ 2 / 4) * x ≤ Real.sin x -/ nlinarith [sin_gt_sub_cube h, pow_pos h 3]
      have u (c) := abs_le.1 (abs_sinc_le_one (k c * a / 2))
      --> u : ∀ (c : Fin 3), -1 ≤ sinc (k.ofLp c * a / 2) ∧ sinc (k.ofLp c * a / 2) ≤ 1
      have v : a ^ 2 * sq2 k ≤ 6.25 * sq2 k := mul_le_mul_of_nonneg_right (by nlinarith) (sq2_nonneg k)
      have c1 := Real.cos_le_one t; have c2 := Real.one_sub_sq_div_two_le_cos (x := t); have k0 := sq2_nonneg k
      --> c1 : Real.cos t ≤ 1;  c2 : 1 - t ^ 2 / 2 ≤ Real.cos t;  k0 : 0 ≤ sq2 k
      have c3 : t ^ 2 ≤ 3 / 16 * (a ^ 2 * sq2 k) := sq_sum_le_card_mul_sum_sq.trans (by simp [Fin.sum_univ_three, sq2_eq]; /-> ⊢ 3 * ((k.ofLp 0 * (a / 4)) ^ 2 + (k.ofLp 1 * (a / 4)) ^ 2 + (k.ofLp 2 * (a / 4)) ^ 2) ≤ 3 / 16 * (a ^ 2 * (k.ofLp 0 ^ 2 + k.ofLp 1 ^ 2 + k.ofLp 2 ^ 2)) -/ linarith)
      have p := abs_le.1 ((Finset.abs_prod .univ _).trans_le (Finset.prod_le_one (fun _ _ => abs_nonneg _) fun c _ => abs_sinc_le_one (k c * a / 2)))
      --> p : -1 ≤ ∏ x, sinc (k.ofLp x * a / 2) ∧ ∏ x, sinc (k.ofLp x * a / 2) ≤ 1
      refine sq_le_sq' (by linarith) ?_
      --> ⊢ Real.cos t - ∏ c, sinc (k.ofLp c * a / 2) ≤ sq2 k
      have q : sinc (k 0 * a / 2) * sinc (k 1 * a / 2) ≤ 1 := by nlinarith only [u 0, u 1]
      rw [Fin.prod_univ_three]; rw [sq2_eq] at v k0 ⊢
      --> v : a ^ 2 * (k.ofLp 0 ^ 2 + k.ofLp 1 ^ 2 + k.ofLp 2 ^ 2) ≤ 6.25 * (k.ofLp 0 ^ 2 + k.ofLp 1 ^ 2 + k.ofLp 2 ^ 2)
      --> k0 : 0 ≤ k.ofLp 0 ^ 2 + k.ofLp 1 ^ 2 + k.ofLp 2 ^ 2
      --> ⊢ Real.cos t - sinc (k.ofLp 0 * a / 2) * sinc (k.ofLp 1 * a / 2) * sinc (k.ofLp 2 * a / 2) ≤ k.ofLp 0 ^ 2 + k.ofLp 1 ^ 2 + k.ofLp 2 ^ 2
      linarith [s (k 0 * a / 2), s (k 1 * a / 2), s (k 2 * a / 2), mul_nonneg (sub_nonneg.2 (u 0).2) (sub_nonneg.2 (u 1).2), mul_nonneg (sub_nonneg.2 q) (sub_nonneg.2 (u 2).2)]

lemma En_lattice (ha : 0 ≤ a) (ha' : a ≤ 2.5) {r s : ℝ} (hr : r * a ^ 3 = 2) (hs : 0 < s) : En r (a * m) (site (m := m) a) (vR s) ≤
    10 ^ 9 * En r (a * m) (site (m := m) a) (KR s) + 2 / 10 ^ 6 * ∑ i : Site m, ∑ j : Site m, KR s (site a i - site a j) := by
  refine (((rep_v hs).en r (a * m) (site (m := m) a)).le ((((rep_K hs).en r (a * m) (site (m := m) a)).mul (10 ^ 9)).add
    (((rep_K hs).gram (fun j => site (m := m) a (0, j)) 1 0).mul (2 / 10 ^ 6))) fun k => ?_).trans ?_ <;> simp only [Pi.one_apply, one_mul, add_zero]
  --> k : Space
  --> ⊢ ws s k * Sk r (a * ↑m) (site a) k ≤ 10 ^ 9 * (ks s k * Sk r (a * ↑m) (site a) k) + 2 / 10 ^ 6 * (ks s k * ((∑ x, cos ⟪k, site a (0, x)⟫) ^ 2 + (∑ x, sin ⟪k, site a (0, x)⟫) ^ 2))
  · have p := ks_pos s k; have q := Sk_nn r (a * m) (site (m := m) a) k; have k0 := sq2_nonneg k
    --> p : 0 < ks s k;  q : 0 ≤ Sk r (a * ↑m) (site a) k;  k0 : 0 ≤ sq2 k
    rcases le_or_gt (4 * π / sq2 k) (10 ^ 9) with l | l
    --> l : 4 * π / sq2 k ≤ 10 ^ 9
    · exact le_add_of_le_of_nonneg (by rw [ws, mul_assoc]; gcongr) (by positivity)
    --> l : 10 ^ 9 < 4 * π / sq2 k
    have k1 : 0 < sq2 k := k0.lt_of_ne fun e => by rw [← e] at l; /-> l : 10 ^ 9 < 4 * π / 0;  e : 0 = sq2 k  ⊢ False -/ norm_num at l
    refine le_add_of_nonneg_of_le (by positivity) ((mul_le_mul_of_nonneg_left (Sk_small ha ha' hr k) (ws_nn s k)).trans ?_)
    --> ⊢ ws s k * (4 * sq2 k ^ 2 * ((∑ j, cos ⟪k, site a (0, j)⟫) ^ 2 + (∑ j, sin ⟪k, site a (0, j)⟫) ^ 2)) ≤ …
    rw [← mul_assoc, ← mul_assoc (2 / 10 ^ 6)]; gcongr ?_ * _
    --> ⊢ ws s k * (4 * sq2 k ^ 2) ≤ 2 / 10 ^ 6 * ks s k
    rw [lt_div_iff₀ k1] at l; unfold ws; field_simp; /-> l : 10 ^ 9 * sq2 k < 4 * π  ⊢ 4 ^ 2 * π * sq2 k * 10 ^ 6 ≤ 2 -/ nlinarith [pi_pos, pi_le_four]
  --> ⊢ … + 2 / 10 ^ 6 * ∑ x, ∑ x_1, KR s (site a (0, x) - site a (0, x_1)) ≤ 10 ^ 9 * En r (a * ↑m) (site a) (KR s) + …
  · gcongr _ + _ * ?_; rw [Fintype.sum_prod_type, Fin.sum_univ_two]
    --> ⊢ … ≤ ∑ y, ∑ j, KR s (site a (0, y) - site a j) + ∑ y, ∑ j, KR s (site a (1, y) - site a j)
    refine le_add_of_le_of_nonneg (Finset.sum_le_sum fun i _ => ?_) (Finset.sum_nonneg fun _ _ => Finset.sum_nonneg fun _ _ => Kf_nn _ _)
    --> i : Fin 3 → Fin m;  x✝ : i ∈ Finset.univ
    --> ⊢ ∑ x, KR s (site a (0, i) - site a (0, x)) ≤ ∑ j, KR s (site a (0, i) - site a j)
    rw [Fintype.sum_prod_type, Fin.sum_univ_two]; /-> ⊢ … ≤ ∑ y, KR s (site a (0, i) - site a (0, y)) + ∑ y, KR s (site a (0, i) - site a (1, y)) -/ exact le_add_of_nonneg_right (Finset.sum_nonneg fun _ _ => Kf_nn _ _)

def ewald (u : ℝ) : ℝ := Sf (9 / 4) 0 u + (10 ^ 9 + 3 / 10 ^ 6) * Kf (9 / 4) 0 u
def latSum (a : ℝ) : ℝ := (∑ i ∈ Finset.range 61, ∑ j ∈ Finset.range 61, ∑ l ∈ Finset.range 61,
  if i % 2 = j % 2 ∧ j % 2 = l % 2 then |ewald (a ^ 2 / 4 * (((i : ℝ) - 30) ^ 2 + ((j : ℝ) - 30) ^ 2 + ((l : ℝ) - 30) ^ 2))| else 0) + 27 * (exp 60 * ewald 900)
lemma Sf_nn (s) {u : ℝ} (hu : 0 < u) : 0 ≤ Sf s 0 u := by rw [Sf_eq s 0 hu]; simp only [gt, pow_zero]; /-> ⊢ 0 ≤ ∫ (t : ℝ) in Ioi (2 * √s)⁻¹, 2 / √π * (1 * rexp (-u * t ^ 2)) -/ positivity
lemma ewald_nn {u : ℝ} (hu : 0 < u) : 0 ≤ ewald u := add_nonneg (Sf_nn _ hu) (mul_nonneg (by norm_num) (Kf_nn _ _))
lemma Kf_decay (s o u v) : Kf s o v = exp (-(4 * s)⁻¹ * (v - u)) * Kf s o u := by unfold Kf; rw [mul_left_comm, ← exp_add]; congr 2; /-> ⊢ -(4 * s)⁻¹ * v = -(4 * s)⁻¹ * (v - u) + -(4 * s)⁻¹ * u -/ ring
lemma ewald_decay {u v t : ℝ} (hu : 0 < u) (l : u ≤ v) (ht : (u - v) / 9 ≤ t) : ewald v ≤ exp t * ewald u := by
  have := Sf_decay (s := 9 / 4) (by norm_num) 0 hu l
  --> this : |Sf (9 / 4) 0 v| ≤ rexp (-(4 * (9 / 4))⁻¹ * (v - u)) * |Sf (9 / 4) 0 u|
  rw [abs_of_nonneg (Sf_nn _ hu), abs_of_nonneg (Sf_nn _ (hu.trans_le l))] at this
  --> this : Sf (9 / 4) 0 v ≤ rexp (-(4 * (9 / 4))⁻¹ * (v - u)) * Sf (9 / 4) 0 u
  refine le_trans (b := exp (-(4 * (9 / 4))⁻¹ * (v - u)) * ewald u) ?_ (mul_le_mul_of_nonneg_right (exp_le_exp.2 (by linarith)) (ewald_nn hu))
  --> ⊢ ewald v ≤ rexp (-(4 * (9 / 4))⁻¹ * (v - u)) * ewald u
  rw [ewald, ewald, Kf_decay _ _ u v]; /-> ⊢ Sf (9 / 4) 0 v + (10 ^ 9 + 3 / 10 ^ 6) * (rexp (-(4 * (9 / 4))⁻¹ * (v - u)) * Kf (9 / 4) 0 u) ≤ rexp (-(4 * (9 / 4))⁻¹ * (v - u)) * (Sf (9 / 4) 0 u + (10 ^ 9 + 3 / 10 ^ 6) * Kf (9 / 4) 0 u) -/ linarith

lemma sum_le_inj {α β : Type} [DecidableEq β] {f : α → ℝ} {g : β → ℝ} {s : Finset α} {t : Finset β} (e : α → β) (he : InjOn e s) (ht : s.image e ⊆ t)
    (h : ∀ i ∈ s, f i ≤ g (e i)) (hg : ∀ a ∈ t, a ∉ s.image e → 0 ≤ g a) : ∑ i ∈ s, f i ≤ ∑ j ∈ t, g j :=
  (Finset.sum_le_sum h).trans ((Finset.sum_image he).ge.trans (Finset.sum_le_sum_of_subset_of_nonneg ht hg))
lemma latSum_le {a0 : ℝ} (h0 : 2 ≤ a0) (ha : a0 ≤ a) (i : Site m) : ∑ j : Site m, ewald (sq2 (site a i - site a j)) ≤ latSum a0 := by
  classical
  have T0 : 0 ≤ exp 60 * ewald 900 := mul_nonneg (exp_pos _).le (ewald_nn (by norm_num))
  let F : ℕ × ℕ × ℕ → ℝ := fun p => if p.1 % 2 = p.2.1 % 2 ∧ p.2.1 % 2 = p.2.2 % 2 then
    |ewald (a0 ^ 2 / 4 * (((p.1 : ℝ) - 30) ^ 2 + ((p.2.1 : ℝ) - 30) ^ 2 + ((p.2.2 : ℝ) - 30) ^ 2))| else 0
  rw [← Finset.sum_filter_add_sum_filter_not _ fun j => ∀ c, (idx i c - idx j c).natAbs ≤ 30]
  --> ⊢ ∑ x with ∀ (c : Fin 3), (idx i c - idx x c).natAbs ≤ 30, ewald (sq2 (site a i - site a x)) + ∑ x with ¬∀ (c : Fin 3), (idx i c - idx x c).natAbs ≤ 30, ewald (sq2 (site a i - site a x)) ≤ latSum a0
  refine add_le_add ?_ ?_
  --> ⊢ … ≤ ∑ i ∈ Finset.range 61, ∑ j ∈ Finset.range 61, ∑ l ∈ Finset.range 61, if i % 2 = j % 2 ∧ j % 2 = l % 2 then |ewald (a0 ^ 2 / 4 * ((↑i - 30) ^ 2 + (↑j - 30) ^ 2 + (↑l - 30) ^ 2))| else 0
  · let n := fun (j : Site m) c => (idx i c - idx j c + 30).toNat
    refine (sum_le_inj (g := F) (t := .range 61 ×ˢ .range 61 ×ˢ .range 61) (fun j => (n j 0, n j 1, n j 2)) ?_ ?_ ?_ fun _ _ _ => by positivity).trans
      (by simp only [Finset.sum_product, F, le_rfl])
    --> ⊢ InjOn (fun j => (n j 0, n j 1, n j 2)) ↑{x | ∀ (c : Fin 3), (idx i c - idx x c).natAbs ≤ 30}
    · intro j hj j' hj' e
      --> j : Site m;  hj : j ∈ ↑{x | ∀ (c : Fin 3), (idx i c - idx x c).natAbs ≤ 30};  j' : Site m
      --> hj' : j' ∈ ↑{x | ∀ (c : Fin 3), (idx i c - idx x c).natAbs ≤ 30}
      --> e : (fun j => (n j 0, n j 1, n j 2)) j = (fun j => (n j 0, n j 1, n j 2)) j'  ⊢ j = j'
      simp only [Prod.mk.injEq] at e
      --> e : n j 0 = n j' 0 ∧ n j 1 = n j' 1 ∧ n j 2 = n j' 2
      refine idx_inj (funext fun c => ?_)
      --> c : Fin 3  ⊢ idx j c = idx j' c
      have : n j c = n j' c := by fin_cases c <;> simp [e]
      have a := (Finset.mem_filter.1 hj).2 c; have b := (Finset.mem_filter.1 hj').2 c
      --> ha : a0 ≤ a✝;  a : (idx i c - idx j c).natAbs ≤ 30;  b : (idx i c - idx j' c).natAbs ≤ 30
      simp only [n] at this; /-> this : (idx i c - idx j c + 30).toNat = (idx i c - idx j' c + 30).toNat -/ omega
    --> ⊢ Finset.image (fun j => (n j 0, n j 1, n j 2)) {x | …} ⊆ Finset.range 61 ×ˢ Finset.range 61 ×ˢ Finset.range 61
    · refine Finset.image_subset_iff.2 fun j hj => ?_
      --> j : Site m;  hj : j ∈ {x | ∀ (c : Fin 3), (idx i c - idx x c).natAbs ≤ 30}
      --> ⊢ (n j 0, n j 1, n j 2) ∈ Finset.range 61 ×ˢ Finset.range 61 ×ˢ Finset.range 61
      have lt (c) : n j c < 61 := by have := (Finset.mem_filter.1 hj).2 c; simp only [n]; /-> this : (idx i c - idx j c).natAbs ≤ 30  ⊢ (idx i c - idx j c + 30).toNat < 61 -/ omega
      simp only [Finset.mem_product, Finset.mem_range, lt, and_self]
    --> ⊢ ∀ i_1 ∈ {x | …}, ewald (sq2 (site a i - site a i_1)) ≤ F (n i_1 0, n i_1 1, n i_1 2)
    · intro j hj
      --> j : Site m;  hj : j ∈ {x | ∀ (c : Fin 3), (idx i c - idx x c).natAbs ≤ 30}
      --> ⊢ ewald (sq2 (site a i - site a j)) ≤ F (n j 0, n j 1, n j 2)
      have e (c) : (n j c : ℤ) - 30 = idx i c - idx j c := by have := (Finset.mem_filter.1 hj).2 c; simp only [n]; /-> this : (idx i c - idx j c).natAbs ≤ 30  ⊢ ↑(idx i c - idx j c + 30).toNat - 30 = idx i c - idx j c -/ omega
      have e' (c) : (n j c : ℝ) - 30 = (idx i c - idx j c : ℤ) := by rw [← e]; /-> ⊢ ↑(n j c) - 30 = ↑(↑(n j c) - 30) -/ simp
      have p (b c) : n j b % 2 = n j c % 2 := by have := e b; have := e c; unfold idx at *; /-> hj : j ∈ {x | ∀ (c : Fin 3), (2 * ↑↑(i.2 c) + ↑↑i.1 - (2 * ↑↑(x.2 c) + ↑↑x.1)).natAbs ≤ 30};  e : ∀ (c : Fin 3), ↑(n j c) - 30 = 2 * ↑↑(i.2 c) + ↑↑i.1 - (2 * ↑↑(j.2 c) + ↑↑j.1);  e' : ∀ (c : Fin 3), ↑(n j c) - 30 = ↑(2 * ↑↑(i.2 c) + ↑↑i.1 - (2 * ↑↑(j.2 c) + ↑↑j.1));  this✝ : ↑(n j b) - 30 = 2 * ↑↑(i.2 b) + ↑↑i.1 - (2 * ↑↑(j.2 b) + ↑↑j.1);  this : ↑(n j c) - 30 = 2 * ↑↑(i.2 c) + ↑↑i.1 - (2 * ↑↑(j.2 c) + ↑↑j.1) -/ omega
      simp only [F, e']; rw [if_pos ⟨p _ _, p _ _⟩, site_sq, ← Fin.sum_univ_three fun c => ((idx i c - idx j c : ℤ) : ℝ) ^ 2]
      --> ⊢ ewald (a ^ 2 / 4 * ∑ c, ↑(idx i c - idx j c) ^ 2) ≤ |ewald (a0 ^ 2 / 4 * ∑ i_1, ↑(idx i i_1 - idx j i_1) ^ 2)|
      refine le_trans ?_ (le_abs_self _)
      --> ⊢ ewald (a ^ 2 / 4 * ∑ c, ↑(idx i c - idx j c) ^ 2) ≤ ewald (a0 ^ 2 / 4 * ∑ i_1, ↑(idx i i_1 - idx j i_1) ^ 2)
      by_cases z : i = j
      --> z : i = j
      · simp [z]
      --> z : ¬i = j
      have s := three_pos.trans_le (site_sep z); generalize ∑ c, ((idx i c - idx j c : ℤ) : ℝ) ^ 2 = u at s
      --> u : ℝ;  s : 0 < u  ⊢ ewald (a ^ 2 / 4 * u) ≤ ewald (a0 ^ 2 / 4 * u)
      have l : a0 ^ 2 / 4 * u ≤ a ^ 2 / 4 * u := by gcongr
      simpa using ewald_decay (t := 0) (by positivity) l (by linarith)
  --> ⊢ … ≤ 27 * (rexp 60 * ewald 900)
  · refine (Finset.sum_le_sum (g := fun j => (∏ c, (1 / 2) ^ (idx i c - idx j c).natAbs) * (exp 60 * ewald 900)) fun j hj => ?_).trans
      ((Finset.sum_le_univ_sum_of_nonneg fun j => by positivity).trans ?_)
    --> j : Site m;  hj : j ∈ {x | ¬∀ (c : Fin 3), (idx i c - idx x c).natAbs ≤ 30}
    --> ⊢ ewald (sq2 (site a i - site a j)) ≤ (∏ c, (1 / 2) ^ (idx i c - idx j c).natAbs) * (rexp 60 * ewald 900)
    · obtain ⟨c, hc⟩ := not_forall.1 (Finset.mem_filter.1 hj).2
      --> c : Fin 3;  hc : ¬(idx i c - idx j c).natAbs ≤ 30
      have e (p : ℤ) : (p : ℝ) ^ 2 = (p.natAbs : ℝ) ^ 2 := by simp [Nat.cast_natAbs]
      simp only [site_sq, e]
      --> ⊢ ewald (a ^ 2 / 4 * ∑ x, ↑(idx i x - idx j x).natAbs ^ 2) ≤ …
      obtain ⟨n, hn⟩ : ∃ n : Fin 3 → ℕ, ∀ c, (idx i c - idx j c).natAbs = n c := ⟨_, fun _ => rfl⟩
      simp only [hn] at hc ⊢
      --> hc : ¬n c ≤ 30  ⊢ ewald (a ^ 2 / 4 * ∑ x, ↑(n x) ^ 2) ≤ (∏ x, (1 / 2) ^ n x) * (rexp 60 * ewald 900)
      have big : 900 ≤ ∑ c, (n c : ℝ) ^ 2 := le_trans (by norm_cast; nlinarith) (Finset.single_le_sum (fun _ _ => sq_nonneg _) (Finset.mem_univ c))
      have l : ∑ c, (n c : ℝ) ^ 2 ≤ a ^ 2 / 4 * ∑ c, (n c : ℝ) ^ 2 := le_mul_of_one_le_left (by positivity) (by nlinarith)
      refine (ewald_decay (t := (∑ c, (n c : ℝ) * -1) + 60) (by norm_num) (big.trans l) ?_).trans ?_
      --> ⊢ (900 - a ^ 2 / 4 * ∑ c, ↑(n c) ^ 2) / 9 ≤ ∑ c, ↑(n c) * -1 + 60
      · simp only [Fin.sum_univ_three] at *; /-> big : 900 ≤ ↑(n 0) ^ 2 + ↑(n 1) ^ 2 + ↑(n 2) ^ 2;  l : ↑(n 0) ^ 2 + ↑(n 1) ^ 2 + ↑(n 2) ^ 2 ≤ a ^ 2 / 4 * (↑(n 0) ^ 2 + ↑(n 1) ^ 2 + ↑(n 2) ^ 2)  ⊢ (900 - a ^ 2 / 4 * (↑(n 0) ^ 2 + ↑(n 1) ^ 2 + ↑(n 2) ^ 2)) / 9 ≤ ↑(n 0) * -1 + ↑(n 1) * -1 + ↑(n 2) * -1 + 60 -/ linarith [sq_nonneg ((n 0 : ℝ) - 10), sq_nonneg ((n 1 : ℝ) - 10), sq_nonneg ((n 2 : ℝ) - 10)]
      --> ⊢ rexp (∑ c, ↑(n c) * -1 + 60) * ewald 900 ≤ (∏ x, (1 / 2) ^ n x) * (rexp 60 * ewald 900)
      · rw [exp_add, mul_assoc, exp_sum]; simp only [exp_nat_mul]; gcongr; /-> x : Fin 3;  a✝ : x ∈ Finset.univ  ⊢ rexp (-1) ≤ 1 / 2 -/ exact exp_neg_one_lt_half.le
    --> ⊢ ∑ x, (∏ c, (1 / 2) ^ (idx i c - idx x c).natAbs) * (rexp 60 * ewald 900) ≤ 27 * (rexp 60 * ewald 900)
    · rw [← Finset.sum_mul]; gcongr
      --> ⊢ ∑ i_1, ∏ c, (1 / 2) ^ (idx i c - idx i_1 c).natAbs ≤ 27
      have g : HasSum (fun p : ℤ => (1 / 2 : ℝ) ^ p.natAbs) _ := HasSum.of_nat_of_neg (f := fun p : ℤ => (1 / 2 : ℝ) ^ p.natAbs) (g := 2) (g' := 2)
        (by simpa using hasSum_geometric_two) (by simpa using hasSum_geometric_two)
      --> g : HasSum (fun p => (1 / 2) ^ p.natAbs) (2 + 2 - (1 / 2) ^ Int.natAbs 0)
      refine (sum_le_inj (g := fun p : Fin 3 → ℤ => ∏ c, (1 / 2 : ℝ) ^ (p c).natAbs)
        (t := Fintype.piFinset fun c => Finset.univ.image fun j : Site m => idx i c - idx j c) (fun j => idx i - idx j)
        (sub_right_injective.comp idx_inj).injOn (Finset.image_subset_iff.2 fun j hj => Fintype.mem_piFinset.2 fun c => Finset.mem_image_of_mem _ hj)
        (fun _ _ => le_rfl) fun _ _ _ => by positivity).trans ?_
      --> ⊢ ∑ j ∈ Fintype.piFinset fun c => Finset.image (fun j => idx i c - idx j c) Finset.univ, ∏ c, (1 / 2) ^ (j c).natAbs ≤ 27
      rw [← Finset.prod_univ_sum _ fun _ (p : ℤ) => (1 / 2 : ℝ) ^ p.natAbs]
      --> ⊢ ∏ i_1, ∑ j ∈ Finset.image (fun j => idx i i_1 - idx j i_1) Finset.univ, (1 / 2) ^ j.natAbs ≤ 27
      exact (Finset.prod_le_prod (fun _ _ => by positivity) fun c _ => sum_le_hasSum _ (fun _ _ => by positivity) g).trans (by norm_num)

theorem upper {k a0 R K U : ℝ} (h0 : 2 ≤ a0) (h1 : ρ * a0 ^ 3 < 2) (R0 : 1 / 2 ≤ R) (R1 : 16 * R ^ 2 < 3 * a0 ^ 2) (P : Packet k R K)
    (hU : K + (latSum a0 - ρ * (9 * π + 10 ^ 9)) / 2 < U) : ∀ᶠ L in atTop, ∀ (N : ℕ) (E : ℝ) (σ : Fin N → Prop), ρ * L ^ 3 = N →
    Ground k (Pot L E) σ L → E + ρ / 2 * (∫ z in cube L, U0 L z) ≤ N * U := by
  have ρ0 := ρ_pos
  --> ρ0 : 0 < ρ
  have ρ1 : 3 / 16 ≤ ρ := by unfold ρ; gcongr; /-> ⊢ 4 * π ≤ 16 -/ linarith [pi_le_four]
  obtain ⟨K', P'⟩ := packet_all k (1 / 2) (by norm_num)
  --> K' : ℝ;  P' : Packet k (1 / 2) K'
  obtain ⟨b, b0, hb⟩ : ∃ b : ℝ, 0 < b ∧ ρ * b ^ 3 = 2 := ⟨(2 / ρ) ^ ((3 : ℕ)⁻¹ : ℝ), by positivity, by
    --> ⊢ ρ * ((2 / ρ) ^ (↑3)⁻¹) ^ 3 = 2
    rw [rpow_inv_natCast_pow (by positivity) three_ne_zero]; /-> ⊢ ρ * (2 / ρ) = 2 -/ field_simp⟩
  have b1 : a0 < b := lt_of_pow_lt_pow_left₀ 3 b0.le (by nlinarith)
  have b2 : b ≤ 2.5 := le_of_pow_le_pow_left₀ three_ne_zero (by norm_num) (by nlinarith [pow_pos b0 3])
  have lim : Tendsto (fun L : ℝ => L / ⌈L / b⌉₊) atTop (𝓝 b) := by
    have := ((tendsto_nat_ceil_div_atTop.comp (tendsto_id.atTop_div_const b0)).inv₀ one_ne_zero).const_mul b
    --> this : Tendsto (fun x => b * (((fun x => ↑⌈x⌉₊ / x) ∘ fun x => id x / b) x)⁻¹) atTop (𝓝 (b * 1⁻¹))
    rw [inv_one, mul_one] at this; /-> this : Tendsto (fun x => b * (((fun x => ↑⌈x⌉₊ / x) ∘ fun x => id x / b) x)⁻¹) atTop (𝓝 b) -/ exact this.congr fun L => by simp; /-> L : ℝ  ⊢ b * (L / b / ↑⌈L / b⌉₊) = L / ↑⌈L / b⌉₊ -/ field_simp
  generalize hΛ : latSum a0 - ρ * (9 * π + 10 ^ 9) = Λ at hU
  --> Λ : ℝ;  hΛ : latSum a0 - ρ * (9 * π + 10 ^ 9) = Λ;  hU : K + Λ / 2 < U
  have s0 : (0 : ℝ) < 9 / 4 := by norm_num
  obtain ⟨ε, ε0, hε⟩ : ∃ ε, 0 < ε ∧ ∀ z, (10 ^ 9 + 2) * ε * exp (- sq2 z) ≤ 1 / 10 ^ 6 * KR (9 / 4) z :=
    ⟨1 / 10 ^ 6 * (2 * √π * √(9 / 4))⁻¹ ^ 3 / (10 ^ 9 + 2), by positivity, fun z => by
      --> z : Space
      --> ⊢ (10 ^ 9 + 2) * (1 / 10 ^ 6 * (2 * √π * √(9 / 4))⁻¹ ^ 3 / (10 ^ 9 + 2)) * rexp (-sq2 z) ≤ 1 / 10 ^ 6 * KR (9 / 4) z
      rw [mul_div_cancel₀ _ (by norm_num), KR, Kf, pow_zero, mul_one, mul_assoc]; gcongr; /-> ⊢ -sq2 z ≤ -(4 * (9 / 4))⁻¹ * sq2 z -/ linarith [sq2_nonneg z]⟩
  filter_upwards [lim.eventually_const_le b1, ((((lim.pow 3).const_mul ρ).mul_const (Λ / 4)).const_add K).eventually_le_const (u := U) (by rw [hb]; /-> ⊢ K + 2 * (Λ / 4) < U -/ linarith),
    eventually_gt_atTop 0, id_v s0 ε0, id_K s0 ε0, layer R (8 * |K' - K|) ε0] with L la lU L0 iv iK lay N E σ hN G
  --> L : ℝ;  la : a0 ≤ L / ↑⌈L / b⌉₊;  lU : K + ρ * (L / ↑⌈L / b⌉₊) ^ 3 * (Λ / 4) ≤ U;  L0 : 0 < L
  --> iv : ∀ (ι : Type) [inst : Fintype ι] (r : ℝ) (x : ι → Space), Neu r L x → |(Cl r L x fun x => 1 / ‖x‖) - En r L x (vR (9 / 4)) - (∑ i, ∑ j, Sf (9 / 4) 0 (sq2 (x i - x j)) - r * ↑(Fintype.card ι) * (4 * π * (9 / 4)))| ≤ ε * Dn x
  --> iK : ∀ (ι : Type) [inst : Fintype ι] (r : ℝ) (x : ι → Space), Neu r L x → |En r L x (KR (9 / 4)) - (∑ i, ∑ j, KR (9 / 4) (x i - x j) - r * ↑(Fintype.card ι))| ≤ ε * Dn x
  --> lay : ∀ (ι : Type) [inst : Fintype ι] (r : ℝ) (x : ι → Space), Neu r L x → 8 * |K' - K| * ∑ i, (1 - ind (core L R) (x i)) ≤ ε * Dn x
  --> N : ℕ;  E : ℝ;  σ : Fin N → Prop;  hN : ρ * L ^ 3 = ↑N;  G : Ground k (Pot L E) σ L
  have m0 : (0 : ℝ) < ⌈L / b⌉₊ := by positivity
  have ab : L / ⌈L / b⌉₊ ≤ b := (div_le_comm₀ m0 b0).2 (Nat.le_ceil _)
  generalize ⌈L / b⌉₊ = m at *
  --> m : ℕ;  la : a0 ≤ L / ↑m;  lU : K + ρ * (L / ↑m) ^ 3 * (Λ / 4) ≤ U;  m0 : 0 < ↑m;  ab : L / ↑m ≤ b
  obtain ⟨a, rfl⟩ : ∃ a, L = a * m := ⟨L / m, by field_simp⟩
  --> ⊢ E + ρ / 2 * ∫ (z : Space) in cube (a * ↑m), U0 (a * ↑m) z ≤ ↑N * U
  rw [mul_div_cancel_right₀ _ m0.ne'] at la lU ab
  --> la : a0 ≤ a;  lU : K + ρ * a ^ 3 * (Λ / 4) ≤ U;  ab : a ≤ b
  have a2 := h0.trans la; have ap : 0 < a := by linarith
  --> a2 : 2 ≤ a
  have a8 : 2 ^ 3 ≤ a ^ 3 := by gcongr
  obtain ⟨q, hq⟩ : ∃ q, ρ * a ^ 3 = 2 * q := ⟨ρ * a ^ 3 / 2, by ring⟩
  have q1 : q ≤ 1 := by have : ρ * a ^ 3 ≤ ρ * b ^ 3 := (by gcongr); linarith
  have q2 : 1 / 2 ≤ q := by nlinarith only [hq, a8, ρ1]
  have q0 : 0 < q := by linarith
  obtain ⟨r, hr⟩ : ∃ r, r * a ^ 3 = 2 := ⟨2 / a ^ 3, by field_simp⟩
  have qr : ρ = q * r := mul_right_cancel₀ (pow_pos ap 3).ne' (by linear_combination hq - q * hr)
  have r0 : 0 < r := pos_of_mul_pos_right (qr ▸ ρ0) q0.le
  have card : (Fintype.card (Site m) : ℝ) = 2 * m ^ 3 := by simp
  have Nq : (N : ℝ) = q * Fintype.card (Site m) := by rw [card]; /-> ⊢ ↑N = q * (2 * ↑m ^ 3) -/ linear_combination (m : ℝ) ^ 3 * hq - hN
  have c0 : (0 : ℝ) < Fintype.card (Site m) := by rw [card]; /-> ⊢ 0 < 2 * ↑m ^ 3 -/ positivity
  have neu : Neu r (a * m) (site (m := m) a) := ⟨by nlinarith only [qr, q1, r0], by nlinarith only [hr, a8, r0], by rw [card]; /-> ⊢ r * (a * ↑m) ^ 3 = 2 * ↑m ^ 3 -/ linear_combination (m : ℝ) ^ 3 * hr,
    fun i => core_mono (site_mem ap.le i) (by positivity)⟩
  obtain ⟨T, cT, le⟩ := vacancies (fun i j : Site m => 1 / ‖site a i - site a j‖) (fun i => 2 * U0 (a * m) (site a i)) (fun _ _ => one_div_nonneg.2 (norm_nonneg _)) (by simp)
    (N := N) (Nat.cast_pos.1 (Nq ▸ mul_pos q0 c0)) (Fintype.card (Site m)) (Nat.cast_le.1 (Nq.trans_le (mul_le_of_le_one_left c0.le q1))) .univ rfl
  --> T : Finset (Site m);  cT : T.card = N
  --> le : ∑ i ∈ T, ∑ j ∈ T, 1 / ‖site a i - site a j‖ - ∑ i ∈ T, 2 * U0 (a * ↑m) (site a i) ≤ (↑N / ↑(Fintype.card (Site m))) ^ 2 * ∑ i, ∑ j, 1 / ‖site a i - site a j‖ - ↑N / ↑(Fintype.card (Site m)) * ∑ i, 2 * U0 (a * ↑m) (site a i)
  let e := (Finset.equivFinOfCardEq cT).symm
  have se (F : Site m → ℝ) : ∑ i, F (e i) = ∑ i ∈ T, F i := (e.sum_comp fun i => F i).trans (Finset.sum_coe_sort _ _)
  classical
  have tr := product_state G (fun i => site a (e i).1) (R := fun i => if site a (e i).1 ∈ core (a * m) R then R else 1 / 2)
    (K := fun i => K + (K' - K) * (1 - ind (core (a * m) R) (site a (e i).1))) (fun i => by split_ifs <;> linarith only [R0])
    (fun i => by split_ifs with h; simpa [ind, h] using P; /-> i : Fin N;  h : site a ↑(e i) ∉ core (a * ↑m) R  ⊢ Packet k (1 / 2) (K + (K' - K) * (1 - ind (core (a * ↑m) R) (site a ↑(e i)))) -/ simpa [ind, h] using P')
    (fun i => by split_ifs with h; exacts [h, core_mono (site_mem ap.le _) (by linarith only [a2])]) fun i j ne => by
      --> i j : Fin N;  ne : i ≠ j
      --> ⊢ ((if site a ↑(e i) ∈ core (a * ↑m) R then R else 1 / 2) + if site a ↑(e j) ∈ core (a * ↑m) R then R else 1 / 2) < ‖site a ↑(e i) - site a ↑(e j)‖
      have : 2 * R < ‖site a (e i).1 - site a (e j).1‖ := lt_of_pow_lt_pow_left₀ 2 (norm_nonneg _) (by
        --> ⊢ (2 * R) ^ 2 < ‖site a ↑(e i) - site a ↑(e j)‖ ^ 2
        rw [← sq2, site_sq]; grw [← site_sep (Subtype.coe_injective.ne (e.injective.ne ne)), ← la]; /-> ⊢ (2 * R) ^ 2 < a0 ^ 2 / 4 * 3 -/ linarith only [R1])
      split_ifs <;> linarith only [this, R0]
  --> tr : 0 ≤ (Pot (a * ↑m) E fun i => site a ↑(e i)) + ∑ i, (K + (K' - K) * (1 - ind (core (a * ↑m) R) (site a ↑(e i))))
  simp only [Pot, fun z => se fun j => 1 / ‖z - site a j‖, se fun i => ∑ j ∈ T, 1 / ‖site a i - site a j‖, Finset.sum_neg_distrib, se fun i => U0 (a * m) (site a i),
    Finset.sum_add_distrib, se fun i => (K' - K) * (1 - ind (core (a * m) R) (site a i)), Finset.sum_const, Finset.card_fin, nsmul_eq_mul] at tr
  --> tr : 0 ≤ 1 / 2 * ∑ i ∈ T, ∑ j ∈ T, 1 / ‖site a i - site a j‖ + -∑ i ∈ T, U0 (a * ↑m) (site a i) + -E + (↑N * K + ∑ i ∈ T, (K' - K) * (1 - ind (core (a * ↑m) R) (site a i)))
  have bd : ∑ i ∈ T, (K' - K) * (1 - ind (core (a * m) R) (site a i)) ≤ q ^ 2 / 2 * (8 * |K' - K| * ∑ i : Site m, (1 - ind (core (a * m) R) (site a i))) := by
    have o (y) : 0 ≤ 1 - ind (core (a * m) R) y := by rcases ind_01 (core (a * m) R) y with h | h <;> simp [h]
    rw [← Finset.mul_sum, ← mul_assoc]
    --> ⊢ (K' - K) * ∑ i ∈ T, … ≤ q ^ 2 / 2 * (8 * |K' - K|) * …
    exact mul_le_mul ((le_abs_self _).trans (by grw [← q2]; linarith only)) (Finset.sum_le_univ_sum_of_nonneg fun _ => o _) (Finset.sum_nonneg fun _ _ => o _) (by positivity)
  rw [Nq, mul_div_cancel_right₀ _ c0.ne'] at le
  --> le : … ≤ q ^ 2 * ∑ i, ∑ j, 1 / ‖site a i - site a j‖ - q * ∑ i, 2 * U0 (a * ↑m) (site a i)
  have dn : (10 ^ 9 + 2) * ε * Dn (site (m := m) a) ≤ 1 / 10 ^ 6 * ∑ i : Site m, ∑ j : Site m, KR (9 / 4) (site a i - site a j) := by
    simp only [Dn, Finset.mul_sum]; /-> ⊢ ∑ x, ∑ i, (10 ^ 9 + 2) * ε * rexp (-sq2 (site a x - site a i)) ≤ ∑ x, ∑ i, 1 / 10 ^ 6 * KR (9 / 4) (site a x - site a i) -/ exact Finset.sum_le_sum fun _ _ => Finset.sum_le_sum fun _ _ => hε _
  have ls := Finset.sum_le_sum (s := .univ) fun (i : Site m) _ => latSum_le h0 la i
  --> ls : ∑ i, ∑ j, ewald (sq2 (site a i - site a j)) ≤ ∑ i, latSum a0
  simp only [ewald, Finset.sum_add_distrib, ← Finset.mul_sum, Finset.sum_const, Finset.card_univ, nsmul_eq_mul] at ls
  --> ls : ∑ x, ∑ x_1, Sf (9 / 4) 0 (sq2 (site a x - site a x_1)) + (10 ^ 9 + 3 / 10 ^ 6) * ∑ i, ∑ i_1, Kf (9 / 4) 0 (sq2 (site a i - site a i_1)) ≤ ↑(Fintype.card (Site m)) * latSum a0
  have cl : Cl r (a * m) (site (m := m) a) (1 / ‖·‖) + ε * Dn (site (m := m) a) ≤ Fintype.card (Site m) * Λ := by
    rw [← hΛ]
    --> ⊢ … ≤ ↑(Fintype.card (Site m)) * (latSum a0 - ρ * (9 * π + 10 ^ 9))
    linear_combination (abs_le.1 (iv _ r _ neu)).2 + 10 ^ 9 * (abs_le.1 (iK _ r _ neu)).2 + En_lattice (m := m) ap.le (ab.trans b2) hr s0 + dn + ls
      + (Fintype.card (Site m) * (9 * π + 10 ^ 9)) * neu.lo
  simp only [Cl, Tb, U0, ← Finset.mul_sum, integral_const_mul, qr] at cl le tr bd ⊢
  --> cl : ((∑ x, ∑ x_1, 1 / ‖site a x - site a x_1‖ - 2 * r * ∑ i, ∫ (y : Space) in cube (a * ↑m), 1 / ‖site a i - y‖) + r ^ 2 * ∫ (z : Space) (y : Space) in cube (a * ↑m), 1 / ‖z - y‖) + ε * Dn (site a) ≤ ↑(Fintype.card (Site m)) * Λ
  --> le : … - 2 * (q * r * ∑ i ∈ T, ∫ (y : Space) in cube (a * ↑m), 1 / ‖site a i - y‖) ≤ … - q * (2 * (q * r * ∑ i, ∫ (y : Space) in cube (a * ↑m), 1 / ‖site a i - y‖))
  --> tr : 0 ≤ … + -(q * r * ∑ i ∈ T, ∫ (y : Space) in cube (a * ↑m), 1 / ‖site a i - y‖) + -E + (↑N * K + (K' - K) * ∑ i ∈ T, …)
  --> bd : (K' - K) * ∑ i ∈ T, … ≤ …
  --> ⊢ E + q * r / 2 * (q * r * ∫ (a_1 : Space) (y : Space) in cube (a * ↑m), 1 / ‖a_1 - y‖) ≤ ↑N * U
  rw [hq] at lU; rw [Nq] at tr ⊢
  --> lU : K + 2 * q * (Λ / 4) ≤ U;  tr : 0 ≤ … + (q * ↑(Fintype.card (Site m)) * K + …)
  --> ⊢ … ≤ q * ↑(Fintype.card (Site m)) * U
  linear_combination tr + 1 / 2 * le + bd + q ^ 2 / 2 * (cl + lay _ r _ neu) + (q * Fintype.card (Site m)) * lU
end

end Gas
end

noncomputable section
namespace Gas
open MeasureTheory Set Filter Topology Real Function
open scoped ContDiff RealInnerProductSpace

/-! ## The inequality for one neighbour -/

def ent (Δ kp neg : ℝ) (P : ℕ → ℕ → ℕ → ℕ → ℝ) (V : ℕ → ℕ → ℝ) (m i j : ℕ) : ℝ :=
  (if (i < 7) then (if (j < 7) then (((V 9 1) * ((P 0 5 i j) + (if (i = 0) then (2 * (P 0 1 7 j)) else (P 0 3 i j)))) + (if (i = 1) then (((if (m = 0)
  then (8 / 3) else (neg * (4 / 3))) * (∑ a ∈ Finset.range 10, ((V 11 (a + 9)) * (P 1 2 (a + 9) j)))) + (if (j = 0) then (∑ a ∈ Finset.range 10, (((6 *
  (V 15 (a + 9))) + (4 * (V 11 (a + 9)))) * (P 1 2 (a + 9) 8))) else 0)) else 0)) else 0) else (if (i < 14) then (if ((7 ≤ j) ∧ (j < 14)) then (((if (m
  = 0) then (3 / 2) else 2) * (V 9 1)) * ((P 0 6 (i - 7) (j - 7)) + (if (i = 7) then 0 else (P 0 4 (i - 7) (j - 7))))) else 0) else (if (i = 14) then
  (if (m = 0) then (if (j < 7) then (((((2 * (V 6 1)) * ((Δ * (P 1 2 7 j)) + (P 1 2 0 j))) + (∑ a ∈ Finset.range 6, (((neg * 2) * (V 6 (a + 1))) * (P 1
  3 (a + 1) j)))) + (∑ a ∈ Finset.range 10, ((((40 / 3) * (V 7 (a + 9))) + ((16 / 3) * (V 8 (a + 9)))) * (P 1 1 (a + 9) j)))) + (if (j = 0) then (∑ a ∈
  Finset.range 10, (((20 * (V 7 (a + 9))) + (8 * (V 8 (a + 9)))) * (P 1 1 (a + 9) 8))) else (if (j = 1) then (2 * (∑ a ∈ Finset.range 10, ((V 6 (a + 9))
  * (P 1 2 (a + 9) 7)))) else 0))) else (if (j < 14) then (4 * ((∑ a ∈ Finset.range 10, ((V 5 (a + 9)) * (P 1 1 (a + 9) (j - 7)))) + (neg * (∑ a ∈
  Finset.range 6, ((V 5 (a + 1)) * (P 1 4 (a + 1) (j - 7))))))) else (if (j = 14) then (((((V 0 1) * ((neg * (P 0 0 0 3)) + (3 * ((Δ * (P 0 1 7 0)) + (P
  0 1 0 0))))) + ((V 0 7) * (P 1 0 0 0))) + (∑ a ∈ Finset.range 6, (((6 * (V 1 (a + 1))) + (4 * (V 2 (a + 1)))) * ((Δ * (P 1 1 7 (a + 1))) + (P 1 1 0 (a
  + 1)))))) + (∑ a ∈ Finset.range 10, (((6 * (V 1 (a + 9))) + (4 * (V 2 (a + 9)))) * ((P 1 1 (a + 9) 7) + (3 * (P 1 1 (a + 9) 8)))))) else 0))) else (if
  (j = 14) then ((V 0 8) * (P 0 0 0 0)) else 0)) else (if (i = 15) then (if (j < 7) then ((neg * 2) * ((((V 9 1) * (P 0 1 0 j)) + ((if (m = 0) then (8 /
  3) else (neg * (4 / 3))) * (∑ a ∈ Finset.range 10, ((V 11 (a + 9)) * (P 1 1 (a + 9) j))))) + (if (j = 0) then (∑ a ∈ Finset.range 10, (((6 * (V 15 (a
  + 9))) + (4 * (V 11 (a + 9)))) * (P 1 1 (a + 9) 8))) else 0))) else (if ((j = 14) ∧ (m = 0)) then ((neg * 4) * (∑ a ∈ Finset.range 10, ((V 6 (a + 9))
  * (P 1 1 (a + 9) 7)))) else (if (j = i) then ((V 9 1) * (P 0 0 0 1)) else 0))) else (if (i = 16) then (if (j < 7) then ((((neg * 2) * Δ) * (V 9 1)) *
  (P 0 1 7 j)) else (if (j = i) then ((Δ * (V 9 1)) * (P 0 0 0 2)) else 0)) else (if (i < 19) then ((kp * (if ((m = 0) ∧ (i = 18)) then (2) else 1)) *
  (if (j < 7) then (if (i = 17) then (((neg * 4) * (V 10 1)) * (P 1 2 7 j)) else 0) else (if (j < 14) then (((if ((m = 0) ∧ (i = 18)) then 1 else (neg *
  2)) * (V 9 1)) * (P 0 1 7 (j - 7))) else (if ((j = 14) ∧ (m = 0)) then ((neg * 2) * (((V 3 1) * (P 0 1 7 0)) + (∑ a ∈ Finset.range 6, (((2 * (V 4 (a +
  1))) + ((4 / 3) * (V 5 (a + 1)))) * (P 1 1 7 (a + 1)))))) else (if (j = i) then ((V 9 1) * (P 0 0 0 2)) else 0))))) else ((kp * (if ((m = 0) ∧ (i =
  20)) then (2) else 1)) * (if (j < 7) then (if (i = 19) then (((neg * 4) * (V 14 1)) * (P 1 2 7 j)) else 0) else (if ((j = 14) ∧ (m = 0)) then ((neg *
  2) * (∑ a ∈ Finset.range 7, (((2 * (V 12 a)) + (if (i = 19) then (4 * (V 13 a)) else 0)) * (P 1 1 7 a)))) else (if (j = i) then ((V 0 8) * (P 1 0 0
  2)) else 0))))))))))
def qf (M : ℕ → ℕ → ℝ) (x : ℕ → ℝ) : ℝ := ∑ i ∈ Finset.range 21, ∑ j ∈ Finset.range 21, x i * M i j * x j
def OK (Δ kp : ℝ) (P : ℕ → ℕ → ℕ → ℕ → ℝ) (V : ℕ → ℕ → ℝ) : Prop := ∀ m, m < 2 → ∀ x, 0 ≤ qf (ent Δ kp (-1) P V m) x
def tE (t : ℕ) : ℕ := if t < 3 then 6 else if t < 9 then 8 else if t < 12 then 10 else if t < 14 then 3 else if t = 14 then 5 else 10
def tP (t : ℕ) : ℕ := if t = 6 ∨ t = 7 ∨ t = 10 ∨ t = 14 then 1 else if t = 2 ∨ t = 5 ∨ t = 11 ∨ t = 13 then 2 else if t = 8 then 3 else 0
def tO (t : ℕ) : ℕ := if t = 0 ∨ t = 3 ∨ t = 9 then 0 else if t = 2 ∨ t = 5 ∨ t = 7 ∨ t = 11 ∨ t = 13 then 2 else if t = 8 then 3 else 1
def Vt (l r : ℝ) (F : ℕ → ℕ → ℝ) (w : ℝ) (t f : ℕ) : ℝ :=
  if f = 8 then 1 else if 15 < t ∨ f = 0 ∧ t ≠ 12 ∧ t ≠ 13 ∨ f = 7 ∧ t ≠ 0 then 0 else l ^ tE t * (r ^ tP t * F f (tO t) + if f = 7 then w else 0)
def Vnone (t f : ℕ) : ℝ := if f = 8 ∨ f = 1 ∧ tO t = 0 then 1 else 0
def Pt (ν : ℝ) (p : ℕ → ℕ → ℕ → ℝ) (w k a b : ℕ) : ℝ := if w = 0 then p k a b else ν * p k a b

abbrev V3 := Fin 3 → ℝ
abbrev M3 := Matrix (Fin 3) (Fin 3) ℝ
def fr (A B : M3) : ℝ := ∑ c, ∑ d, A c d * B c d
def s7 (f : ℕ → ℝ) : ℝ := ∑ a ∈ Finset.range 7, f a
def Tl (A : M3) : Prop := A.transpose = A ∧ A.trace = 0

section
open Matrix
variable (Δ kp : ℝ) (p : ℕ → ℕ → ℕ → ℝ) (F : ℕ → ℕ → ℝ) (z : V3) (X : ℕ → V3) (G : ℕ → M3) (A B : V3) (Z Y : M3)
/-- What a neighbour at `z` adds to the field of profile `a`, to its traceless gradient, its divergence, and so on. -/
def nv (a : ℕ) : V3 := (2 * F a 1) • z
def nR (a : ℕ) : M3 := (4 * F a 2) • (vecMulVec z z - (z ⬝ᵥ z / 3) • 1)
def nl (a : ℕ) : ℝ := 6 * F a 1 + 4 * z ⬝ᵥ z * F a 2
def nd (a : ℕ) : V3 := (40 / 3 * F a 2 + 16 / 3 * z ⬝ᵥ z * F a 3) • z

def Phi : ℝ := - p 0 0 3 + 3 * (Δ * p 1 7 0 + p 1 0 0) + Δ * p 0 0 2 * B ⬝ᵥ B + p 0 0 1 * A ⬝ᵥ A + kp * p 0 0 2 * fr Z Z - 2 * kp * p 1 7 0 * Z.trace
  + ∑ b ∈ Finset.range 7, (2 * p 1 7 b * (X 0 ⬝ᵥ X b - Δ * B ⬝ᵥ X b - kp * fr Z (G b)) - 2 * p 1 0 b * A ⬝ᵥ X b
    + (s7 fun a => (p 5 a b * X a ⬝ᵥ X b + p 6 a b * fr (G a) (G b)))
    + ∑ a ∈ Finset.range 6, (p 3 (a + 1) b * X (a + 1) ⬝ᵥ X b + p 4 (a + 1) b * fr (G (a + 1)) (G b)))
def Lin (v : ℕ → V3) (R : ℕ → M3) (l : ℕ → ℝ) (d : ℕ → V3) : ℝ :=
  (∑ a ∈ Finset.range 6, ((Δ - 2 * kp / 3 * Z.trace) * p 1 7 (a + 1) + p 1 0 (a + 1)) * l (a + 1))
  + (∑ a ∈ Finset.range 10, ((p 1 (a + 9) 7 + p 1 (a + 9) 8 * (3 - 2 * A ⬝ᵥ X 0) + p 2 (a + 9) 8 * X 1 ⬝ᵥ X 0) * l (a + 9)
    + 3 / 2 * p 1 (a + 9) 8 * d (a + 9) ⬝ᵥ X 0 + p 2 (a + 9) 7 * v (a + 9) ⬝ᵥ X 1 + -2 * p 1 (a + 9) 7 * v (a + 9) ⬝ᵥ A))
  + ∑ b ∈ Finset.range 7, ((Δ * p 2 7 b + p 2 0 b) * v 1 ⬝ᵥ X b + -2 * kp * p 2 7 b * X b ⬝ᵥ Z *ᵥ v 1
    + (∑ a ∈ Finset.range 6, (- p 3 (a + 1) b * v (a + 1) ⬝ᵥ X b + - p 4 (a + 1) b * fr (R (a + 1)) (G b)))
    + ∑ a ∈ Finset.range 10, (p 1 (a + 9) b * fr (R (a + 9)) (G b) + p 1 (a + 9) b * d (a + 9) ⬝ᵥ X b
      + p 2 (a + 9) b * X 1 ⬝ᵥ R (a + 9) *ᵥ X b + -2 * p 1 (a + 9) b * A ⬝ᵥ R (a + 9) *ᵥ X b))
def Pair (v : V3) (R : ℕ → M3) (l : ℕ → ℝ) : ℝ :=
  p 0 0 2 * fr Y Y - 2 * ∑ b ∈ Finset.range 7, (p 1 7 b * (fr Y (R b) + Y.trace * l b / 3) + p 2 7 b * X b ⬝ᵥ Y *ᵥ v)
def TF (ν w : ℝ) : ℝ := F 1 0 * Phi Δ kp p X G A B Z + ν * (Lin Δ kp p X G A Z (nv F z) (nR F z) (nl F z) (nd F z)
  + (p 0 0 0 * (F 7 0 + w) + kp * Pair p X Y (nv F z 1) (nR F z) (nl F z)))

def pack (x q : ℕ → ℝ) (c a b z z' y y' : ℝ) (i : ℕ) : ℝ :=
  if i < 7 then x i else if i < 14 then q (i - 7) else if i = 14 then c else if i = 15 then a else if i = 16 then b
  else if i = 17 then z else if i = 18 then z' else if i = 19 then y else y'

/-- Averages let a whole identity be put under one sum. -/
def av (f : Fin 7 → ℝ) : ℝ := (∑ b, f b) / 7
lemma to_av (f : ℕ → ℝ) : ∑ b ∈ Finset.range 7, f b = av fun b => 7 * f b := by simp [av, Finset.sum_range, ← Finset.mul_sum]
lemma av_add (f g) : av f + av g = av fun b => f b + g b := by simp only [av, Fin.sum_univ_seven]; /-> ⊢ (f 0 + f 1 + f 2 + f 3 + f 4 + f 5 + f 6) / 7 + (g 0 + g 1 + g 2 + g 3 + g 4 + g 5 + g 6) / 7 = (f 0 + g 0 + (f 1 + g 1) + (f 2 + g 2) + (f 3 + g 3) + (f 4 + g 4) + (f 5 + g 5) + (f 6 + g 6)) / 7 -/ ring
lemma av_plus {x y f g} (a : x = av f) (b : y = av g) : x + y = av fun b => f b + g b := by rw [a, b, av_add]
lemma av_minus {x y f g} (a : x = av f) (b : y = av g) : x - y = av fun b => f b - g b := by simp only [a, b, av, Fin.sum_univ_seven]; /-> ⊢ (f 0 + f 1 + f 2 + f 3 + f 4 + f 5 + f 6) / 7 - (g 0 + g 1 + g 2 + g 3 + g 4 + g 5 + g 6) / 7 = (f 0 - g 0 + (f 1 - g 1) + (f 2 - g 2) + (f 3 - g 3) + (f 4 - g 4) + (f 5 - g 5) + (f 6 - g 6)) / 7 -/ ring
lemma av_left {x f} (c) (a : x = av f) : c * x = av fun b => c * f b := by simp only [a, av, Fin.sum_univ_seven]; /-> ⊢ c * ((f 0 + f 1 + f 2 + f 3 + f 4 + f 5 + f 6) / 7) = (c * f 0 + c * f 1 + c * f 2 + c * f 3 + c * f 4 + c * f 5 + c * f 6) / 7 -/ ring
lemma av_const (c) : c = av fun _ => c := by simp only [av, Fin.sum_univ_seven]; /-> ⊢ c = (c + c + c + c + c + c + c) / 7 -/ ring
open Lean Meta in
partial def avProof (e : Expr) : MetaM Expr := do
  if (e.find? (·.isConstOf ``av)).isNone then return ← mkAppM ``av_const #[e]
  match_expr e with
  | HAdd.hAdd _ _ _ _ a b => mkAppM ``av_plus #[← avProof a, ← avProof b]
  | HSub.hSub _ _ _ _ a b => mkAppM ``av_minus #[← avProof a, ← avProof b]
  | HMul.hMul _ _ _ _ a b => mkAppM ``av_left #[a, ← avProof b]
  | _ => mkEqRefl e
open Lean Meta Elab Tactic in
elab "av_side" : tactic => withMainContext do
  let some (_, a, _) := (← instantiateMVars (← getMainTarget)).cleanupAnnotations.eq? | throwError "not an equation"
  let p ← avProof a
  liftMetaTactic fun g => g.apply p
lemma av_eq {x y : ℝ} {f g} (a : x = av f) (b : y = av g) (h : ∀ b, f b = g b) : x = y := by rw [a, b, funext h]
lemma av_eq' {x y : ℝ} {f g} (a : x = av f) (b : y = av g) (h : ∀ b : Fin 7, ¬b.1 = 0 → ¬b.1 = 1 → f 0 + f 1 + 5 * f b = g 0 + g 1 + 5 * g b) : x = y := by
  simp only [a, b, av, Fin.sum_univ_seven]
  --> ⊢ (f 0 + f 1 + f 2 + f 3 + f 4 + f 5 + f 6) / 7 = (g 0 + g 1 + g 2 + g 3 + g 4 + g 5 + g 6) / 7
  linarith only [h 2 (by decide) (by decide), h 3 (by decide) (by decide), h 4 (by decide) (by decide), h 5 (by decide) (by decide), h 6 (by decide) (by decide)]
lemma qf_av (M x) : qf M x = ∑ i ∈ Finset.range 21, x i * ((av fun b => 7 * (M i b * x b + M i (b + 7) * x (b + 7)))
    + (x 14 * M i 14 + x 15 * M i 15 + x 16 * M i 16 + x 17 * M i 17 + x 18 * M i 18 + x 19 * M i 19 + x 20 * M i 20)) :=
  Finset.sum_congr rfl fun i _ => by
    --> ⊢ ∑ j ∈ Finset.range 21, x i * M i j * x j = x i * ((av fun b => 7 * (M i ↑b * x ↑b + M i (↑b + 7) * x (↑b + 7))) + (x 14 * M i 14 + x 15 * M i 15 + x 16 * M i 16 + x 17 * M i 17 + x 18 * M i 18 + x 19 * M i 19 + x 20 * M i 20))
    rw [← to_av fun b => M i b * x b + M i (b + 7) * x (b + 7)]; simp only [Finset.sum_range_succ, Finset.sum_range_zero, Nat.reduceAdd]; ring
lemma col_facts (b : Fin 7) : b.1 < 7 ∧ ¬ 7 < b.1 ∧ ¬ b.1 = 7 ∧ ¬ 7 ≤ b.1 ∧ ¬ b.1 + 7 < 7 ∧ 7 ≤ b.1 + 7 ∧ b.1 + 7 < 14 ∧ ¬ b.1 = 14 ∧ ¬ b.1 + 7 = 14 ∧ b.1 + 7 - 7 = b ∧
    ¬ b.1 = 8 ∧ ¬ b.1 = 9 ∧ ¬ b.1 = 12 ∧ ¬ b.1 = 13 := by omega
macro "under_av" : tactic => `(tactic| (
  simp only [to_av]
  apply av_eq
  av_side
  av_side
  intro b
  simp only [s7, Finset.sum_range_succ, Finset.sum_range_zero, Nat.reduceAdd]
  linear_combination))
macro "expand_blocks" : tactic => `(tactic| simp only [qf_av, Finset.sum_range_succ, Finset.sum_range_zero] <;>
  simp only [ent, pack, col_facts, to_av, Nat.reduceLT, Nat.reduceLeDiff, Nat.reduceEqDiff, Nat.reduceSub, ↓reduceIte, and_true, and_false, true_and, false_and,
    mul_zero, zero_mul, add_zero, zero_add, lt_self_iff_false, le_refl, one_ne_zero, OfNat.ofNat_ne_zero, OfNat.ofNat_ne_one] <;>
  simp only [Finset.sum_range_succ, Finset.sum_range_zero, Nat.reduceAdd] <;>
  simp only [col_facts, Pt, Vt, Vnone, tE, tP, tO, Nat.reduceLT, Nat.reduceEqDiff, ↓reduceIte, and_true, and_false, true_and, false_and, or_true, or_false, true_or, false_or,
    ne_eq, not_true, not_false_iff, mul_zero, zero_mul, add_zero, zero_add, lt_self_iff_false, one_ne_zero, OfNat.ofNat_ne_zero, OfNat.ofNat_ne_one, pow_zero, one_mul])

lemma TF_axis (ν w l r : ℝ) (hG : ∀ a, Tl (G a)) : l ^ 6 * TF Δ kp p F ![r, 0, 0] (fun a => l ^ 2 • X a) (fun a => l ^ 2 • G a) (l ^ 2 • A) (l ^ 2 • B) (l ^ 2 • Z) Y ν w =
    qf (ent Δ kp (-1) (Pt ν p) (Vt l r F w) 0) (pack (X · 0) (G · 0 0) 1 (A 0) (B 0) (Z 0 0) ((Z 1 1 + Z 2 2) / 2) (l ^ 3 * Y 0 0) (l ^ 3 * (Y 1 1 + Y 2 2) / 2))
    + qf (ent Δ kp (-1) (Pt ν p) (Vt l r F w) 1) (pack (X · 1) (G · 0 1) 0 (A 1) (B 1) (Z 1 0) (Z 0 1) (l ^ 3 * Y 1 0) (l ^ 3 * Y 0 1))
    + qf (ent Δ kp (-1) (Pt ν p) (Vt l r F w) 1) (pack (X · 2) (G · 0 2) 0 (A 2) (B 2) (Z 2 0) (Z 0 2) (l ^ 3 * Y 2 0) (l ^ 3 * Y 0 2))
    + qf (ent Δ kp (-1) (Pt ν p) (Vt l r F w) 1) (pack (fun _ => 0) (G · 1 2) 0 0 0 (Z 1 2) (Z 2 1) (l ^ 3 * Y 1 2) (l ^ 3 * Y 2 1))
    + qf (ent Δ kp (-1) (Pt ν p) (Vt l r F w) 1) (pack (fun _ => 0) (fun a => G a 1 1 + G a 0 0 / 2) 0 0 0 ((Z 1 1 - Z 2 2) / 2) ((Z 1 1 - Z 2 2) / 2)
        (l ^ 3 * (Y 1 1 - Y 2 2) / 2) (l ^ 3 * (Y 1 1 - Y 2 2) / 2)) := by
  have s (c d a) : G a c d = G a d c := congrFun₂ (hG a).1 d c
  have t (a) : G a 2 2 = - G a 0 0 - G a 1 1 := by have := (hG a).2; rw [trace_fin_three] at this; /-> this : G a 0 0 + G a 1 1 + G a 2 2 = 0 -/ linarith
  expand_blocks
  simp only [TF, Phi, Lin, Pair, nv, nR, nl, nd, fr, mulVec, dotProduct, trace_fin_three, Fin.sum_univ_three, Pi.smul_apply, Matrix.smul_apply, Matrix.sub_apply,
    vecMulVec_apply, Matrix.one_apply, smul_eq_mul, cons_val, Fin.reduceEq, ↓reduceIte, mul_zero, zero_mul, add_zero, zero_add, sub_zero, s 1 0, s 2 0, s 2 1, t]
  simp only [to_av]
  apply av_eq'
  av_side
  av_side
  intro b b0 b1
  --> b : Fin 7;  b0 : ¬↑b = 0;  b1 : ¬↑b = 1  ⊢ (long)
  simp only [s7, Finset.sum_range_succ, Finset.sum_range_zero, Nat.reduceAdd, b0, b1, Fin.val_zero, Fin.val_one, one_ne_zero, ↓reduceIte]
  linear_combination

lemma Phi_axis (ν : ℝ) (m x) : qf (ent Δ kp (-1) (Pt ν p) (Vt 1 0 (fun f o => if f = 1 ∧ o = 0 then 1 else 0) 0) m) x = qf (ent Δ kp (-1) (Pt ν p) Vnone m) x := by
  congr 1; ext i j
  --> i j : ℕ  ⊢ ent Δ kp (-1) (Pt ν p) … m i j = ent Δ kp (-1) (Pt ν p) Vnone m i j
  simp only [ent, Finset.sum_range_succ, Finset.sum_range_zero, Nat.reduceAdd]
  simp only [Vt, Vnone, tE, tP, tO, Nat.reduceLT, Nat.reduceEqDiff, ↓reduceIte, and_true, and_false, true_and, false_and, or_true, or_false, true_or, false_or,
    ne_eq, not_true, not_false_iff, mul_zero, zero_mul, add_zero, zero_add, lt_self_iff_false, one_ne_zero, OfNat.ofNat_ne_zero, OfNat.ofNat_ne_one, pow_zero, one_mul, one_pow]

lemma TF_nonneg {ν w l : ℝ} (z : Space) (l0 : l ≠ 0) (h : OK Δ kp (Pt ν p) (Vt l ‖z‖ F w)) (hG : ∀ a, Tl (G a)) : 0 ≤ TF Δ kp p F z X G A B Z Y ν w := by
  obtain ⟨O, o1, o2⟩ : ∃ O : M3, Oᵀ * O = 1 ∧ O *ᵥ z = ![‖z‖, 0, 0] := by
    obtain ⟨T, hT⟩ : ∃ T : Space ≃ₗᵢ[ℝ] Space, T z = ‖z‖ • ev 0 := ⟨_, Submodule.reflection_sub (by simp [norm_smul])⟩
    refine ⟨of fun c d => T (ev d) c, ?_, ?_⟩
    --> ⊢ ((of fun c d => (T (ev d)).ofLp c)ᵀ * of fun c d => (T (ev d)).ofLp c) = 1
    · ext c d; have := T.inner_map_map (ev c) (ev d); simp only [inn] at this; /-> c d : Fin 3;  this : ∑ x, (T (ev c)).ofLp x * (T (ev d)).ofLp x = ∑ x, (ev c).ofLp x * (ev d).ofLp x  ⊢ ((of fun c d => (T (ev d)).ofLp c)ᵀ * of fun c d => (T (ev d)).ofLp c) c d = 1 c d -/ simp [mul_apply, this, one_apply, eq_comm]
    --> ⊢ (of fun c d => (T (ev d)).ofLp c) *ᵥ z.ofLp = ![‖z‖, 0, 0]
    · ext c; have := congrArg (fun v => T v c) (sum_ev z)
      --> c : Fin 3;  this : (T (∑ k, z.ofLp k • ev k)).ofLp c = (T z).ofLp c
      --> ⊢ ((of fun c d => (T (ev d)).ofLp c) *ᵥ z.ofLp) c = ![‖z‖, 0, 0] c
      simp only [hT] at this; /-> this : (T (∑ x, z.ofLp x • ev x)).ofLp c = (‖z‖ • ev 0).ofLp c -/ fin_cases c <;> simpa [mulVec, dotProduct, mul_comm] using this
  have r0 (M : M3) : Oᵀ * (O * M) = M := by rw [← mul_assoc, o1, one_mul]
  have r1 (x y : V3) : (O *ᵥ x) ⬝ᵥ (O *ᵥ y) = x ⬝ᵥ y := by rw [dotProduct_mulVec, ← mulVec_transpose, mulVec_mulVec, o1, one_mulVec]
  have r2 (M : M3) (x : V3) : (O * M * Oᵀ) *ᵥ (O *ᵥ x) = O *ᵥ (M *ᵥ x) := by simp [mul_assoc, o1]
  have r3 (M : M3) : (O * M * Oᵀ).trace = M.trace := by rw [trace_mul_comm, r0]
  have r4 (M M' : M3) : fr (O * M * Oᵀ) (O * M' * Oᵀ) = fr M M' := by
    change (O * M * Oᵀ * (O * M' * Oᵀ)ᵀ).trace = (M * M'ᵀ).trace
    rw [← r3 (M * M'ᵀ)]; /-> ⊢ (O * M * Oᵀ * (O * M' * Oᵀ)ᵀ).trace = (O * (M * M'ᵀ) * Oᵀ).trace -/ simp [mul_assoc, r0]
  have e : TF Δ kp p F (O *ᵥ z) (fun a => O *ᵥ X a) (fun a => O * G a * Oᵀ) (O *ᵥ A) (O *ᵥ B) (O * Z * Oᵀ) (O * Y * Oᵀ) ν w = TF Δ kp p F z X G A B Z Y ν w := by
    have n1 (a) : nv F (O *ᵥ z) a = O *ᵥ nv F z a := by simp only [nv, mulVec_smul]
    have n2 (a) : nd F (O *ᵥ z) a = O *ᵥ nd F z a := by simp only [nd, mulVec_smul, r1]
    have n3 (a) : nR F (O *ᵥ z) a = O * nR F z a * Oᵀ := by
      simp only [nR, r1, Matrix.mul_smul, Matrix.smul_mul, mul_sub, sub_mul, mul_one, mul_eq_one_comm.1 o1, mul_vecMulVec, vecMulVec_mul, vecMul_transpose]
    simp only [TF, Phi, Lin, Pair, n1, n2, n3, nl, r1, r2, r3, r4]
  have k := TF_axis Δ kp p F (fun a => (l ^ 2)⁻¹ • O *ᵥ X a) (fun a => (l ^ 2)⁻¹ • (O * G a * Oᵀ)) ((l ^ 2)⁻¹ • O *ᵥ A) ((l ^ 2)⁻¹ • O *ᵥ B)
    ((l ^ 2)⁻¹ • (O * Z * Oᵀ)) (O * Y * Oᵀ) ν w l ‖z‖ fun a => ⟨by simp [(hG a).1, mul_assoc], by rw [trace_smul, r3, (hG a).2, smul_zero]⟩
  simp only [smul_inv_smul₀ (pow_ne_zero 2 l0), ← o2, e] at k
  refine nonneg_of_mul_nonneg_right (a := l ^ 6) ?_ (by positivity)
  --> ⊢ 0 ≤ l ^ 6 * TF Δ kp p F z.ofLp X G A B Z Y ν w
  rw [k]; have h1 := h 1 one_lt_two
  --> h1 : ∀ (x : ℕ → ℝ), 0 ≤ qf (ent Δ kp (-1) (Pt ν p) (Vt l ‖z‖ F w) 1) x  ⊢ (long)
  exact add_nonneg (add_nonneg (add_nonneg (add_nonneg (h 0 two_pos _) (h1 _)) (h1 _)) (h1 _)) (h1 _)

lemma Phi_nonneg {ν : ℝ} (h : OK Δ kp (Pt ν p) Vnone) (hG : ∀ a, Tl (G a)) : 0 ≤ Phi Δ kp p X G A B Z := by
  simpa [TF, Lin, Pair, nv, nR, nl, nd, fr] using TF_nonneg Δ kp p (fun f o => if f = 1 ∧ o = 0 then 1 else 0) X G A B Z 0 (ν := ν) (w := 0) 0 one_ne_zero
    (fun m hm x => by rw [norm_zero, Phi_axis]; exact h m hm x) hG

variable (g g' : ℕ → ℕ → ℝ)
/-- The two vector fields, and their derivatives. -/
def wB : V3 := fun c => ∑ b ∈ Finset.range 7, g 7 b * X b c
def wA (l : ℕ → ℝ) : V3 := fun c => (∑ a ∈ Finset.range 10, (g (a + 9) 7 * X (a + 9) c + g (a + 9) 8 * (l (a + 9) * X 0 c)))
  + ∑ b ∈ Finset.range 7, (g 0 b * X b c + ∑ a ∈ Finset.range 10, g (a + 9) b * ∑ d, G (a + 9) c d * X b d)
def dB (v : V3) (R : ℕ → M3) (l : ℕ → ℝ) : M3 := fun c d => ∑ b ∈ Finset.range 7, (g' 7 b * v d * X b c + g 7 b * (R b c d + third c d * l b))
def dA (l : ℕ → ℝ) (d : ℕ → V3) : ℝ := X 1 ⬝ᵥ wA X G g' l
  + (∑ a ∈ Finset.range 10, (g (a + 9) 7 * l (a + 9) + g (a + 9) 8 * (3 / 2 * d (a + 9) ⬝ᵥ X 0 + l (a + 9) * l 0)))
  + ∑ b ∈ Finset.range 7, (g 0 b * l b + ∑ a ∈ Finset.range 10, g (a + 9) b * (d (a + 9) ⬝ᵥ X b + fr (G (a + 9)) (G b)))
def Loc (α β : ℝ) (l : ℕ → ℝ) (d : ℕ → V3) (s : ℝ) : ℝ :=
  2 * X 0 ⬝ᵥ wB X g + Δ * (dB X g g' (X 1) G l).trace - Δ * (wB X g ⬝ᵥ wB X g / β) - kp * ((fr (dB X g g' (X 1) G l) (dB X g g' (X 1) G l) + s) / β)
    + dA X G g g' l d - wA X G g l ⬝ᵥ wA X G g l / α

theorem local_sum {ι : Type} [Fintype ι] (F : ι → ℕ → ℕ → ℝ) (z : ι → Space) (w : ι → ℝ) (l : ℕ → ℝ) (d : ℕ → V3) {ν : ℝ} (ν0 : 0 < ν)
    (p0 : p 0 0 0 = 1) (α0 : p 0 0 1 ≠ 0) (β0 : p 0 0 2 ≠ 0) (hG : ∀ a, Tl (G a)) (l0 : l 0 = 3)
    (hX : ∀ a, X (a + 1) = ∑ j, nv (F j) (z j) (a + 1)) (hQ : ∀ a, G (a + 1) = ∑ j, nR (F j) (z j) (a + 1))
    (hl : ∀ a, l (a + 1) = ∑ j, nl (F j) (z j) (a + 1)) (hd : ∀ a, d (a + 1) = ∑ j, nd (F j) (z j) (a + 1))
    (ok : ∀ j, ∃ l, l ≠ 0 ∧ OK Δ kp (Pt ν p) (Vt l ‖z j‖ (F j) (w j))) (hν : ∑ j, F j 1 0 = ν ∨ ∑ j, F j 1 0 ≤ ν ∧ OK Δ kp (Pt ν p) Vnone) :
    p 0 0 3 ≤ Loc Δ kp X G (p 1) (p 2) (p 0 0 1) (p 0 0 2) l d (∑ j, fr (dB X (p 1) (p 2) (nv (F j) (z j) 1) (nR (F j) (z j)) (nl (F j) (z j)))
        (dB X (p 1) (p 2) (nv (F j) (z j) 1) (nR (F j) (z j)) (nl (F j) (z j))))
      + (∑ c, ∑ b ∈ Finset.range 7, s7 fun a => p 5 a b * (X a c * X b c))
      + (∑ c, ∑ d, ∑ b ∈ Finset.range 7, s7 fun a => p 6 a b * (G a c d * G b c d)) + ∑ j, (F j 7 0 + w j) := by
  have pr (v R l) : Pair p X ((p 0 0 2)⁻¹ • dB X (p 1) (p 2) v R l) v R l = -(p 0 0 2)⁻¹ * fr (dB X (p 1) (p 2) v R l) (dB X (p 1) (p 2) v R l) := by
    have e (Y) : Pair p X Y v R l = p 0 0 2 * fr Y Y - 2 * fr Y (dB X (p 1) (p 2) v R l) := by
      simp only [Pair, fr, dB, mulVec, dotProduct, trace_fin_three, Fin.sum_univ_three, third, Fin.reduceEq, ↓reduceIte, Finset.sum_range_succ, Finset.sum_range_zero]; ring
    rw [e]; simp only [fr, Fin.sum_univ_three, Matrix.smul_apply, smul_eq_mul]; field_simp; ring
  have key (A B Z) (Y : ι → M3) : 0 ≤ Phi Δ kp p X G A B Z + Lin Δ kp p X G A Z X G l d
      + ∑ j, (F j 7 0 + w j + kp * Pair p X (Y j) (nv (F j) (z j) 1) (nR (F j) (z j)) (nl (F j) (z j))) := by
    have s := Finset.sum_nonneg (s := .univ) fun j _ => (ok j).elim fun l h => TF_nonneg Δ kp p (F j) X G A B Z (Y j) (z j) h.1 h.2 hG
    --> s : 0 ≤ ∑ i, TF Δ kp p (F i) (z i).ofLp X G A B Z (Y i) ν (w i)
    have e : ∑ j, Lin Δ kp p X G A Z (nv (F j) (z j)) (nR (F j) (z j)) (nl (F j) (z j)) (nd (F j) (z j)) = Lin Δ kp p X G A Z X G l d := by
      have f (R : ι → M3) (M) : ∑ j, fr (R j) M = fr (∑ j, R j) M := by simp only [fr, Matrix.sum_apply, Finset.sum_mul, Finset.sum_comm (s := (.univ : Finset ι))]
      simp only [Lin, Finset.sum_add_distrib, Finset.sum_comm (s := (.univ : Finset ι)), ← Finset.mul_sum, ← sum_dotProduct, ← dotProduct_sum, ← sum_mulVec, ← mulVec_sum, f,
        ← hX, ← hX 0, ← hQ, ← hl, ← hd, ← fun a => hX (a + 8), ← fun a => hQ (a + 8), ← fun a => hl (a + 8), ← fun a => hd (a + 8)]
    simp only [TF, p0, one_mul] at s
    --> s : 0 ≤ ∑ i, (F i 1 0 * Phi Δ kp p X G A B Z + ν * (Lin Δ kp p X G A Z (nv (F i) (z i).ofLp) (nR (F i) (z i).ofLp) (nl (F i) (z i).ofLp) (nd (F i) (z i).ofLp) + (F i 7 0 + w i + kp * Pair p X (Y i) (nv (F i) (z i).ofLp 1) (nR (F i) (z i).ofLp) (nl (F i) (z i).ofLp))))
    rw [Finset.sum_add_distrib, ← Finset.sum_mul, ← Finset.mul_sum, Finset.sum_add_distrib, e] at s
    --> s : 0 ≤ (∑ i, F i 1 0) * Phi Δ kp p X G A B Z + ν * (Lin Δ kp p X G A Z X G l d + ∑ x, (F x 7 0 + w x + kp * Pair p X (Y x) (nv (F x) (z x).ofLp 1) (nR (F x) (z x).ofLp) (nl (F x) (z x).ofLp)))
    refine nonneg_of_mul_nonneg_right ?_ ν0
    --> ⊢ 0 ≤ ν * (Phi Δ kp p X G A B Z + Lin Δ kp p X G A Z X G l d + ∑ j, (F j 7 0 + w j + kp * Pair p X (Y j) (nv (F j) (z j).ofLp 1) (nR (F j) (z j).ofLp) (nl (F j) (z j).ofLp)))
    rcases hν with h | ⟨h, k⟩
    --> h : ∑ j, F j 1 0 = ν
    · rw [h] at s; /-> s : 0 ≤ ν * Phi Δ kp p X G A B Z + … -/ linarith only [s]
    --> h : ∑ j, F j 1 0 ≤ ν;  k : OK Δ kp (Pt ν p) Vnone
    · linarith only [s, mul_le_mul_of_nonneg_right h (Phi_nonneg Δ kp p X G A B Z k hG)]
  have e (A B Z) : Phi Δ kp p X G A B Z + Lin Δ kp p X G A Z X G l d = - p 0 0 3 + 2 * X 0 ⬝ᵥ wB X (p 1) + Δ * (dB X (p 1) (p 2) (X 1) G l).trace + dA X G (p 1) (p 2) l d
      + (∑ c, ∑ b ∈ Finset.range 7, s7 fun a => p 5 a b * (X a c * X b c))
      + (∑ c, ∑ d, ∑ b ∈ Finset.range 7, s7 fun a => p 6 a b * (G a c d * G b c d))
      + Δ * (p 0 0 2 * B ⬝ᵥ B - 2 * B ⬝ᵥ wB X (p 1)) + (p 0 0 1 * A ⬝ᵥ A - 2 * A ⬝ᵥ wA X G (p 1) l) + kp * Pair p X Z (X 1) G l := by
    have t (a) : G a 2 2 = - G a 0 0 - G a 1 1 := by have := (hG a).2; rw [trace_fin_three] at this; linarith only [this]
    simp only [t, l0, Phi, Lin, Pair, fr, dA, dB, wA, wB, mulVec, dotProduct, trace_fin_three, Fin.sum_univ_three, third, Fin.reduceEq, ↓reduceIte]
    have := l0; clear * - this
    --> this : l 0 = 3  ⊢ (long)
    have e (f : ℕ → ℝ) : ∑ b ∈ Finset.range 7, f b * l b = 3 * f 0 + ∑ a ∈ Finset.range 6, f (a + 1) * l (a + 1) := by rw [Finset.sum_range_succ', this]; /-> ⊢ ∑ k ∈ Finset.range 6, f (k + 1) * l (k + 1) + f 0 * 3 = 3 * f 0 + ∑ a ∈ Finset.range 6, f (a + 1) * l (a + 1) -/ ring
    refine add_right_cancel (Eq.trans ?_ (congrArg (_ + ·) (e fun b => (Δ - 2 * kp / 3 * (Z 0 0 + Z 1 1 + Z 2 2)) * p 1 7 b + p 1 0 b)).symm)
    under_av
  have m {a : ℝ} (h : a ≠ 0) (v : V3) : a * (a⁻¹ • v) ⬝ᵥ (a⁻¹ • v) - 2 * (a⁻¹ • v) ⬝ᵥ v = -(v ⬝ᵥ v / a) := by simp; field_simp; /-> ⊢ v ⬝ᵥ v * (1 - 2) = -(v ⬝ᵥ v) -/ ring
  have := key ((p 0 0 1)⁻¹ • wA X G (p 1) l) ((p 0 0 2)⁻¹ • wB X (p 1)) ((p 0 0 2)⁻¹ • dB X (p 1) (p 2) (X 1) G l)
    fun j => (p 0 0 2)⁻¹ • dB X (p 1) (p 2) (nv (F j) (z j) 1) (nR (F j) (z j)) (nl (F j) (z j))
  rw [e, m α0, m β0, Finset.sum_add_distrib (f := fun j => F j 7 0 + w j)] at this; simp only [pr, ← Finset.mul_sum] at this
  unfold Loc; /-> ⊢ p 0 0 3 ≤ ((2 * X 0 ⬝ᵥ wB X (p 1) + Δ * trace (dB X (p 1) (p 2) (X 1) G l) - Δ * (wB X (p 1) ⬝ᵥ wB X (p 1) / p 0 0 2) - kp * ((fr (dB X (p 1) (p 2) (X 1) G l) (dB X (p 1) (p 2) (X 1) G l) + ∑ j, …) / p 0 0 2) + dA X G (p 1) (p 2) l d - wA X G (p 1) l ⬝ᵥ wA X G (p 1) l / p 0 0 1 + …) + …) + ∑ j, (F j 7 0 + w j) -/ linear_combination this
end

end Gas
end

noncomputable section
namespace Gas
open MeasureTheory Set Filter Topology Real Function
open scoped ContDiff RealInnerProductSpace

/-! ## The vector fields `W`, in terms of the field and its gradient at an electron -/
section
open Matrix
variable {N : ℕ} (f : ℕ → ℕ → ℝ → ℝ) (L : ℝ) (i : Fin N) {φ χ : Space → ℝ}

abbrev Ot := {j : Fin N // j ≠ i}
def bgc (a : ℕ) : ℝ := if a = 0 then ρ else 0
def Ft (a : ℕ) (φ : Space → ℝ) (x : Conf N) : ℝ := (∑ j : Ot i, φ (x i - x j)) - bgc a * Tb L φ (x i)
lemma sm_Ft (a) (h : Sm φ) : Sm (Ft L i a φ) := by have := sm_Tb h L; unfold Ft; /-> this : ContDiff ℝ ∞ (Tb L φ)  ⊢ ContDiff ℝ ∞ fun x => ∑ j, φ (x i - x ↑j) - bgc a * Tb L φ (x i) -/ fun_prop
lemma Ft_succ (a x) : Ft L i (a + 1) φ x = ∑ j : Ot i, φ (x i - x j) := by simp [Ft, bgc]
lemma oth_Ft (a φ) : Oth i (Ft L i a φ) := fun p hp x => by
  --> ⊢ Ft L i a φ (x ∘ ⇑p) = Ft L i a φ x
  simp only [Ft, Function.comp_apply, hp]; congr 1
  --> ⊢ ∑ x_1, φ (x i - x (p ↑x_1)) = ∑ j, φ (x i - x ↑j)
  exact Equiv.sum_comp (p.subtypePerm (p := (· ≠ i)) fun j => (p.injective.eq_iff' hp).not) fun j => φ (x i - x j)
lemma D_Ft (a) (h : Sm φ) (v) : D v (Ft L i a φ) = fun x => (∑ j : Ot i, D (v i - v j) φ (x i - x j)) - bgc a * Tb L (D (v i) φ) (x i) := by
  have s := sm_Tb h L; unfold Ft; dsimpD
  --> s : ContDiff ℝ ∞ (Tb L φ)
  --> ⊢ (fun x => ∑ i_1, D v (fun x => φ (x i - x ↑i_1)) x - (0 * Tb L φ (x i) + bgc a * D v (fun x => Tb L φ (x i)) x)) = …
  have d (j : Ot i) := D_aff (v := v) h (fun x => x i - x j) (v i - v j) (by fun_prop) fun x t => by simp; /-> j : Ot i;  x : Conf N;  t : ℝ  ⊢ x i + t • v i - (x ↑j + t • v ↑j) = x i - x ↑j + t • (v i - v ↑j) -/ module
  --> d : ∀ (j : Ot i), (D v fun x => φ (x i - x ↑j)) = fun x => D (v i - v ↑j) φ (x i - x ↑j)
  simp only [d, D_aff (v := v) s (fun x => x i) (v i) (by fun_prop) fun _ _ => rfl, D_Tb h, zero_mul, zero_add]
lemma Di_Ft (a) (h : Sm φ) (c) : D (dir i c) (Ft L i a φ) = Ft L i a (D (ev c) φ) := by
  ext x; /-> x : Conf N  ⊢ D (dir i c) (Ft L i a φ) x = Ft L i a (D (ev c) φ) x -/ simp [D_Ft L i a h, Ft, dir, fun j : Ot i => j.2]
lemma Dj_Ft (a) (h : Sm φ) (j : Ot i) (c) : D (dir j c) (Ft L i a φ) = fun x => - D (ev c) φ (x i - x j) := by
  ext x; simp only [D_Ft L i a h]
  --> x : Conf N
  --> ⊢ ∑ j_1, D (dir (↑j) c i - dir (↑j) c ↑j_1) φ (x i - x ↑j_1) - bgc a * Tb L (D (dir (↑j) c i) φ) (x i) = -D (ev c) φ (x i - x ↑j)
  rw [Fintype.sum_eq_single j fun k hk => by simp [dir, j.2.symm, Subtype.coe_injective.ne hk]]; /-> ⊢ D (dir (↑j) c i - dir (↑j) c ↑j) φ (x i - x ↑j) - … = -D (ev c) φ (x i - x ↑j) -/ simp [dir, j.2.symm, Tb, D]
lemma Ft_add (a) (h : Sm φ) (h' : Sm χ) (c : ℝ) (x) : Ft L i a (fun z => φ z + c * χ z) x = Ft L i a φ x + c * Ft L i a χ x := by
  have := h.continuous; have := h'.continuous
  --> this✝ : Continuous φ;  this : Continuous χ
  simp only [Ft, Tb, Finset.sum_add_distrib, ← Finset.mul_sum]; rw [integral_add (on_cube L (by fun_prop)) (on_cube L (by fun_prop)), integral_const_mul]; /-> ⊢ ∑ x_1, φ (x i - x ↑x_1) + c * ∑ i_1, χ (x i - x ↑i_1) - bgc a * ((∫ (a : Space) in cube L, φ (x i - a)) + c * ∫ (a : Space) in cube L, χ (x i - a)) = (∑ x_1, φ (x i - x ↑x_1) - bgc a * ∫ (y : Space) in cube L, φ (x i - y)) + c * (∑ i_1, χ (x i - x ↑i_1) - bgc a * ∫ (y : Space) in cube L, χ (x i - y)) -/ ring

def r0 (F : ℕ → ℝ → ℝ) (z : Space) : ℝ := F 0 (sq2 z)
def rv (F : ℕ → ℝ → ℝ) (c : Fin 3) (z : Space) : ℝ := F 1 (sq2 z) * (2 * z c)
def rR (F : ℕ → ℝ → ℝ) (c d : Fin 3) (z : Space) : ℝ := F 2 (sq2 z) * (4 * (z c * z d - third c d * sq2 z))
def rl (F : ℕ → ℝ → ℝ) (z : Space) : ℝ := F 1 (sq2 z) * 6 + F 2 (sq2 z) * (4 * sq2 z)
def rd (F : ℕ → ℝ → ℝ) (c : Fin 3) (z : Space) : ℝ := (40 / 3 * F 2 (sq2 z) + 16 / 3 * sq2 z * F 3 (sq2 z)) * z c
namespace Fam
variable {F : ℕ → ℝ → ℝ} (h : Fam F)
include h
lemma s0 : Sm (r0 F) := by have := h.sm; unfold r0; /-> this : ∀ (o : ℕ), ContDiff ℝ ∞ (F o)  ⊢ ContDiff ℝ ∞ fun z => F 0 (sq2 z) -/ fun_prop
lemma sv (c) : Sm (rv F c) := by have := h.sm; unfold rv; /-> this : ∀ (o : ℕ), ContDiff ℝ ∞ (F o)  ⊢ ContDiff ℝ ∞ fun z => F 1 (sq2 z) * (2 * z.ofLp c) -/ fun_prop
lemma sR (c d) : Sm (rR F c d) := by have := h.sm; unfold rR; /-> this : ∀ (o : ℕ), ContDiff ℝ ∞ (F o)  ⊢ ContDiff ℝ ∞ fun z => F 2 (sq2 z) * (4 * (z.ofLp c * z.ofLp d - third c d * sq2 z)) -/ fun_prop
lemma sl : Sm (rl F) := by have := h.sm; unfold rl; /-> this : ∀ (o : ℕ), ContDiff ℝ ∞ (F o)  ⊢ ContDiff ℝ ∞ fun z => F 1 (sq2 z) * 6 + F 2 (sq2 z) * (4 * sq2 z) -/ fun_prop
lemma sd (c) : Sm (rd F c) := by have := h.sm; unfold rd; /-> this : ∀ (o : ℕ), ContDiff ℝ ∞ (F o)  ⊢ ContDiff ℝ ∞ fun z => (40 / 3 * F 2 (sq2 z) + 16 / 3 * sq2 z * F 3 (sq2 z)) * z.ofLp c -/ fun_prop
lemma d0 (c) : D (ev c) (r0 F) = rv F c := by unfold r0 rv; /-> ⊢ (D (ev c) fun z => F 0 (sq2 z)) = fun z => F 1 (sq2 z) * (2 * z.ofLp c) -/ rw [D_rad (h.sm 0), h.deriv]
lemma dv (c d) : D (ev d) (rv F c) = fun z => rR F c d z + third c d * rl F z := by
  have := h.sm; unfold rv rR rl third; dsimpD; simp only [D_rad (h.sm _), h.deriv, D_coord, ev_apply]; ext z; /-> this : ∀ (o : ℕ), ContDiff ℝ ∞ (F o);  z : Space  ⊢ F (1 + 1) (sq2 z) * (2 * z.ofLp d) * (2 * z.ofLp c) + F 1 (sq2 z) * (0 * z.ofLp c + 2 * if c = d then 1 else 0) = F 2 (sq2 z) * (4 * (z.ofLp c * z.ofLp d - (if c = d then 1 / 3 else 0) * sq2 z)) + (if c = d then 1 / 3 else 0) * (F 1 (sq2 z) * 6 + F 2 (sq2 z) * (4 * sq2 z)) -/ split_ifs <;> ring
lemma dR (d) : rd F d = fun z => D (ev 0) (rR F 0 d) z + 1 * D (ev 1) (rR F 1 d) z + 1 * D (ev 2) (rR F 2 d) z := by
  have := h.sm; unfold rd rR third; dsimpD; simp only [D_rad (h.sm _), h.deriv, D_coord, ev_apply, D_sq2]; ext z
  --> this : ∀ (o : ℕ), ContDiff ℝ ∞ (F o);  z : Space  ⊢ (long)
  fin_cases d <;> simp [sq2_eq] <;> ring
lemma dl (c) : D (ev c) (rl F) = fun z => rd F c z + 1 / 2 * rd F c z := by
  have := h.sm; unfold rd rl; dsimpD; simp only [D_rad (h.sm _), h.deriv, D_sq2]; ext z; /-> this : ∀ (o : ℕ), ContDiff ℝ ∞ (F o);  z : Space  ⊢ F (1 + 1) (sq2 z) * (2 * z.ofLp c) * 6 + F 1 (sq2 z) * 0 + (F (2 + 1) (sq2 z) * (2 * z.ofLp c) * (4 * sq2 z) + F 2 (sq2 z) * (0 * sq2 z + 4 * (2 * z.ofLp c))) = (40 / 3 * F 2 (sq2 z) + 16 / 3 * sq2 z * F 3 (sq2 z)) * z.ofLp c + 1 / 2 * ((40 / 3 * F 2 (sq2 z) + 16 / 3 * sq2 z * F 3 (sq2 z)) * z.ofLp c) -/ ring
lemma lap (z) : ∑ d, D (ev d) (D (ev d) (r0 F)) z = rl F z := by simp [h.d0, h.dv, rR, third, Fin.sum_univ_three, sq2_eq]; ring
lemma th (c d) : TH c d (r0 F) = rR F c d := by ext z; rw [TH, h.lap, h.d0, h.dv]; /-> z : Space  ⊢ (fun z => rR F c d z + third c d * rl F z) z - third c d * rl F z = rR F c d z -/ ring
end Fam

def nf : Conf N → ℝ := Ft L i 1 (r0 (f 1))
def Xf (x : Conf N) (a : ℕ) : V3 := fun c => Ft L i a (rv (f a) c) x
def Gf (x : Conf N) (a : ℕ) : M3 := fun c d => Ft L i a (rR (f a) c d) x
def lf (x : Conf N) (a : ℕ) : ℝ := Ft L i a (rl (f a)) x
def df (x : Conf N) (a : ℕ) : V3 := fun c => Ft L i a (rd (f a) c) x
def pairM (X : ℕ → V3) (g g' : ℕ → ℕ → ℝ) (z : Space) : M3 := dB X g g' (fun c => rv (f 1) c z) (fun a c d => rR (f a) c d z) fun a => rl (f a) z
def Lc (Δ kp α β : ℝ) (g g' : ℕ → ℕ → ℝ) (x : Conf N) : ℝ := Loc Δ kp (Xf f L i x) (Gf f L i x) g g' α β (lf f L i x) (df f L i x)
  (∑ j : Ot i, fr (pairM f (Xf f L i x) g g' (x i - x j)) (pairM f (Xf f L i x) g g' (x i - x j)))
def W2 (α β : ℝ) (g : ℕ → ℕ → ℝ) (x : Conf N) : ℝ := (∑ c, (β⁻¹ * wB (Xf f L i x) g c) ^ 2) + ∑ c, (α⁻¹ * wA (Xf f L i x) (Gf f L i x) g (lf f L i x) c) ^ 2

variable {f}
lemma Gf_tl (h : ∀ a, Fam (f a)) (x a) : Tl (Gf f L i x a) := by
  have s := (h a).sR
  --> s : ∀ (c d : Fin 3), ContDiff ℝ ∞ (rR (f a) c d)
  constructor
  --> ⊢ (Gf f L i x a)ᵀ = Gf f L i x a
  · ext c d; simp only [transpose_apply, Gf]; unfold rR third; /-> c d : Fin 3  ⊢ Ft L i a (fun z => f a 2 (sq2 z) * (4 * (z.ofLp d * z.ofLp c - (if d = c then 1 / 3 else 0) * sq2 z))) x = Ft L i a (fun z => f a 2 (sq2 z) * (4 * (z.ofLp c * z.ofLp d - (if c = d then 1 / 3 else 0) * sq2 z))) x -/ simp only [eq_comm (a := c), fun z : Space => mul_comm (z c)]
  --> ⊢ trace (Gf f L i x a) = 0
  · rw [trace_fin_three, ← one_mul (Gf f L i x a 1 1), ← one_mul (Gf f L i x a 2 2)]; simp only [Gf]
    --> ⊢ Ft L i a (rR (f a) 0 0) x + 1 * Ft L i a (rR (f a) 1 1) x + 1 * Ft L i a (rR (f a) 2 2) x = 0
    rw [← Ft_add L i a (s _ _) (s _ _), ← Ft_add L i a (by fun_prop) (s _ _), show (fun z => _) = fun _ : Space => (0 : ℝ) from ?_]
    --> ⊢ Ft L i a (fun x => 0) x = 0
    · simp [Ft, Tb]
    --> ⊢ (fun z => rR (f a) 0 0 z + 1 * rR (f a) 1 1 z + 1 * rR (f a) 2 2 z) = fun x => 0
    · ext z; simp [rR, third, sq2_eq]; ring
lemma fields (h : ∀ a, Fam (f a)) {γ : ℕ → ℕ → ℝ → ℝ} (sγ : ∀ a b, Sm (γ a b)) (Δ kp : ℝ) {α β : ℝ} (α0 : α ≠ 0) (β0 : β ≠ 0) :
    ∃ B A : Fin 3 → Conf N → ℝ, (∀ c, Sm (B c)) ∧ (∀ c, Sm (A c)) ∧ (∀ c, Oth i (B c)) ∧ ∀ x, ((∀ a b, γ a b (nf f L i x) = 0) → ∀ c, B c x = 0) ∧
      W2 f L i α β (γ · · (nf f L i x)) x = (∑ c, B c x ^ 2) + ∑ c, A c x ^ 2 ∧
      Lc f L i Δ kp α β (γ · · (nf f L i x)) (fun a b => deriv (γ a b) (nf f L i x)) x - 3 / 2 * β = β * Bfun kp Δ i (Ft L i 0 (r0 (f 0))) B x + α * Afun i A x := by
  have s0 : Sm (nf f L i) := sm_Ft L i 1 (h 1).s0
  have s1 (a c) := sm_Ft L i a ((h a).sv c)
  --> s1 : ∀ (a : ℕ) (c : Fin 3), ContDiff ℝ ∞ (Ft L i a (rv (f a) c))
  have s2 (a c d) := sm_Ft L i a ((h a).sR c d)
  --> s2 : ∀ (a : ℕ) (c d : Fin 3), ContDiff ℝ ∞ (Ft L i a (rR (f a) c d))
  obtain ⟨B, eB⟩ : ∃ B : Fin 3 → Conf N → ℝ, B = fun c x => wB (Xf f L i x) (γ · · (nf f L i x)) c := ⟨_, rfl⟩
  obtain ⟨A, eA⟩ : ∃ A : Fin 3 → Conf N → ℝ, A = fun c x => wA (Xf f L i x) (Gf f L i x) (γ · · (nf f L i x)) (lf f L i x) c := ⟨_, rfl⟩
  have s3 (a) := sm_Ft L i a (h a).sl
  --> s3 : ∀ (a : ℕ), ContDiff ℝ ∞ (Ft L i a (rl (f a)))
  have sB (c) : Sm (B c) := by simp only [eB, wB, Xf]; /-> ⊢ ContDiff ℝ ∞ fun x => ∑ b ∈ Finset.range 7, γ 7 b (nf f L i x) * Ft L i b (rv (f b) c) x -/ fun_prop
  have sA (c) : Sm (A c) := by simp only [eA, wA, Xf, Gf, lf]; /-> ⊢ ContDiff ℝ ∞ fun x => ∑ a ∈ Finset.range 10, (γ (a + 9) 7 (nf f L i x) * Ft L i (a + 9) (rv (f (a + 9)) c) x + γ (a + 9) 8 (nf f L i x) * (Ft L i (a + 9) (rl (f (a + 9))) x * Ft L i 0 (rv (f 0) c) x)) + ∑ b ∈ Finset.range 7, (γ 0 b (nf f L i x) * Ft L i b (rv (f b) c) x + ∑ a ∈ Finset.range 10, γ (a + 9) b (nf f L i x) * ∑ d, Ft L i (a + 9) (rR (f (a + 9)) c d) x * Ft L i b (rv (f b) d) x) -/ fun_prop
  refine ⟨fun c x => β⁻¹ * B c x, fun c x => α⁻¹ * A c x, by fun_prop, by fun_prop, fun c p hp x => by simp only [eB, wB, Xf, nf, oth_Ft L i _ _ p hp],
    fun x => ⟨fun z c => by simp [eB, wB, z], by rw [eA, eB]; rfl, ?_⟩⟩
  --> x : Conf N
  --> ⊢ … = β * Bfun kp Δ i (Ft L i 0 (r0 (f 0))) (fun c x => β⁻¹ * B c x) x + α * Afun i (fun c x => α⁻¹ * A c x) x
  have n1 (c) : D (dir i c) (nf f L i) = Ft L i 1 (rv (f 1) c) := by rw [nf, Di_Ft L i 1 (h 1).s0, (h 1).d0]
  have n2 (j : Ot i) (c) : D (dir j c) (nf f L i) = fun x => - rv (f 1) c (x i - x j) := by rw [nf, Dj_Ft L i 1 (h 1).s0, (h 1).d0]
  have x1 (a c d) : D (dir i d) (Ft L i a (rv (f a) c)) x = Gf f L i x a c d + third c d * lf f L i x a := by
    rw [Di_Ft L i a ((h a).sv c), (h a).dv, Ft_add L i a ((h a).sR c d) (h a).sl]; /-> ⊢ Ft L i a (rR (f a) c d) x + third c d * Ft L i a (rl (f a)) x = Gf f L i x a c d + third c d * lf f L i x a -/ rfl
  have b1 (c d) : dB (Xf f L i x) (γ · · (nf f L i x)) (fun a b => deriv (γ a b) (nf f L i x)) (Xf f L i x 1) (Gf f L i x) (lf f L i x) c d = D (dir i d) (B c) x := by
    simp only [eB, wB, Xf, dB]; dsimpD; /-> ⊢ ∑ b ∈ Finset.range 7, (deriv (γ 7 b) (nf f L i x) * Ft L i 1 (rv (f 1) d) x * Ft L i b (rv (f b) c) x + γ 7 b (nf f L i x) * (Gf f L i x b c d + third c d * lf f L i x b)) = ∑ x_1 ∈ Finset.range 7, (D (dir i d) (fun x => γ 7 x_1 (nf f L i x)) x * Ft L i x_1 (rv (f x_1) c) x + γ 7 x_1 (nf f L i x) * D (dir i d) (Ft L i x_1 (rv (f x_1) c)) x) -/ simp only [D_comp (sγ _ _) s0, n1, x1]
  have b2 (j : Ot i) (c d) : pairM f (Xf f L i x) (γ · · (nf f L i x)) (fun a b => deriv (γ a b) (nf f L i x)) (x i - x j) c d = - D (dir j d) (B c) x := by
    simp only [eB, wB, Xf, dB, pairM]; dsimpD; simp only [D_comp (sγ _ _) s0, n2, Dj_Ft L i _ ((h _).sv _), (h _).dv, ← Finset.sum_neg_distrib]
    --> ⊢ ∑ b ∈ Finset.range 7, (deriv (γ 7 b) (nf f L i x) * rv (f 1) d (x i - x ↑j) * Ft L i b (rv (f b) c) x + γ 7 b (nf f L i x) * (rR (f b) c d (x i - x ↑j) + third c d * rl (f b) (x i - x ↑j))) = ∑ x_1 ∈ Finset.range 7, -(deriv (γ 7 x_1) (nf f L i x) * -rv (f 1) d (x i - x ↑j) * Ft L i x_1 (rv (f x_1) c) x + γ 7 x_1 (nf f L i x) * -(rR (f x_1) c d (x i - x ↑j) + third c d * rl (f x_1) (x i - x ↑j)))
    exact Finset.sum_congr rfl fun _ _ => by ring
  have a1 : dA (Xf f L i x) (Gf f L i x) (γ · · (nf f L i x)) (fun a b => deriv (γ a b) (nf f L i x)) (lf f L i x) (df f L i x) = ∑ c, D (dir i c) (A c) x := by
    have e (a d) : df f L i x a d = ∑ c, D (dir i c) (Ft L i a (rR (f a) c d)) x := by
      have := (h a).sR
      --> this : ∀ (c d : Fin 3), ContDiff ℝ ∞ (rR (f a) c d)
      rw [df, (h a).dR, Ft_add L i a (by fun_prop) (by fun_prop), Ft_add L i a (by fun_prop) (by fun_prop)]
      --> ⊢ Ft L i a (D (ev 0) (rR (f a) 0 d)) x + 1 * Ft L i a (D (ev 1) (rR (f a) 1 d)) x + 1 * Ft L i a (D (ev 2) (rR (f a) 2 d)) x = …
      simp only [Di_Ft L i a (this _ _), Fin.sum_univ_three, one_mul]
    have sy (c d F) : rR F c d = rR F d c := by ext z; /-> z : Space  ⊢ rR F c d z = rR F d c z -/ simp only [rR, third, eq_comm (a := c), mul_comm (z c)]
    have t (a) : Ft L i a (rR (f a) 2 2) x = - Ft L i a (rR (f a) 0 0) x - Ft L i a (rR (f a) 1 1) x := by
      have := (Gf_tl L i h x a).2; simp only [trace_fin_three, Gf] at this; /-> this : Ft L i a (rR (f a) 0 0) x + Ft L i a (rR (f a) 1 1) x + Ft L i a (rR (f a) 2 2) x = 0 -/ linarith only [this]
    have e' (a c) : D (dir i c) (Ft L i a (rl (f a))) x = df f L i x a c + 1 / 2 * df f L i x a c := by
      rw [Di_Ft L i a (h a).sl, (h a).dl, Ft_add L i a ((h a).sd c) ((h a).sd c)]; /-> ⊢ Ft L i a (rd (f a) c) x + 1 / 2 * Ft L i a (rd (f a) c) x = df f L i x a c + 1 / 2 * df f L i x a c -/ rfl
    simp only [eA, dA, wA, Xf, Gf, lf, dotProduct, e]; dsimpD
    simp only [D_comp (sγ _ _) s0, n1, x1, e', e, lf, fr, Gf, Fin.sum_univ_three, third, Fin.reduceEq, ↓reduceIte, sy 1 0, sy 2 0, sy 2 1, t]
    under_av
  have g (c) : gr (fun x => β⁻¹ * B c x) (fun x => β⁻¹ * B c x) x = β⁻¹ * β⁻¹ * gr (B c) (B c) x := by
    simp only [gr, gri]; dsimpD; /-> ⊢ ∑ x_1, ∑ x_2, (0 * B c x + β⁻¹ * D (dir x_1 x_2) (B c) x) * (0 * B c x + β⁻¹ * D (dir x_1 x_2) (B c) x) = β⁻¹ * β⁻¹ * ∑ j, ∑ c_1, D (dir j c_1) (B c) x * D (dir j c_1) (B c) x -/ simp only [zero_mul, zero_add, mul_mul_mul_comm β⁻¹ _ β⁻¹, Finset.mul_sum]
  simp only [Lc, Loc, a1, fr, b1, b2, trace_fin_three, dotProduct, ← fun c => congrFun₂ eB c x, ← fun c => congrFun₂ eA c x, Bfun, Afun, g, Di_Ft L i 0 (h 0).s0, (h 0).d0]
  dsimpD; simp only [gr, gri, Fintype.sum_eq_add_sum_subtype_ne _ i, Fin.sum_univ_three, Finset.sum_add_distrib, neg_mul_neg, Xf]
  field_simp; ring

lemma smooth_spline {γ γ' : ℝ → ℝ} {n ε : ℝ} (n0 : 0 ≤ n) (d : ∀ t, HasDerivAt γ (γ' t) t) (c : Continuous γ') (z : ∀ t, n ≤ t → γ t = 0 ∧ γ' t = 0) (hε : 0 < ε) :
    ∃ g : ℝ → ℝ, Sm g ∧ (∀ t, n ≤ t → g t = 0) ∧ ∀ t, 0 ≤ t → |g t - γ t| ≤ ε ∧ |deriv g t - γ' t| ≤ ε := by
  obtain ⟨e, e0, rfl⟩ : ∃ e, 0 < e ∧ ε = e * (n + 1) := ⟨ε / (n + 1), by positivity, by field_simp⟩
  --> ⊢ ∃ g, ContDiff ℝ ∞ g ∧ (∀ (t : ℝ), n ≤ t → g t = 0) ∧ ∀ (t : ℝ), 0 ≤ t → |g t - γ t| ≤ e * (n + 1) ∧ |deriv g t - γ' t| ≤ e * (n + 1)
  obtain ⟨g, sg, cl, sp⟩ := c.exists_contDiff_approx ⊤ (continuous_const (y := e)) fun _ => e0
  --> g : ℝ → ℝ;  sg : ContDiff ℝ ∞ g;  cl : ∀ (x : ℝ), dist (g x) (γ' x) < e;  sp : support g ⊆ support γ'
  have dg (t) := (sg.continuous.integral_hasStrictDerivAt n t).hasDerivAt
  --> dg : ∀ (t : ℝ), HasDerivAt (fun u => ∫ (x : ℝ) in n..u, g x) (g t) t
  have zg (t) (h : n ≤ t) : ∫ u in n..t, g u = 0 := intervalIntegral.integral_zero_ae (ae_of_all _ fun u hu => by
    --> t : ℝ;  h : n ≤ t;  u : ℝ;  hu : u ∈ uIoc n t  ⊢ g u = 0
    rw [uIoc_of_le h] at hu; /-> hu : u ∈ Ioc n t -/ exact by_contra fun k => sp k (z u hu.1.le).2)
  refine ⟨_, contDiff_infty_iff_deriv.2 ⟨fun t => (dg t).differentiableAt, by rwa [funext fun t => (dg t).deriv]⟩, zg, fun t t0 => ⟨?_, ?_⟩⟩
  --> t : ℝ;  t0 : 0 ≤ t  ⊢ |(∫ (x : ℝ) in n..t, g x) - γ t| ≤ e * (n + 1)
  · rcases le_total n t with l | l
    --> l : n ≤ t
    · simpa [zg t l, z t l] using hε.le
    --> l : t ≤ n
    have := convex_univ.norm_image_sub_le_of_norm_hasDerivWithin_le (fun t _ => ((dg t).fun_sub (d t)).hasDerivWithinAt) (fun t _ => (cl t).le) (mem_univ n) (mem_univ t)
    --> this : ‖(∫ (x : ℝ) in n..t, g x) - γ t - ((∫ (x : ℝ) in n..n, g x) - γ n)‖ ≤ e * ‖t - n‖
    simp [z n le_rfl, abs_of_nonpos (sub_nonpos.2 l)] at this; /-> this : |(∫ (x : ℝ) in n..t, g x) - γ t| ≤ e * (n - t) -/ nlinarith
  --> t : ℝ;  t0 : 0 ≤ t  ⊢ |deriv (fun u => ∫ (x : ℝ) in n..u, g x) t - γ' t| ≤ e * (n + 1)
  · rw [(dg t).deriv]; /-> ⊢ |g t - γ' t| ≤ e * (n + 1) -/ exact (cl t).le.trans (by nlinarith)

/-- The weighted sum of the two operator inequalities for one electron. -/
theorem operator_ineq (h : ∀ a, Fam (f a)) {γ γ' : ℕ → ℕ → ℝ → ℝ} {σ : Fin N → Prop} {θ : Space → ℝ} {k kp Δ α β l e n h0 E C : ℝ} (hk : 0 < k) (hΔ : 0 ≤ Δ) (hl : 0 ≤ l)
    (α0 : 0 < α) (β0 : 0 < β) (e0 : 0 < e) (e1 : e ≤ 1) (hk' : k * (1 + e) ≤ kp) (hC : C = β * (2 + 12 * Δ + 432 * k) + 3 * α)
    (G : Ground k (Pot L E) σ L) (imp : ∀ f, Imp σ L l i f → k * kin i f ≤ Q k (Pot L E) f f + Δ * nrm f) (cut : Cut e θ) (zθ : ∀ y, θ y ≠ 0 → y ∈ core L (l + 1))
    (n0 : 0 ≤ n) (d : ∀ a b t, HasDerivAt (γ a b) (γ' a b t) t) (c : ∀ a b, Continuous (γ' a b)) (z : ∀ a b t, n ≤ t → γ a b t = 0 ∧ γ' a b t = 0)
    (nn : ∀ x, 0 ≤ nf f L i x) (h00 : 0 < h0) (reg : ∀ x h, ‖h‖ ≤ h0 → θ (x i) ≠ 0 → nf f L i x < n →
      Pot L E (x + mv i h) - Pot L E x = Ft L i 0 (r0 (f 0)) (x + mv i h) - Ft L i 0 (r0 (f 0)) x) (K : ℝ) :
    ∀ᶠ δ in 𝓝 0, ∀ ψ, Adm σ L ψ → nrm ψ = 1 → H1 ψ ≤ K → Q k (Pot L E) ψ ψ ≤ δ → ∃ a, a ≤ (α + β * Δ + C * e) * kin i ψ + (C + β + 1) * e ∧
      HI (fun x => (θ (x i) ^ 2 * (Lc f L i Δ kp α β (γ · · (nf f L i x)) (γ' · · (nf f L i x)) x - 3 / 2 * β)
        - C * e * W2 f L i α β (γ · · (nf f L i x)) x) * (ψ x * ψ x)) a := by
  obtain ⟨F, eF⟩ : ∃ F : (Bool × ℕ × ℕ → ℝ) × Conf N → ℝ, F = fun q => θ (q.2 i) ^ 2 * (Lc f L i Δ kp α β (fun a b => γ a b (nf f L i q.2) + q.1 (true, a, b))
    (fun a b => γ' a b (nf f L i q.2) + q.1 (false, a, b)) q.2 - 3 / 2 * β) - C * e * W2 f L i α β (fun a b => γ a b (nf f L i q.2) + q.1 (true, a, b)) q.2 := ⟨_, rfl⟩
  have cF : Continuous F := by
    have s0 : Continuous (nf f L i) := (sm_Ft L i 1 (h 1).s0).continuous
    have s1 (a c) := (sm_Ft L i a ((h a).sv c)).continuous; have s2 (a c d) := (sm_Ft L i a ((h a).sR c d)).continuous
    --> s1 : ∀ (a : ℕ) (c : Fin 3), Continuous (Ft L i a (rv (f a) c))
    --> s2 : ∀ (a : ℕ) (c d : Fin 3), Continuous (Ft L i a (rR (f a) c d))
    have s3 (a) := (sm_Ft L i a (h a).sl).continuous; have s4 (a c) := (sm_Ft L i a ((h a).sd c)).continuous
    --> s3 : ∀ (a : ℕ), Continuous (Ft L i a (rl (f a)))
    --> s4 : ∀ (a : ℕ) (c : Fin 3), Continuous (Ft L i a (rd (f a) c))
    have t1 (a c) := ((h a).sv c).continuous; have t2 (a c d) := ((h a).sR c d).continuous; have t3 (a) := (h a).sl.continuous
    --> t1 : ∀ (a : ℕ) (c : Fin 3), Continuous (rv (f a) c)
    --> t2 : ∀ (a : ℕ) (c d : Fin 3), Continuous (rR (f a) c d);  t3 : ∀ (a : ℕ), Continuous (rl (f a))
    have t4 (a b) : Continuous (γ a b) := continuous_iff_continuousAt.2 fun t => (d a b t).continuousAt
    have := cut.sm.continuous
    --> this : Continuous θ
    simp only [eF, Lc, W2, Loc, fr, pairM, dA, dB, wA, wB, dotProduct, Matrix.trace, Matrix.diag, Xf, Gf, lf, df]; fun_prop
  have ev := (isCompact_univ_pi fun _ : Fin N => core_compact L 0).eventually_forall_of_forall_eventually (x₀ := (0 : Bool × ℕ × ℕ → ℝ))
    (P := fun p x => F (0, x) < F (p, x) + e) fun x _ => ContinuousAt.eventually_lt (by fun_prop) (by fun_prop) (lt_add_of_pos_right _ e0)
  --> ev : ∀ᶠ (x : Bool × ℕ × ℕ → ℝ) in 𝓝 0, ∀ y ∈ univ.pi fun x => core L 0, F (0, y) < F (x, y) + e
  obtain ⟨m, hm⟩ : ∃ m : ℕ, ∀ p : Bool × ℕ × ℕ → ℝ, (∀ t, |p t| ≤ 1 / (m + 1)) → ∀ x ∈ univ.pi fun _ : Fin N => core L 0, F (0, x) < F (p, x) + e := by
    by_contra n; choose p hp using fun m => not_forall.1 (not_exists.1 n m)
    --> n0 : 0 ≤ n✝;  z : ∀ (a b : ℕ) (t : ℝ), n✝ ≤ t → γ a b t = 0 ∧ γ' a b t = 0
    --> reg : ∀ (x : Conf N) (h : Space), ‖h‖ ≤ h0 → θ (x i) ≠ 0 → nf f L i x < n✝ → …
    --> n : ¬∃ m, ∀ (p : Bool × ℕ × ℕ → ℝ), (∀ (t : Bool × ℕ × ℕ), |p t| ≤ 1 / (↑m + 1)) → ∀ x ∈ univ.pi fun x => core L 0, F (0, x) < F (p, x) + e
    --> p : ℕ → Bool × ℕ × ℕ → ℝ
    --> hp : ∀ (m : ℕ), ¬((∀ (t : Bool × ℕ × ℕ), |p m t| ≤ 1 / (↑m + 1)) → ∀ x ∈ univ.pi fun x => core L 0, F (0, x) < F (p m, x) + e)
    --> ⊢ False
    obtain ⟨m, hm⟩ := ((tendsto_pi_nhds.2 fun t => squeeze_zero_norm (f := fun m => p m t) (fun m => (Classical.not_imp.1 (hp m)).1 t) tendsto_one_div_add_atTop_nhds_zero_nat).eventually ev).exists
    --> m : ℕ;  hm : ∀ y ∈ univ.pi fun x => core L 0, F (0, y) < F (p m, y) + e
    exact hp m fun _ => hm
  --> m : ℕ
  --> hm : ∀ (p : Bool × ℕ × ℕ → ℝ), (∀ (t : Bool × ℕ × ℕ), |p t| ≤ 1 / (↑m + 1)) → ∀ x ∈ univ.pi fun x => core L 0, F (0, x) < F (p, x) + e
  choose g sg zg cl using fun a b => smooth_spline n0 (d a b) (c a b) (z a b) (ε := 1 / (m + 1)) (by positivity)
  --> g : ℕ → ℕ → ℝ → ℝ;  sg : ∀ (a b : ℕ), ContDiff ℝ ∞ (g a b)
  --> zg : ∀ (a b : ℕ) (t : ℝ), n ≤ t → g a b t = 0
  --> cl : ∀ (a b : ℕ) (t : ℝ), 0 ≤ t → |g a b t - γ a b t| ≤ 1 / (↑m + 1) ∧ |deriv (g a b) t - γ' a b t| ≤ 1 / (↑m + 1)
  obtain ⟨B, A, sB, sA, oB, hx⟩ := fields L i h sg Δ kp α0.ne' β0.ne'
  --> B A : Fin 3 → Conf N → ℝ;  sB : ∀ (c : Fin 3), ContDiff ℝ ∞ (B c)
  --> sA : ∀ (c : Fin 3), ContDiff ℝ ∞ (A c);  oB : ∀ (c : Fin 3), Oth i (B c)
  --> hx : ∀ (x : Conf N), ((∀ (a b : ℕ), g a b (nf f L i x) = 0) → ∀ (c : Fin 3), B c x = 0) ∧ W2 f L i α β (fun x1 x2 => g x1 x2 (nf f L i x)) x = ∑ c, B c x ^ 2 + ∑ c, A c x ^ 2 ∧ Lc f L i Δ kp α β (fun x1 x2 => g x1 x2 (nf f L i x)) (fun a b => deriv (g a b) (nf f L i x)) x - 3 / 2 * β = β * Bfun kp Δ i (Ft L i 0 (r0 (f 0))) B x + α * Afun i A x
  filter_upwards [B_ineq hk hΔ hl e0 e1 hk' G imp cut zθ (sm_Ft L i 0 (h 0).s0) sB oB h00
    (fun x h c a b w => reg x h a b (not_le.1 fun l => w ((hx x).1 (fun a b => zg a b _ l) c))) K] with δ hδ ψ ad n1 hK le
  --> δ : ℝ
  --> hδ : ∀ (ψ : Conf N → ℝ), Adm σ L ψ → H1 ψ ≤ K → Q k (Pot L E) ψ ψ ≤ δ → ∃ a ≤ e, HI (fun x => θ (x i) ^ 2 * Bfun kp Δ i (Ft L i 0 (r0 (f 0))) B x * ψ x ^ 2 - Δ * gri i ψ ψ x - e * (2 + 12 * Δ + 432 * k) * (gri i ψ ψ x + (1 + ∑ c, B c x ^ 2) * ψ x ^ 2)) a
  --> ψ : Conf N → ℝ;  ad : Adm σ L ψ;  n1 : nrm ψ = 1;  hK : H1 ψ ≤ K;  le : Q k (Pot L E) ψ ψ ≤ δ
  obtain ⟨b, lb, ib⟩ := hδ ψ ad hK le
  --> b : ℝ;  lb : b ≤ e
  --> ib : HI (fun x => θ (x i) ^ 2 * Bfun kp Δ i (Ft L i 0 (r0 (f 0))) B x * ψ x ^ 2 - Δ * gri i ψ ψ x - e * (2 + 12 * Δ + 432 * k) * (gri i ψ ψ x + (1 + ∑ c, B c x ^ 2) * ψ x ^ 2)) b
  obtain ⟨a, la, ia⟩ := A_ineq e0 cut sA ad.t i
  --> a : ℝ;  la : a ≤ 0
  --> ia : HI (fun x => θ (x i) ^ 2 * Afun i A x * ψ x ^ 2 - gri i ψ ψ x - 3 * e * (1 + ∑ c, A c x ^ 2) * ψ x ^ 2) a
  have I := (ad.t.mulr ad.t.1).hiV (V := fun x => F (0, x)) (Continuous.locallyIntegrable (by fun_prop))
  --> I : HI (fun x => F (0, x) * (ψ x * ψ x)) (∫ (x : Conf N), F (0, x) * (ψ x * ψ x))
  refine ⟨_, (I.le (((ib.mul β).add (ia.mul α)).add (((ad.t.hikin i).mul (α + β * Δ + C * e)).add (ad.t.hin.mul ((C + 1) * e)))) fun x => ?_).trans
    (by rw [n1]; linear_combination β * lb + α * la), I.congr (fun x => by simp only [eF, Pi.zero_apply, add_zero]) rfl⟩
  --> x : Conf N
  --> ⊢ F (0, x) * (ψ x * ψ x) ≤ β * (θ (x i) ^ 2 * Bfun kp Δ i (Ft L i 0 (r0 (f 0))) B x * ψ x ^ 2 - Δ * gri i ψ ψ x - e * (2 + 12 * Δ + 432 * k) * (gri i ψ ψ x + (1 + ∑ c, B c x ^ 2) * ψ x ^ 2)) + α * (θ (x i) ^ 2 * Afun i A x * ψ x ^ 2 - gri i ψ ψ x - 3 * e * (1 + ∑ c, A c x ^ 2) * ψ x ^ 2) + ((α + β * Δ + C * e) * gri i ψ ψ x + (C + 1) * e * (ψ x * ψ x))
  have t : F (0, x) * (ψ x * ψ x) ≤ (θ (x i) ^ 2 * (β * Bfun kp Δ i (Ft L i 0 (r0 (f 0))) B x + α * Afun i A x) - C * e * ((∑ c, B c x ^ 2) + ∑ c, A c x ^ 2) + e) * (ψ x * ψ x) := by
    by_cases o : ψ x = 0
    --> o : ψ x = 0
    · simp [o]
    --> o : ¬ψ x = 0
    refine mul_le_mul_of_nonneg_right ((hm (fun t => bif t.1 then g t.2.1 t.2.2 (nf f L i x) - γ t.2.1 t.2.2 (nf f L i x)
      else deriv (g t.2.1 t.2.2) (nf f L i x) - γ' t.2.1 t.2.2 (nf f L i x)) ?_ x fun j _ => ad.box x o j).le.trans (le_of_eq ?_)) (mul_self_nonneg _)
    --> ⊢ ∀ (t : Bool × ℕ × ℕ), |bif t.1 then g t.2.1 t.2.2 (nf f L i x) - γ t.2.1 t.2.2 (nf f L i x) else deriv (g t.2.1 t.2.2) (nf f L i x) - γ' t.2.1 t.2.2 (nf f L i x)| ≤ 1 / (↑m + 1)
    · rintro ⟨_ | _, a, b⟩; exacts [(cl a b _ (nn x)).2, (cl a b _ (nn x)).1]
    --> ⊢ F (fun t => bif t.1 then g t.2.1 t.2.2 (nf f L i x) - γ t.2.1 t.2.2 (nf f L i x) else deriv (g t.2.1 t.2.2) (nf f L i x) - γ' t.2.1 t.2.2 (nf f L i x), x) + e = … + e
    · simp only [eF, cond_true, cond_false, add_sub_cancel, (hx x).2]
  have g0 := gri_nn i ψ x
  --> g0 : 0 ≤ gri i ψ ψ x
  subst hC
  --> eF : F = fun q => … - (β * (2 + 12 * Δ + 432 * k) + 3 * α) * e * …
  --> t : F (0, x) * (ψ x * ψ x) ≤ (… - (β * (2 + 12 * Δ + 432 * k) + 3 * α) * e * (∑ c, B c x ^ 2 + ∑ c, A c x ^ 2) + e) * (ψ x * ψ x)
  --> ⊢ F (0, x) * (ψ x * ψ x) ≤ … + ((α + β * Δ + (β * (2 + 12 * Δ + 432 * k) + 3 * α) * e) * gri i ψ ψ x + (β * (2 + 12 * Δ + 432 * k) + 3 * α + 1) * e * (ψ x * ψ x))
  linear_combination t + (by positivity : 0 ≤ e * (3 * α * (gri i ψ ψ x + (∑ c, B c x ^ 2) * ψ x ^ 2) + β * (2 + 12 * Δ + 432 * k) * (∑ c, A c x ^ 2) * ψ x ^ 2))

/-! ### Decay, and the background -/

def Dk (g : ℝ → ℝ) : Prop := ∃ C, ∀ u, 0 ≤ u → |g u| * (1 + u) ^ 6 ≤ C
lemma Dk.of {g : ℝ → ℝ} (c : Continuous g) (C) (h : ∀ᶠ u in atTop, |g u| * (1 + u) ^ 6 ≤ C) : Dk g := by
  obtain ⟨a, ha⟩ := eventually_atTop.1 h
  --> a : ℝ;  ha : ∀ (b : ℝ), a ≤ b → |g b| * (1 + b) ^ 6 ≤ C
  obtain ⟨B, hB⟩ := (isCompact_Icc (a := 0) (b := a)).exists_bound_of_continuousOn (f := fun u => |g u| * (1 + u) ^ 6) (by fun_prop)
  --> B : ℝ;  hB : ∀ x ∈ Icc 0 a, ‖|g x| * (1 + x) ^ 6‖ ≤ B
  exact ⟨max C B, fun u u0 => (le_total a u).elim (fun l => le_max_of_le_left (ha u l)) fun l => le_max_of_le_right ((le_abs_self _).trans (hB u ⟨u0, l⟩))⟩
def Short (φ : Space → ℝ) : Prop := ∃ C, ∀ z, |φ z| ≤ C * (1 / (1 + sq2 z) ^ 5)
lemma Dk.short {g} (h : Dk g) {p : Space → ℝ} (hp : ∀ z, |p z| ≤ 8 * (1 + sq2 z)) : Short fun z => g (sq2 z) * p z := by
  obtain ⟨C, h⟩ := h
  --> C : ℝ;  h : ∀ (u : ℝ), 0 ≤ u → |g u| * (1 + u) ^ 6 ≤ C
  refine ⟨8 * C, fun z => ?_⟩; have := sq2_nonneg z
  --> z : Space;  this : 0 ≤ sq2 z  ⊢ |(fun z => g (sq2 z) * p z) z| ≤ 8 * C * (1 / (1 + sq2 z) ^ 5)
  rw [abs_mul, mul_one_div, le_div_iff₀ (by positivity)]; grw [hp z, ← h _ this]; /-> ⊢ |g (sq2 z)| * (8 * (1 + sq2 z)) * (1 + sq2 z) ^ 5 ≤ 8 * (|g (sq2 z)| * (1 + sq2 z) ^ 6) -/ linarith
lemma Dk.sv {F : ℕ → ℝ → ℝ} (h : Dk (F 1)) (c) : Short (rv F c) := h.short fun z => by
  --> ⊢ |2 * z.ofLp c| ≤ 8 * (1 + sq2 z)
  rw [abs_mul, abs_two, sq2]; /-> ⊢ 2 * |z.ofLp c| ≤ 8 * (1 + ‖z‖ ^ 2) -/ nlinarith [coord_le z c, sq_nonneg (‖z‖ - 1), norm_nonneg z]
lemma Dk.sR {F : ℕ → ℝ → ℝ} (h : Dk (F 2)) (c d) : Short (rR F c d) := h.short fun z => by
  --> ⊢ |4 * (z.ofLp c * z.ofLp d - third c d * sq2 z)| ≤ 8 * (1 + sq2 z)
  have : |z c * z d| ≤ sq2 z := by rw [abs_mul, sq2, sq]; /-> ⊢ |z.ofLp c| * |z.ofLp d| ≤ ‖z‖ * ‖z‖ -/ grw [coord_le, coord_le]
  rw [abs_le] at *; unfold third; /-> this : -sq2 z ≤ z.ofLp c * z.ofLp d ∧ z.ofLp c * z.ofLp d ≤ sq2 z  ⊢ -(8 * (1 + sq2 z)) ≤ 4 * (z.ofLp c * z.ofLp d - (if c = d then 1 / 3 else 0) * sq2 z) ∧ 4 * (z.ofLp c * z.ofLp d - (if c = d then 1 / 3 else 0) * sq2 z) ≤ 8 * (1 + sq2 z) -/ split_ifs <;> constructor <;> linarith
lemma Short.int (h : Short φ) (s : Sm φ) : Integrable φ := by
  obtain ⟨C, h⟩ := h
  --> C : ℝ;  h : ∀ (z : Space), |φ z| ≤ C * (1 / (1 + sq2 z) ^ 5)
  refine ((integrable_rpow_neg_one_add_norm_sq (E := Space) (r := 10) (by norm_num)).const_mul C).mono' s.continuous.aestronglyMeasurable (ae_of_all _ fun z => (h z).trans ?_)
  --> z : Space  ⊢ C * (1 / (1 + sq2 z) ^ 5) ≤ C * (1 + ‖z‖ ^ 2) ^ (-10 / 2)
  rw [show (-10 / 2 : ℝ) = -5 by norm_num, rpow_neg (by positivity), rpow_ofNat, sq2, one_div]
lemma int_D (s : Sm φ) (h : Integrable φ) {v} (h' : Integrable (D v φ)) : HI (D v φ) 0 := ⟨h', by
  --> ⊢ ∫ (x : Space), D v φ x = 0
  simpa [D] using integral_mul_fderiv_eq_neg_fderiv_mul_of_integrable (μ := volume) (f := fun _ => (1 : ℝ)) (g := φ) (v := v)
    (by simp) (h'.const_mul 1) (h.const_mul 1) (by simp) (fun x _ => dif s x)⟩
lemma Fam.mean {F} (h : Fam F) (k : ∀ o, Dk (F o)) : (∀ c, HI (rv F c) 0) ∧ HI (rl F) 0 ∧ ∀ c d, HI (rR F c d) 0 := by
  have p (a b : ℝ) (z : Space) (ha : 0 ≤ a ∧ a ≤ 8 ∧ 0 ≤ b ∧ b ≤ 8) : |a + b * sq2 z| ≤ 8 * (1 + sq2 z) := by
    have := sq2_nonneg z; rw [abs_le]; /-> this : 0 ≤ sq2 z  ⊢ -(8 * (1 + sq2 z)) ≤ a + b * sq2 z ∧ a + b * sq2 z ≤ 8 * (1 + sq2 z) -/ constructor <;> nlinarith
  have c := h.sm
  --> c : ∀ (o : ℕ), ContDiff ℝ ∞ (F o)
  have i0 : Integrable (r0 F) := Short.int (by unfold r0; simpa using (k 0).short fun z => p 1 0 z (by norm_num)) h.s0
  have i1 (c) := ((k 1).sv c).int (h.sv c)
  --> i1 : ∀ (c : Fin 3), Integrable (rv F c) volume
  have i2 : Integrable (rl F) := (((k 1).short fun z => by simpa using p 6 0 z (by norm_num)).int (by fun_prop)).add
    (((k 2).short fun z => by simpa using p 0 4 z (by norm_num)).int (by fun_prop))
  have z (c d) := int_D (h.sv c) (i1 c) (v := ev d) (by rw [h.dv]; /-> c d : Fin 3  ⊢ Integrable (fun z => rR F c d z + third c d * rl F z) volume -/ exact (((k 2).sR c d).int (h.sR c d)).add (i2.const_mul _))
  --> z : ∀ (c d : Fin 3), HI (D (ev d) (rv F c)) 0
  have l : HI (rl F) 0 := (HI.sum fun c => z c c).congr (fun z => by simp only [← h.lap, h.d0]) (by simp)
  exact ⟨fun c => h.d0 c ▸ int_D h.s0 i0 (h.d0 c ▸ i1 c), l, fun c d => ((z c d).sub (l.mul (third c d))).congr (by simp [h.dv]) (by simp)⟩

lemma Tb_inside {L} (z : ∀ y, 1 < ‖y‖ → φ y = 0) {x} (hx : x ∈ core L 1) : Tb L φ x = ∫ y, φ y := by
  rw [Tb, setIntegral_eq_integral_of_forall_compl_eq_zero fun y hy => z _ (not_le.1 fun n => hy (core_near hx (by rwa [norm_sub_rev, sub_zero]))), integral_sub_left_eq_self]
lemma lap_vf (z) : rl (vf 1) z = -(4 * π) * KR 1 z := by
  have c (o u) : Continuous (gt o u) := by unfold gt; /-> ⊢ Continuous fun t => 2 / √π * ((-t ^ 2) ^ o * rexp (-u * t ^ 2)) -/ fun_prop
  simp only [rl, vf, ← intervalIntegral.integral_mul_const, KR]; generalize sq2 z = u
  --> u : ℝ
  --> ⊢ (∫ (x : ℝ) in 0..(2 * √1)⁻¹, gt 1 u x * 6) + ∫ (x : ℝ) in 0..(2 * √1)⁻¹, gt 2 u x * (4 * u) = -(4 * π) * Kf 1 0 u
  rw [← intervalIntegral.integral_add (((c _ _).intervalIntegrable _ _).mul_const _) (((c _ _).intervalIntegrable _ _).mul_const _),
    intervalIntegral.integral_eq_sub_of_hasDerivAt (fun t _ => (((hasDerivAt_pow 3 t).fun_mul ((hasDerivAt_pow 2 t).const_mul (-u)).exp).const_mul (-4 / √π)).congr_deriv
      (by simp [gt]; ring)) (Continuous.intervalIntegrable (by fun_prop) _ _)]
  --> ⊢ -4 / √π * ((2 * √1)⁻¹ ^ 3 * rexp (-u * (2 * √1)⁻¹ ^ 2)) - -4 / √π * (0 ^ 3 * rexp (-u * 0 ^ 2)) = -(4 * π) * Kf 1 0 u
  simp only [Kf, sqrt_one]; rw [show -u * (2 * 1)⁻¹ ^ 2 = -(4 * 1)⁻¹ * u by ring]; field_simp; rw [sq_sqrt pi_pos.le]; /-> ⊢ π * (-rexp (-(u / 4)) - -(2 ^ 3 * 0 ^ 3 * rexp (-(u * 0 ^ 2)))) = -(rexp (-(u / 4)) * π) -/ ring

/-- A smooth function of `r²` that is `1 / r` beyond `r`. -/
structure Reg (F : ℕ → ℝ → ℝ) (r : ℝ) : Prop where
  fam : Fam F
  pos : 0 < r
  le : r ≤ 1
  eq : ∀ o u, r ^ 2 < u → F o u = cf o u
lemma Reg.at {F r} (h : Reg F r) {z : Space} (l : r < ‖z‖) (o) : F o (sq2 z) = cf o (sq2 z) := h.eq _ _ (pow_lt_pow_left₀ l h.pos.le two_ne_zero)
lemma exp_tail {s u v : ℝ} (hs : 0 < s) (hu : 24 * s ≤ u) (l : u ≤ v) : v ^ 6 * exp (-(4 * s)⁻¹ * (v - u)) ≤ u ^ 6 := by
  have u0 : 0 < u := by linarith
  have : v ≤ u * exp ((v - u) / (24 * s)) := by grw [← add_one_le_exp]; field_simp; /-> ⊢ v * 24 * s ≤ u * (v - u + 24 * s) -/ nlinarith
  calc _ ≤ (u * exp ((v - u) / (24 * s))) ^ 6 * exp (-(4 * s)⁻¹ * (v - u)) := by gcongr; /-> ⊢ 0 ≤ v -/ linarith
    _ = _ := by rw [mul_pow, mul_assoc, ← exp_nat_mul, ← exp_add, show _ + _ = (0 : ℝ) by ring, exp_zero, mul_one]
lemma Sf_tail {s : ℝ} (hs : 0 < s) (o) : ∃ C, ∀ᶠ u in atTop, |Sf s o u| * (1 + u) ^ 6 ≤ C :=
  ⟨(1 + 24 * s) ^ 6 * |Sf s o (24 * s)|, (eventually_ge_atTop (24 * s)).mono fun u l => by
    --> ⊢ |Sf s o u| * (1 + u) ^ 6 ≤ (1 + 24 * s) ^ 6 * |Sf s o (24 * s)|
    grw [Sf_decay hs o (by positivity) l, ← exp_tail (u := 1 + 24 * s) (v := 1 + u) hs (by linarith) (by linarith)]; rw [add_sub_add_left_eq_sub]; /-> ⊢ rexp (-(4 * s)⁻¹ * (u - 24 * s)) * |Sf s o (24 * s)| * (1 + u) ^ 6 ≤ (1 + u) ^ 6 * rexp (-(4 * s)⁻¹ * (u - 24 * s)) * |Sf s o (24 * s)| -/ linarith⟩
lemma Reg.mean {F r} (h : Reg F r) {s : ℝ} (hs : 0 < s) : (∀ c, HI (fun z => rv F c z - rv (vf s) c z) 0) ∧ HI (fun z => rl F z - rl (vf s) z) 0 ∧
    ∀ c d, HI (fun z => rR F c d z - rR (vf s) c d z) 0 := by
  have g : Fam fun o u => F o u - vf s o u := fun o u => (h.fam o u).sub (fam_vf s o u)
  obtain ⟨a, b, c⟩ := g.mean fun o => (Sf_tail hs o).elim fun C k => Dk.of (g.sm o).continuous C (by
    --> o : ℕ;  C : ℝ;  k : ∀ᶠ (u : ℝ) in atTop, |Sf s o u| * (1 + u) ^ 6 ≤ C
    --> ⊢ ∀ᶠ (u : ℝ) in atTop, |F o u - vf s o u| * (1 + u) ^ 6 ≤ C
    filter_upwards [k, eventually_gt_atTop (r ^ 2)] with u k l; /-> u : ℝ;  k : |Sf s o u| * (1 + u) ^ 6 ≤ C;  l : r ^ 2 < u -/ rwa [h.eq o u l])
  --> a : ∀ (c : Fin 3), HI (rv (fun o u => F o u - vf s o u) c) 0
  --> b : HI (rl fun o u => F o u - vf s o u) 0
  --> c : ∀ (c d : Fin 3), HI (rR (fun o u => F o u - vf s o u) c d) 0
  exact ⟨fun i => (a i).congr (fun z => sub_mul ..) rfl, b.congr (fun z => by unfold rl; ring) rfl, fun i j => (c i j).congr (fun z => sub_mul ..) rfl⟩
lemma Reg.lap {r} (h : Reg (f 0) r) {x : Conf N} (hx : x i ∈ core L 1) (far : ∀ j : Ot i, r < ‖x i - x j‖) : lf f L i x 0 = 3 := by
  have z (y : Space) (l : r < ‖y‖) : rl (f 0) y = 0 := by
    have : 0 < sq2 y := pow_pos (h.pos.trans l) 2
    simp [rl, h.at l, cf, Finset.prod_range_succ]; field_simp; /-> ⊢ -(2 * 6) + -((-1 + -2) * 4) = 2 ^ 2 * sq2 y * √(sq2 y) * 0 -/ ring
  rw [lf, Ft, Tb_inside (fun y l => z y (h.le.trans_lt l)) hx, (((h.mean one_pos).2.1.add ((KR_int one_pos).mul (-(4 * π)))).congr (fun z => by simp [lap_vf]) rfl).2]
  --> ⊢ ∑ j, rl (f 0) (x i - x ↑j) - bgc 0 * (0 + -(4 * π) * 1) = 3
  simp [fun j => z _ (far j), bgc, ρ]
lemma Reg.pot {F r} (h : Reg F r) (E) {x : Conf N} (hx : x i ∈ core L 2) (far : ∀ j : Ot i, 2 * r < ‖x i - x j‖) {v : Space} (hv : ‖v‖ ≤ r) :
    Pot L E (x + mv i v) - Pot L E x = Ft L i 0 (r0 F) (x + mv i v) - Ft L i 0 (r0 F) x := by
  have z (y : Space) (l : r < ‖y‖) : r0 F y = 1 / ‖y‖ := by rw [r0, h.at l, cf_zero]
  have u (y) (hy : y ∈ core L 1) : U0 L y = ρ * (Tb L (r0 F) y + ∫ z, 1 / ‖z‖ - r0 F z) := by
    have := h.fam.s0.continuous
    --> this : Continuous (r0 F)
    rw [← Tb_inside (fun y l => by simp [z y (h.le.trans_lt l)]) hy, Tb, Tb, integral_sub (coul_on y (core_compact _ _)) (on_cube L (by fun_prop)), U0]; /-> ⊢ ρ * ∫ (y_1 : Space) in cube L, 1 / ‖y - y_1‖ = ρ * ((∫ (y_1 : Space) in cube L, r0 F (y - y_1)) + ((∫ (a : Space) in core L 0, 1 / ‖y - a‖) - ∫ (a : Space) in core L 0, r0 F (y - a))) -/ ring
  have a (j : Ot i) := z (x i + v - x j) (by rw [add_sub_right_comm]; /-> j : Ot i  ⊢ r < ‖x i - x ↑j + v‖ -/ linarith [far j, norm_le_add_norm_add (x i - x j) v])
  --> a : ∀ (j : Ot i), r0 F (x i + v - x ↑j) = 1 / ‖x i + v - x ↑j‖
  have b (j : Ot i) := z (x i - x j) (by linarith [far j, h.pos])
  --> b : ∀ (j : Ot i), r0 F (x i - x ↑j) = 1 / ‖x i - x ↑j‖
  rw [Pot_mv, u _ (core_add hx (by linarith [h.le])), u _ (core_mono hx one_le_two)]
  --> ⊢ ∑ j, (1 / ‖v + (x i - x ↑j)‖ - 1 / ‖x i - x ↑j‖) - (ρ * (Tb L (r0 F) (x i + v) + ∫ (z : Space), 1 / ‖z‖ - r0 F z) - ρ * (Tb L (r0 F) (x i) + ∫ (z : Space), 1 / ‖z‖ - r0 F z)) = …
  simp only [add_sub]; simp [Ft, mv, fun j : Ot i => j.2, a, b, bgc, add_comm v]; /-> ⊢ ∑ x_1, ‖x i + v - x ↑x_1‖⁻¹ - ∑ x_1, ‖x i - x ↑x_1‖⁻¹ - (ρ * (Tb L (r0 F) (x i + v) + ∫ (z : Space), ‖z‖⁻¹ - r0 F z) - ρ * (Tb L (r0 F) (x i) + ∫ (z : Space), ‖z‖⁻¹ - r0 F z)) = ∑ x_1, ‖x i + v - x ↑x_1‖⁻¹ - ρ * Tb L (r0 F) (x i + v) - (∑ x_1, ‖x i - x ↑x_1‖⁻¹ - ρ * Tb L (r0 F) (x i)) -/ ring

lemma regularise {F : ℕ → ℝ → ℝ} (h : ∀ o u, 0 < u → HasDerivAt (F o) (F (o + 1) u) u) {a : ℝ} (a0 : 0 < a) :
    ∃ G, Fam G ∧ (∀ o u, a < u → G o u = F o u) ∧ ∀ u, ∃ v, 0 < v ∧ u ≤ v ∧ v ≤ max u a ∧ G 0 u = F 0 v := by
  have s (n : ℕ) : ∀ o, ContDiffOn ℝ n (F o) (Ioi 0) := by
    induction n with
    --> ⊢ ∀ (o : ℕ), ContDiffOn ℝ (↑0) (F o) (Ioi 0)
    | zero => exact fun o => contDiffOn_zero.2 fun u hu => (h o u hu).continuousAt.continuousWithinAt
    --> ih : ∀ (o : ℕ), ContDiffOn ℝ (↑n) (F o) (Ioi 0)  ⊢ ∀ (o : ℕ), ContDiffOn ℝ (↑(n + 1)) (F o) (Ioi 0)
    | succ n ih => exact fun o => (contDiffOn_succ_iff_deriv_of_isOpen (n := n) isOpen_Ioi).2 ⟨fun u hu => (h o u hu).differentiableAt.differentiableWithinAt,
        by simp, (ih (o + 1)).congr fun u hu => (h o u hu).deriv⟩
  let m := fun u => u + (a - u) * smoothTransition ((a - u) / a)
  have m1 (u) (l : a ≤ u) : m u = u := by simp [m, smoothTransition.zero_of_nonpos (div_nonpos_of_nonpos_of_nonneg (sub_nonpos.2 l) a0.le)]
  have m2 (u) : u ≤ m u ∧ m u ≤ max u a := by
    rcases le_total a u with l | l
    --> l : a ≤ u
    · simp [m1 u l]
    --> l : u ≤ a
    rw [max_eq_right l]; simp only [m]; /-> ⊢ u ≤ u + (a - u) * ((a - u) / a).smoothTransition ∧ u + (a - u) * ((a - u) / a).smoothTransition ≤ a -/ constructor <;> nlinarith [smoothTransition.nonneg ((a - u) / a), smoothTransition.le_one ((a - u) / a)]
  have m3 (u) : 0 < m u := (lt_or_ge 0 u).elim (·.trans_le (m2 u).1) fun l => by simpa [m, smoothTransition.one_of_one_le ((one_le_div a0).2 (by linarith : a ≤ a - u))]
  have sG : Sm (F 0 ∘ m) := (contDiffOn_infty.2 fun n => s n 0).comp_contDiff (by fun_prop) m3
  refine ⟨fun o => deriv^[o] (F 0 ∘ m), fun o u => by simpa only [iterate_succ_apply'] using (dif (sG.iterate_deriv o) u).hasDerivAt, fun o => ?_,
    fun u => ⟨m u, m3 u, (m2 u).1, (m2 u).2, rfl⟩⟩
  --> o : ℕ  ⊢ ∀ (u : ℝ), a < u → (fun o => deriv^[o] (F 0 ∘ m)) o u = F o u
  induction o with
  --> ⊢ ∀ (u : ℝ), a < u → (fun o => deriv^[o] (F 0 ∘ m)) 0 u = F 0 u
  | zero => intro u l; /-> u : ℝ;  l : a < u -/ simp [m1 u l.le]
  --> ih : ∀ (u : ℝ), a < u → (fun o => deriv^[o] (F 0 ∘ m)) o u = F o u
  --> ⊢ ∀ (u : ℝ), a < u → (fun o => deriv^[o] (F 0 ∘ m)) (o + 1) u = F (o + 1) u
  | succ o ih => intro u l; simp only [iterate_succ_apply']; /-> u : ℝ;  l : a < u  ⊢ deriv (deriv^[o] (F 0 ∘ m)) u = F (o + 1) u -/ exact ((h o u (a0.trans l)).congr_of_eventuallyEq ((lt_mem_nhds l).mono ih)).deriv
end

end Gas
end

noncomputable section
namespace Gas
open MeasureTheory Set Filter Topology Real Function
open scoped ContDiff RealInnerProductSpace

/-! ## What the numerical facts say -/

section
open Numerics (kk kp wt sg sm TT om hs hw tau Rt rc NC kn gam zeta NR rr sc ds Del sb ww Wc Hc tk uf ub mu uint uzero Rm Fm Fb Fv Bd Vend Verr Vd oA oB vv spl co bern lo VV bw entry slack)

lemma nvf {s : ℝ} (h : 0 < s) : Numerics.vf s = vf s := by ext o u; /-> o : ℕ;  u : ℝ  ⊢ Numerics.vf s o u = vf s o u -/ exact (vf_eq h o u).symm
lemma nKf : Numerics.Kf = Kf := by ext s o u; /-> s : ℝ;  o : ℕ;  u : ℝ  ⊢ Numerics.Kf s o u = Kf s o u -/ simp only [Numerics.Kf, Kf, one_div]
lemma ncf : Numerics.cf = cf := rfl
lemma nSf {s : ℝ} (h : 0 < s) : Numerics.Sf s = Sf s := by ext o u; rw [Numerics.Sf, nvf h]; /-> o : ℕ;  u : ℝ  ⊢ Numerics.cf o u - vf s o u = Sf s o u -/ rfl

structure FamB (F B : ℕ → ℝ → ℝ) : Prop where
  der : ∀ o u, 0 < u → HasDerivAt (F o) (F (o + 1) u) u
  bd : ∀ o u v, 0 < u → u ≤ v → |F o v| ≤ B o u
structure Dec (U : ℝ) (F B : ℕ → ℝ → ℝ) : Prop where
  fam : FamB F B
  tail : ∀ o v, U ≤ v → v ^ 6 * |F o v| ≤ U ^ 6 * B o U
namespace Dec
variable {U : ℝ} {F B F' B' : ℕ → ℝ → ℝ}
lemma add (h : Dec U F B) (k : Dec U F' B') : Dec U (fun o u => F o u + F' o u) fun o u => B o u + B' o u :=
  ⟨⟨fun o u p => (h.1.1 o u p).add (k.1.1 o u p), fun o u v p l => (abs_add_le _ _).trans (add_le_add (h.1.2 o u v p l) (k.1.2 o u v p l))⟩,
    fun o v l => by grw [abs_add_le]; /-> ⊢ v ^ 6 * (|F o v| + |F' o v|) ≤ U ^ 6 * (B o U + B' o U) -/ linarith [h.2 o v l, k.2 o v l]⟩
lemma mul (h : Dec U F B) (c : ℝ) : Dec U (fun o u => c * F o u) fun o u => |c| * B o u :=
  ⟨⟨fun o u p => (h.1.1 o u p).const_mul c, fun o u v p l => by grw [abs_mul, h.1.2 o u v p l]⟩, fun o v l => by rw [abs_mul]; /-> ⊢ v ^ 6 * (|c| * |F o v|) ≤ U ^ 6 * (|c| * B o U) -/ linear_combination |c| * h.2 o v l⟩
lemma sub (h : Dec U F B) (k : Dec U F' B') : Dec U (fun o u => F o u - F' o u) fun o u => B o u + B' o u := by simpa [sub_eq_add_neg] using h.add (k.mul (-1))
lemma sum {n : ℕ} {F B : ℕ → ℕ → ℝ → ℝ} (h : ∀ a, a < n → Dec U (F a) (B a)) :
    Dec U (fun o u => ∑ a ∈ Finset.range n, F a o u) fun o u => ∑ a ∈ Finset.range n, B a o u := by
  induction n with
  --> h : ∀ a < 0, Dec U (F a) (B a)
  --> ⊢ Dec U (fun o u => ∑ a ∈ Finset.range 0, F a o u) fun o u => ∑ a ∈ Finset.range 0, B a o u
  | zero => exact ⟨⟨fun _ u _ => hasDerivAt_const u 0, by simp⟩, by simp⟩
  --> ih : (∀ a < n, Dec U (F a) (B a)) → Dec U (fun o u => ∑ a ∈ Finset.range n, F a o u) fun o u => ∑ a ∈ Finset.range n, B a o u
  --> h : ∀ a < n + 1, Dec U (F a) (B a)
  --> ⊢ Dec U (fun o u => ∑ a ∈ Finset.range (n + 1), F a o u) fun o u => ∑ a ∈ Finset.range (n + 1), B a o u
  | succ n ih => simpa only [Finset.sum_range_succ] using (ih fun a l => h a (by omega)).add (h n (by omega))
lemma of {s : ℝ} (s0 : 0 < s) (l : 24 * s ≤ U) (d : ∀ o u, 0 < u → HasDerivAt (F o) (F (o + 1) u) u)
    (e : ∀ o u v, 0 < u → u ≤ v → |F o v| ≤ exp (-(4 * s)⁻¹ * (v - u)) * |F o u|) : Dec U F fun o u => |F o u| :=
  ⟨⟨d, fun o u v p l => (e o u v p l).trans (mul_le_of_le_one_left (abs_nonneg _) (exp_le_one_iff.2 (mul_nonpos_of_nonpos_of_nonneg (neg_nonpos.2 (by positivity)) (sub_nonneg.2 l))))⟩,
    fun o v k => by grw [e o U v (by linarith) k, ← exp_tail s0 l k, mul_assoc]⟩
lemma S {s : ℝ} (h : 0 < s ∧ 24 * s ≤ U) : Dec U (Numerics.Sf s) fun o u => |Numerics.Sf s o u| := by
  rw [nSf h.1]; /-> ⊢ Dec U (Sf s) fun o u => |Sf s o u| -/ exact of h.1 h.2 (fun o u p => (cf_deriv o p).sub (fam_vf s o u)) fun o _ _ => Sf_decay h.1 o
lemma K {s : ℝ} (h : 0 < s ∧ 24 * s ≤ U) : Dec U (Numerics.Kf s) fun o u => |Numerics.Kf s o u| := by
  rw [nKf]; /-> ⊢ Dec U (Kf s) fun o u => |Kf s o u| -/ exact of h.1 h.2 (fun o u _ => fam_Kf s o u) fun o u v _ _ => by rw [Kf_decay s o u v, abs_mul, abs_exp]
end Dec
lemma famB_cf : FamB cf fun o u => |cf o u| := ⟨fun o _ => cf_deriv o, fun o u v p l => by
  --> ⊢ |cf o v| ≤ |cf o u|
  have := p.trans_le l
  --> this : 0 < v
  simp only [cf, abs_div]; rw [abs_of_pos (a := _ * √v) (by positivity), abs_of_pos (a := _ * √u) (by positivity)]; /-> ⊢ |∏ j ∈ Finset.range o, -(↑j + 1 / 2)| / (v ^ o * √v) ≤ |∏ j ∈ Finset.range o, -(↑j + 1 / 2)| / (u ^ o * √u) -/ gcongr⟩
lemma abs_bf (o) {u : ℝ} (p : 0 ≤ u) : |Numerics.bf o u| = |Numerics.bf o 0| / (1 + u) ^ (o + 5) := by
  simp only [Numerics.bf, abs_div, add_zero, one_pow, div_one]; /-> ⊢ |∏ j ∈ Finset.range o, -(↑j + 5)| / |(1 + u) ^ (o + 5)| = |∏ j ∈ Finset.range o, -(↑j + 5)| / (1 + u) ^ (o + 5) -/ rw [abs_of_pos (a := _ ^ _) (by positivity)]
lemma bf0 (u) : Numerics.bf 0 u = 1 / (1 + u) ^ 5 := by simp [Numerics.bf]
lemma famB_bf : FamB Numerics.bf fun o u => |Numerics.bf o u| := ⟨fun o u p =>
  ((hasDerivAt_const u _).fun_div (((hasDerivAt_id' u).const_add 1).fun_pow (o + 5)) (by positivity)).congr_deriv (by
    --> ⊢ (0 * (1 + u) ^ (o + 5) - (∏ j ∈ Finset.range o, -(↑j + 5)) * (↑(o + 5) * (1 + u) ^ (o + 5 - 1) * 1)) / ((1 + u) ^ (o + 5)) ^ 2 = Numerics.bf (o + 1) u
    rw [Numerics.bf, Finset.prod_range_succ, show o + 5 - 1 = o + 4 from rfl]; have : 0 < 1 + u := by positivity
    --> ⊢ (0 * (1 + u) ^ (o + 5) - (∏ j ∈ Finset.range o, -(↑j + 5)) * (↑(o + 5) * (1 + u) ^ (o + 4) * 1)) / ((1 + u) ^ (o + 5)) ^ 2 = (∏ x ∈ Finset.range o, -(↑x + 5)) * -(↑o + 5) / (1 + u) ^ (o + 1 + 5)
    generalize 1 + u = v at *; push_cast; field_simp; ring), fun o u v p l => by rw [abs_bf o p.le, abs_bf o (p.le.trans l)]; /-> ⊢ |Numerics.bf o 0| / (1 + v) ^ (o + 5) ≤ |Numerics.bf o 0| / (1 + u) ^ (o + 5) -/ gcongr⟩
lemma bf_anti {u v : ℝ} (p : 0 ≤ u) (l : u ≤ v) : Numerics.bf 0 v ≤ Numerics.bf 0 u := by rw [bf0, bf0]; /-> ⊢ 1 / (1 + v) ^ 5 ≤ 1 / (1 + u) ^ 5 -/ gcongr
lemma bf_pos {u : ℝ} (p : 0 ≤ u) : 0 < Numerics.bf 0 u := by rw [bf0]; /-> ⊢ 0 < 1 / (1 + u) ^ 5 -/ positivity

lemma taylor {a b M : ℝ} (n : ℕ) : ∀ G : ℕ → ℝ → ℝ, (∀ j, ∀ x ∈ Icc a b, HasDerivAt (G j) (G (j + 1) x) x) → (∀ x ∈ Icc a b, |G n x| ≤ M) →
    ∀ x ∈ Icc a b, |G 0 x - ∑ j ∈ Finset.range n, G j a * ((x - a) ^ j / j.factorial)| ≤ M * ((x - a) ^ n / n.factorial) := by
  have p (j : ℕ) (x : ℝ) : HasDerivAt (fun x => (x - a) ^ (j + 1) / (j + 1).factorial) ((x - a) ^ j / j.factorial) x :=
    ((((hasDerivAt_id' x).sub_const a).fun_pow _).div_const _).congr_deriv (by simp [Nat.factorial_succ]; /-> j : ℕ;  x : ℝ  ⊢ (↑j + 1) * (x - a) ^ j / ((↑j + 1) * ↑j.factorial) = (x - a) ^ j / ↑j.factorial -/ field_simp)
  induction n with
  --> ⊢ ∀ (G : ℕ → ℝ → ℝ), … → (∀ x ∈ Icc a b, |G 0 x| ≤ M) → ∀ x ∈ Icc a b, |G 0 x - ∑ j ∈ Finset.range 0, …| ≤ M * ((x - a) ^ 0 / ↑(Nat.factorial 0))
  | zero => simp +contextual
  | succ n ih =>
    --> ih : ∀ (G : ℕ → ℝ → ℝ), (∀ (j : ℕ), ∀ x ∈ Icc a b, HasDerivAt (G j) (G (j + 1) x) x) → (∀ x ∈ Icc a b, |G n x| ≤ M) → ∀ x ∈ Icc a b, |G 0 x - ∑ j ∈ Finset.range n, G j a * ((x - a) ^ j / ↑j.factorial)| ≤ M * ((x - a) ^ n / ↑n.factorial)
    --> ⊢ ∀ (G : ℕ → ℝ → ℝ), … → (∀ x ∈ Icc a b, |G (n + 1) x| ≤ M) → ∀ x ∈ Icc a b, |G 0 x - ∑ j ∈ Finset.range (n + 1), …| ≤ M * ((x - a) ^ (n + 1) / ↑(n + 1).factorial)
    intro G d h x hx
    --> G : ℕ → ℝ → ℝ;  d : ∀ (j : ℕ), ∀ x ∈ Icc a b, HasDerivAt (G j) (G (j + 1) x) x
    --> h : ∀ x ∈ Icc a b, |G (n + 1) x| ≤ M;  x : ℝ;  hx : x ∈ Icc a b
    have k (x) (hx : x ∈ Icc a b) := (d 0 x hx).fun_sub ((HasDerivAt.fun_sum (u := .range n) fun j _ => (p j x).const_mul (G (j + 1) a)).add_const (G 0 a))
    --> k : ∀ x ∈ Icc a b, HasDerivAt (fun i => G 0 i - (∑ i_1 ∈ Finset.range n, G (i_1 + 1) a * ((i - a) ^ (i_1 + 1) / ↑(i_1 + 1).factorial) + G 0 a)) (G (0 + 1) x - ∑ i ∈ Finset.range n, G (i + 1) a * ((x - a) ^ i / ↑i.factorial)) x
    simpa [Finset.sum_range_succ'] using image_norm_le_of_norm_deriv_right_le_deriv_boundary (fun x hx => (k x hx).continuousAt.continuousWithinAt)
      (fun x hx => (k x (Ico_subset_Icc_self hx)).hasDerivWithinAt) (by simp) (fun x => (p n x).const_mul M)
      (fun x hx => ih (fun j => G (j + 1)) (fun j => d _) h x (Ico_subset_Icc_self hx)) hx
def Dr (F : ℕ → ℝ → ℝ) : ℕ → ℕ → ℕ → ℝ → ℝ
  | 0, p, o, r => r ^ p * F o (r ^ 2)
  | j + 1, p, o, r => p * Dr F j (p - 1) o r + 2 * Dr F j (p + 1) (o + 1) r
lemma Dr_deriv {F B} (h : FamB F B) {x : ℝ} (x0 : 0 < x) (j p o) : HasDerivAt (Dr F j p o) (Dr F (j + 1) p o x) x := by
  induction j generalizing p o with
  --> ⊢ HasDerivAt (Dr F 0 p o) (Dr F (0 + 1) p o x) x
  | zero => exact ((hasDerivAt_pow p x).fun_mul (HasDerivAt.comp x (h := fun x => x ^ 2) (h.1 o _ (pow_pos x0 2)) (hasDerivAt_pow 2 x))).congr_deriv (by simp [Dr]; /-> ⊢ ↑p * x ^ (p - 1) * F o (x ^ 2) + x ^ p * (F (o + 1) (x ^ 2) * (2 * x)) = ↑p * (x ^ (p - 1) * F o (x ^ 2)) + 2 * (x ^ (p + 1) * F (o + 1) (x ^ 2)) -/ ring)
  --> ih : ∀ (p o : ℕ), HasDerivAt (Dr F j p o) (Dr F (j + 1) p o x) x
  --> ⊢ HasDerivAt (Dr F (j + 1) p o) (Dr F (j + 1 + 1) p o x) x
  | succ j ih => exact ((ih _ _).const_mul _).add ((ih _ _).const_mul _)

lemma cover (g : ℕ → ℝ) {x : ℝ} {n : ℕ} (n0 : 0 < n) (a : g 0 ≤ x) (b : x ≤ g n) : ∃ i, i < n ∧ g i ≤ x ∧ x ≤ g (i + 1) := by
  induction n, n0 using Nat.le_induction with
  | base => exact ⟨0, one_pos, a, b⟩
  | succ n _ ih => exact (le_total x (g n)).elim (fun l => (ih l).imp fun i h => ⟨by omega, h.2⟩) fun l => ⟨n, by omega, l, b⟩

/-- `x = s y + z`, which is used to show that the matrix is linear in each kind of data. -/
def Li (s x y z : ℝ) : Prop := x = s * y + z
lemma Li.zero {s} : Li s 0 0 0 := by simp [Li]
lemma Li.add {s x y z x' y' z'} (a : Li s x y z) (b : Li s x' y' z') : Li s (x + x') (y + y') (z + z') := by unfold Li at *; /-> a : x = s * y + z;  b : x' = s * y' + z'  ⊢ x + x' = s * (y + y') + (z + z') -/ linarith
lemma Li.left {s x y z c} (a : Li s x y z) : Li s (c * x) (c * y) (c * z) := by unfold Li at *; rw [a]; /-> a : x = s * y + z  ⊢ c * (s * y + z) = s * (c * y) + c * z -/ ring
lemma Li.right {s x y z c} (a : Li s x y z) : Li s (x * c) (y * c) (z * c) := by unfold Li at *; rw [a]; /-> a : x = s * y + z  ⊢ (s * y + z) * c = s * (y * c) + z * c -/ ring
lemma Li.ite {s x y z x' y' z'} {p : Prop} [Decidable p] (a : Li s x y z) (b : Li s x' y' z') : Li s (ite p x x') (ite p y y') (ite p z z') := by split_ifs <;> assumption
lemma Li.sum {s n} {x y z : ℕ → ℝ} (a : ∀ i, Li s (x i) (y i) (z i)) : Li s (∑ i ∈ n, x i) (∑ i ∈ n, y i) (∑ i ∈ n, z i) := by
  unfold Li at *; /-> a : ∀ (i : ℕ), x i = s * y i + z i  ⊢ ∑ i ∈ n, x i = s * ∑ i ∈ n, y i + ∑ i ∈ n, z i -/ simp only [a, Finset.sum_add_distrib, Finset.mul_sum]
syntax "li" term : tactic
macro_rules | `(tactic| li $h) => `(tactic| with_reducible first
  | apply $h | exact Li.zero | (apply Li.ite <;> li $h) | (apply Li.add <;> li $h) | (apply Li.sum; intro _; li $h) | (apply Li.left; li $h) | (apply Li.right; li $h))
lemma ent_linP {Δ k n s P P1 P2} (V m x) (h : ∀ w k a b, Li s (P w k a b) (P1 w k a b) (P2 w k a b)) :
    Li s (qf (ent Δ k n P V m) x) (qf (ent Δ k n P1 V m) x) (qf (ent Δ k n P2 V m) x) :=
  Li.sum fun i => Li.sum fun j => Li.right (Li.left (by unfold ent; li h))
lemma ent_linV {Δ k n s V V1 V2} (P m x) (h : ∀ t f, Li s (V t f) (V1 t f) (V2 t f)) :
    Li s (qf (ent Δ k n P V m) x) (qf (ent Δ k n P V1 m) x) (qf (ent Δ k n P V2 m) x) :=
  Li.sum fun i => Li.sum fun j => Li.right (Li.left (by unfold ent; li h))
def Mj (x y : ℝ) : Prop := |x| ≤ y
lemma Mj.add {x y x' y'} (a : Mj x y) (b : Mj x' y') : Mj (x + x') (y + y') := (abs_add_le _ _).trans (add_le_add a b)
lemma Mj.mul {x y x' y'} (a : Mj x y) (b : Mj x' y') : Mj (x * x') (y * y') := (abs_mul _ _).trans_le (mul_le_mul a b (abs_nonneg _) ((abs_nonneg _).trans a))
lemma Mj.ite {x y x' y'} {p : Prop} [Decidable p] (a : Mj x y) (b : Mj x' y') : Mj (ite p x x') (ite p y y') := by split_ifs <;> assumption
lemma Mj.sum {n} {x y : ℕ → ℝ} (a : ∀ i, Mj (x i) (y i)) : Mj (∑ i ∈ n, x i) (∑ i ∈ n, y i) := (Finset.abs_sum_le_sum_abs _ _).trans (Finset.sum_le_sum fun i _ => a i)
lemma Mj.self {x} (h : 0 ≤ x) : Mj x x := (abs_of_nonneg h).le
lemma ent_maj {Δ k P P' V V'} (Δ0 : 0 ≤ Δ) (k0 : 0 ≤ k) (hP : ∀ w k a b, Mj (P w k a b) (P' w k a b)) (hV : ∀ t f, Mj (V t f) (V' t f)) (m i j) :
    Mj (ent Δ k (-1) P V m i j) (ent Δ k 1 P' V' m i j) := by
  have n : Mj (-1) 1 := by simp [Mj]
  unfold ent
  repeat' first
    | with_reducible first | apply hP | apply hV | exact n | apply Mj.ite | apply Mj.add | apply Mj.mul | (apply Mj.sum; intro _)
    | exact Mj.self (by positivity)
lemma OK.cone {Δ k V} {P : ℕ → ℕ → ℕ → ℕ → ℕ → ℝ} {s : ℕ → ℝ} (s0 : ∀ q, 0 ≤ s q) (n) (h : ∀ q, q < n → OK Δ k (P q) V) :
    OK Δ k (fun w k a b => ∑ q ∈ Finset.range n, s q * P q w k a b) V := fun m hm x => by
  --> ⊢ 0 ≤ qf (ent Δ k (-1) (fun w k a b => ∑ q ∈ Finset.range n, s q * P q w k a b) V m) x
  induction n with
  | zero =>
    --> h : ∀ q < 0, OK Δ k (P q) V
    --> ⊢ 0 ≤ qf (ent Δ k (-1) (fun w k a b => ∑ q ∈ Finset.range 0, s q * P q w k a b) V m) x
    have := ent_linP (Δ := Δ) (k := k) (n := -1) (s := 1) V m x fun _ _ _ _ => Li.zero
    --> this : Li 1 (qf (ent Δ k (-1) (fun x x_1 x_2 x_3 => 0) V m) x) (qf (ent Δ k (-1) (fun x x_1 x_2 x_3 => 0) V m) x) (qf (ent Δ k (-1) (fun x x_1 x_2 x_3 => 0) V m) x)
    simp only [Finset.sum_range_zero]; unfold Li at this; /-> this : qf … x = 1 * qf … x + qf … x  ⊢ 0 ≤ qf (ent Δ k (-1) (fun w k a b => 0) V m) x -/ linarith
  | succ n ih =>
    --> ih : (∀ q < n, OK Δ k (P q) V) → 0 ≤ qf (ent Δ k (-1) (fun w k a b => ∑ q ∈ Finset.range n, s q * P q w k a b) V m) x
    --> h : ∀ q < n + 1, OK Δ k (P q) V
    --> ⊢ 0 ≤ qf (ent Δ k (-1) (fun w k a b => ∑ q ∈ Finset.range (n + 1), s q * P q w k a b) V m) x
    exact (add_nonneg (mul_nonneg (s0 n) (h n (by omega) m hm x)) (ih fun q l => h q (by omega))).trans_eq
      (Eq.symm (ent_linP V m x fun _ _ _ _ => Finset.sum_range_succ_comm _ _))

def Pq (n c q w k a b : ℕ) : ℝ := co c k a b 0 * bw n c q w 0 + co c k a b 1 * bw n c q w 1 + co c k a b 2 * bw n c q w 2
def pc (c : ℕ) (n : ℝ) (k a b : ℕ) : ℝ := co c k a b 0 + co c k a b 1 * n + co c k a b 2 * n ^ 2
def Encl (n : ℕ) (V : ℕ → ℕ → ℝ) : Prop := ∃ w : ℕ → ℝ, (∀ s, 0 ≤ w s) ∧ ∑ s ∈ Finset.range 8, w s = 1 ∧
  ∀ a f, |V a f - ∑ s ∈ Finset.range 8, w s * VV n s a f| ≤ VV n 8 a f
lemma sum8 (f : ℕ → ℝ) : ∑ s ∈ Finset.range 8, f s = ∑ s : Fin 8, f s := Finset.sum_range f
def γ (a b : ℕ) (n : ℝ) : ℝ := ∑ j ∈ Finset.range NC, gam j a b * max (kn (j + 1) - n) 0 ^ 2
def γ' (a b : ℕ) (n : ℝ) : ℝ := ∑ j ∈ Finset.range NC, gam j a b * (2 * max (kn (j + 1) - n) 0 * -1)
def utot (z : Space) : ℝ := uf 0 (sq2 z) + tau * if Rt ≤ ‖z‖ then 1 / ‖z‖ ^ 6 else 0
lemma γ_deriv (a b n) : HasDerivAt (γ a b) (γ' a b n) n := by
  have d : ∀ x, HasDerivAt (fun x : ℝ => max x 0 ^ 2) (2 * max x 0) x := hasDerivAt_of_hasDerivAt_of_ne' (x := 0) (fun x h => by
    --> x : ℝ;  h : x ≠ 0  ⊢ HasDerivAt (fun x => max x 0 ^ 2) (2 * max x 0) x
    rcases h.lt_or_gt with l | l
    --> l : x < 0
    · exact ((hasDerivAt_const x 0).congr_of_eventuallyEq ((ge_mem_nhds l).mono fun y h => by simp [h])).congr_deriv (by simp [l.le])
    --> l : 0 < x
    · exact ((hasDerivAt_pow 2 x).congr_of_eventuallyEq ((le_mem_nhds l).mono fun y h => by simp [h])).congr_deriv (by simp [l.le])) (by fun_prop) (by fun_prop)
  exact HasDerivAt.fun_sum fun j _ => ((d _).comp n ((hasDerivAt_id' n).const_sub (kn (j + 1)))).const_mul _

variable (F : Facts)
include F
lemma f_k : type_of% F.1 := F.1
lemma f_pk : type_of% F.2.1 := F.2.1
lemma f_ims : type_of% F.2.2.1 := F.2.2.1
lemma f_lat : type_of% F.2.2.2.1 := F.2.2.2.1
lemma f_sm : type_of% F.2.2.2.2.1 := F.2.2.2.2.1
lemma f_hs : type_of% F.2.2.2.2.2.1 := F.2.2.2.2.2.1
lemma f_sg : type_of% F.2.2.2.2.2.2.1 := F.2.2.2.2.2.2.1
lemma f_wt : type_of% F.2.2.2.2.2.2.2.1 := F.2.2.2.2.2.2.2.1
lemma f_kn : type_of% F.2.2.2.2.2.2.2.2.1 := F.2.2.2.2.2.2.2.2.1
lemma f_rc : type_of% F.2.2.2.2.2.2.2.2.2.1 := F.2.2.2.2.2.2.2.2.2.1
lemma f_rr : type_of% F.2.2.2.2.2.2.2.2.2.2.1 := F.2.2.2.2.2.2.2.2.2.2.1
lemma f_psd : type_of% F.2.2.2.2.2.2.2.2.2.2.2.1 := F.2.2.2.2.2.2.2.2.2.2.2.1
lemma f_bound : type_of% F.2.2.2.2.2.2.2.2.2.2.2.2.1 := F.2.2.2.2.2.2.2.2.2.2.2.2.1
lemma kk_pos : 0 < kk := pos_of_mul_pos_left (one_pos.trans (f_k F).1) (by norm_num [Numerics.radius])
lemma Rm_ge : 5 ≤ Rm := by have := f_wt F; /-> this : wt 0 = 1 ∧ 0 < wt 1 ∧ 0 < wt 2 ∧ 0 < wt 3 ∧ 0 < mu ∧ 0 < tau ∧ 5 ≤ Rt ∧ Rt ≤ Rm ∧ ∑ m ∈ Finset.range 5, ww 0 0 m ≠ 0 -/ linarith
lemma sb_gt {l} (h : l < 2) (m) : sg l < 2 * sb l m := by unfold sb; /-> ⊢ sg l < 2 * if sg l < 2 * sm m then sm m else sg l -/ split_ifs <;> linarith [(f_sg F l h).1]
lemma sb_ok {l a b} (h : l < 2) (ha : a < 5) (hb : b < 5) : 0 < sb l a + sb l b - sg l ∧ 24 * (sb l a + sb l b - sg l) ≤ Rm ^ 2 :=
  ⟨by linarith [sb_gt F h a, sb_gt F h b], by unfold sb; /-> ⊢ 24 * (((if sg l < 2 * sm a then sm a else sg l) + if sg l < 2 * sm b then sm b else sg l) - sg l) ≤ Rm ^ 2 -/ split_ifs <;> linarith [(f_sg F l h).1, (f_sg F l h).2.1, f_sm F a ha, f_sm F b hb]⟩
lemma hs_ok {a b} (ha : a < 13) (hb : b < 13) : 0 < hs a + hs b - 0 ∧ 24 * (hs a + hs b - 0) ≤ Rm ^ 2 := by constructor <;> linarith [f_hs F a ha, f_hs F b hb]
lemma dec_Fm {f} (h0 : f ≠ 0) (h1 : f ≠ 1) : Dec (Rm ^ 2) (Fm f) (Fb f) := by
  unfold Fm Fb; simp only [if_neg h0, if_neg h1]; split_ifs
  --> h✝ : f < 7
  --> ⊢ Dec (Rm ^ 2) (fun o u => ∑ m ∈ Finset.range 5, TT (f - 2) m * Numerics.Sf (sm m) o u) fun o u => ∑ m ∈ Finset.range 5, |TT (f - 2) m| * |Numerics.Sf (sm m) o u|
  · exact Dec.sum fun m h => (Dec.S (by constructor <;> linarith [f_sm F m h])).mul _
  --> h✝¹ : ¬f < 7;  h✝ : f = 7  ⊢ Dec (Rm ^ 2) (fun o u => uf o u) fun o u => ub o u
  · exact (((Dec.sum fun a ha => Dec.sum fun b hb => (Dec.S (hs_ok F ha hb)).mul _).add (Dec.sum fun a ha => Dec.sum fun b hb => (Dec.S (sb_ok F two_pos ha hb)).mul _)).sub
      (Dec.sum fun a ha => Dec.sum fun b hb => (Dec.K (sb_ok F one_lt_two ha hb)).mul _)).sub ((Dec.K ⟨one_pos, by nlinarith [Rm_ge F]⟩).mul _)
  --> h✝¹ : ¬f < 7;  h✝ : ¬f = 7
  --> ⊢ Dec (Rm ^ 2) (fun o u => ∑ m ∈ Finset.range 10, Numerics.TG (f - 9) m * Numerics.Kf (Numerics.sw m) o u) fun o u => ∑ m ∈ Finset.range 10, |Numerics.TG (f - 9) m| * |Numerics.Kf (Numerics.sw m) o u|
  · exact Dec.sum fun m h => (Dec.K (F.2.2.2.2.2.2.2.2.2.2.2.2.2.1 m h)).mul _
lemma famB_Fm (f) : FamB (Fm f) (Fb f) := by
  rcases f with _ | _ | f
  --> ⊢ FamB (Fm 0) (Fb 0)
  exacts [famB_cf, famB_bf, (dec_Fm F (by omega) (by omega)).1]

lemma encl_finite {i r} (hi : i < NR) (a : rr i ≤ r) (b : r ≤ rr (i + 1)) :
    Encl i (Vt (sc i) r (fun f o => Fm f o (r ^ 2)) (if Rt ≤ rr i then tau / rr (i + 1) ^ 6 else 0)) := by
  obtain ⟨p, l, s0⟩ := (f_rr F).1 i hi
  --> p : 0 < rr i;  l : rr i < rr (i + 1);  s0 : 0 < sc i
  obtain ⟨s, t, hs, ht, e, rfl⟩ := (Convex.mem_Icc l.le).1 ⟨a, b⟩
  --> s t : ℝ;  hs : 0 ≤ s;  ht : 0 ≤ t;  e : s + t = 1;  a : rr i ≤ s * rr i + t * rr (i + 1)
  --> b : s * rr i + t * rr (i + 1) ≤ rr (i + 1)
  --> ⊢ Encl i (Vt (sc i) (s * rr i + t * rr (i + 1)) (fun f o => Fm f o ((s * rr i + t * rr (i + 1)) ^ 2)) …)
  have one : ∑ q ∈ Finset.range 8, s ^ (7 - q) * t ^ q * Nat.choose 7 q = 1 := by simp only [mul_comm (s ^ _), ← add_pow t s 7, add_comm t, e, one_pow]
  refine ⟨_, fun q => by positivity, one, fun k f => ?_⟩
  --> k f : ℕ
  --> ⊢ |Vt (sc i) (s * rr i + t * rr (i + 1)) … … k f - ∑ s_1 ∈ Finset.range 8, s ^ (7 - s_1) * t ^ s_1 * ↑(Nat.choose 7 s_1) * VV i s_1 k f| ≤ VV i 8 k f
  have fam := famB_Fm F f
  --> fam : FamB (Fm f) (Fb f)
  have dv (j) : ∀ n o, Numerics.Dv i f j n o = Dr (Fm f) j n o (rr i) := by
    induction j <;> intro n o <;> rw [Numerics.Dv] <;> simp only [Nat.succ_ne_zero, ↓reduceIte, Nat.add_sub_cancel, Dr, Fv, *]
  have bd (x) (hx : x ∈ Icc (rr i) (rr (i + 1))) (j) : ∀ n o, Mj (Dr (Fm f) j n o x) (Bd i f j n o) := by
    have x0 := p.trans_le hx.1
    --> x0 : 0 < x
    induction j with
    --> ⊢ ∀ (n o : ℕ), Mj (Dr (Fm f) 0 n o x) (Bd i f 0 n o)
    | zero => intro n o; rw [Bd, if_pos rfl]
              --> n o : ℕ  ⊢ Mj (Dr (Fm f) 0 n o x) (rr (i + 1) ^ n * Numerics.Bv i f o)
              exact Mj.mul ((abs_of_pos (by positivity)).trans_le (pow_le_pow_left₀ x0.le hx.2 n)) (fam.2 _ _ _ (by positivity) (pow_le_pow_left₀ p.le hx.1 2))
    --> ih : ∀ (n o : ℕ), Mj (Dr (Fm f) j n o x) (Bd i f j n o)
    --> ⊢ ∀ (n o : ℕ), Mj (Dr (Fm f) (j + 1) n o x) (Bd i f (j + 1) n o)
    | succ j ih => intro n o; rw [Bd, if_neg (by omega)]; /-> n o : ℕ  ⊢ Mj (Dr (Fm f) (j + 1) n o x) (↑n * Bd i f (j + 1 - 1) (n - 1) o + 2 * Bd i f (j + 1 - 1) (n + 1) (o + 1)) -/ exact ((Mj.self (by positivity)).mul (ih _ _)).add ((Mj.self (by positivity)).mul (ih _ _))
  rw [sum8] at one ⊢
  --> one : ∑ s_1, s ^ (7 - ↑s_1) * t ^ ↑s_1 * ↑(Nat.choose 7 ↑s_1) = 1
  --> ⊢ |… - ∑ s_1, s ^ (7 - ↑s_1) * t ^ ↑s_1 * ↑(Nat.choose 7 ↑s_1) * VV i (↑s_1) k f| ≤ VV i 8 k f
  simp only [VV, if_pos hi.le, Vd, Vt, Fin.is_lt, lt_self_iff_false, ↓reduceIte]
  by_cases h1 : f = 8
  --> h1 : f = 8  ⊢ (long)
  · simp [h1, one]
  --> h1 : ¬f = 8  ⊢ (long)
  simp only [if_neg h1]
  by_cases h2 : 15 < k ∨ f = 0 ∧ k ≠ 12 ∧ k ≠ 13 ∨ f = 7 ∧ k ≠ 0
  --> h2 : 15 < k ∨ f = 0 ∧ k ≠ 12 ∧ k ≠ 13 ∨ f = 7 ∧ k ≠ 0  ⊢ (long)
  · simp only [if_pos h2]; /-> ⊢ |0 - ∑ x, s ^ (7 - ↑x) * t ^ ↑x * ↑(Nat.choose 7 ↑x) * 0| ≤ 0 -/ simp
  --> h2 : ¬(15 < k ∨ f = 0 ∧ k ≠ 12 ∧ k ≠ 13 ∨ f = 7 ∧ k ≠ 0)  ⊢ (long)
  simp only [if_neg h2, Vend, Verr, if_pos hi, show Numerics.te = tE from rfl, show Numerics.tp = tP from rfl, show Numerics.td = tO from rfl, Numerics.Tay, dv, ite_and]
  generalize tO k = o; generalize tP k = n
  --> o n : ℕ  ⊢ (long)
  have tay := taylor 8 (fun j => Dr (Fm f) j n o) (fun j x hx => Dr_deriv fam (p.trans_le hx.1) j n o) (fun x hx => bd x hx 8 n o) _ ⟨a, b⟩
  --> tay : |Dr (Fm f) 0 n o (s * rr i + t * rr (i + 1)) - ∑ j ∈ Finset.range 8, Dr (Fm f) j n o (rr i) * ((s * rr i + t * rr (i + 1) - rr i) ^ j / ↑j.factorial)| ≤ Bd i f 8 n o * ((s * rr i + t * rr (i + 1) - rr i) ^ 8 / ↑(Nat.factorial 8))
  --> ⊢ (long)
  have B0 := (abs_nonneg _).trans (bd _ ⟨a, b⟩ 8 n o)
  --> B0 : 0 ≤ Bd i f 8 n o  ⊢ (long)
  refine le_of_eq_of_le ?_ (mul_le_mul_of_nonneg_left (tay.trans (by have := sub_nonneg.2 a; gcongr)) (by positivity))
  rw [← abs_of_pos (pow_pos s0 (tE k)), ← abs_mul, abs_of_pos (pow_pos s0 (tE k)), Dr]; congr 1
  generalize (s * rr i + t * rr (i + 1)) ^ n * Fm f o _ = y
  --> y : ℝ  ⊢ (long)
  rw [show s * rr i + t * rr (i + 1) - rr i = t * (rr (i + 1) - rr i) by linear_combination rr i * e, show s = 1 - t by linarith only [e]]
  generalize rr (i + 1) - rr i = h; generalize (if f = 7 then _ else _ : ℝ) = w
  --> h w : ℝ
  --> ⊢ sc i ^ tE k * (y + w) - ∑ x, (1 - t) ^ (7 - ↑x) * t ^ ↑x * ↑(Nat.choose 7 ↑x) * (sc i ^ tE k * (∑ x_1 ∈ Finset.range 8, ↑((↑x).choose x_1) / ↑(Nat.choose 7 x_1) * (Dr (Fm f) x_1 n o (rr i) * (h ^ x_1 / ↑x_1.factorial)) + w)) = sc i ^ tE k * (y - ∑ j ∈ Finset.range 8, Dr (Fm f) j n o (rr i) * ((t * h) ^ j / ↑j.factorial))
  simp [Fin.sum_univ_eight, Finset.sum_range_succ, Nat.choose]; ring

lemma encl_tail {r} (l : Rm ≤ r) : Encl NR (Vt r r (fun f o => Fm f o (r ^ 2)) (tau / r ^ 6)) := by
  have R0 : 0 < Rm := by linarith [Rm_ge F]
  have r0 := R0.trans_le l
  --> r0 : 0 < r
  refine ⟨fun s => if s = 0 then 1 else 0, fun s => by positivity, by simp, fun k f => ?_⟩
  --> k f : ℕ
  --> ⊢ |Vt r r (fun f o => Fm f o (r ^ 2)) (tau / r ^ 6) k f - ∑ s ∈ Finset.range 8, (fun s => if s = 0 then 1 else 0) s * VV NR s k f| ≤ VV NR 8 k f
  simp only [boole_mul, Finset.sum_ite_eq', Finset.mem_range]
  --> ⊢ |Vt r r (fun f o => Fm f o (r ^ 2)) (tau / r ^ 6) k f - if 0 < 8 then VV NR 0 k f else 0| ≤ VV NR 8 k f
  simp only [VV, le_refl, Vd, Vt, Nat.ofNat_pos, lt_self_iff_false, ↓reduceIte, zero_mul, add_zero, one_mul]
  --> ⊢ |(if f = 8 then 1 else if 15 < k ∨ f = 0 ∧ k ≠ 12 ∧ k ≠ 13 ∨ f = 7 ∧ k ≠ 0 then 0 else r ^ tE k * (r ^ tP k * Fm f (tO k) (r ^ 2) + if f = 7 then tau / r ^ 6 else 0)) - if f = 8 then 1 else if 15 < k ∨ f = 0 ∧ k ≠ 12 ∧ k ≠ 13 ∨ f = 7 ∧ k ≠ 0 then 0 else Vend NR 0 k f| ≤ if f = 8 then 0 else if 15 < k ∨ f = 0 ∧ k ≠ 12 ∧ k ≠ 13 ∨ f = 7 ∧ k ≠ 0 then 0 else Verr NR k f
  by_cases h1 : f = 8
  --> h1 : f = 8
  · simp [h1]
  --> h1 : ¬f = 8
  simp only [if_neg h1]
  --> ⊢ |(if … then 0 else …) - …| ≤ …
  by_cases h2 : 15 < k ∨ f = 0 ∧ k ≠ 12 ∧ k ≠ 13 ∨ f = 7 ∧ k ≠ 0
  --> h2 : 15 < k ∨ f = 0 ∧ k ≠ 12 ∧ k ≠ 13 ∨ f = 7 ∧ k ≠ 0
  · simp only [if_pos h2]; /-> ⊢ |0 - 0| ≤ 0 -/ simp
  --> h2 : ¬(15 < k ∨ f = 0 ∧ k ≠ 12 ∧ k ≠ 13 ∨ f = 7 ∧ k ≠ 0)
  simp only [if_neg h2, Vend, Verr, lt_self_iff_false, ↓reduceIte, show Numerics.te = tE from rfl, show Numerics.tp = tP from rfl, show Numerics.td = tO from rfl]
  --> ⊢ |… - if f = 0 then if k = 12 then -(1 / 2) else 3 / 4 else if f = 7 then tau else if f = 1 ∧ k = 9 then 1 else 0| ≤ if f = 0 then 0 else if f ≠ 1 then Rm ^ (tE k + tP k) * Fb f (tO k) (Rm ^ 2) else if k = 9 then 5 / Rm ^ 2 else |Numerics.bf (tO k) 0| / Rm ^ (2 * tO k + 10 - (tE k + tP k))
  by_cases f0 : f = 0
  --> f0 : f = 0
  · rcases (by omega : k = 12 ∨ k = 13) with rfl | rfl <;> simp [f0, tE, tP, tO, Fm, Numerics.cf, Finset.prod_range_succ, sqrt_sq r0.le] <;> field_simp <;> ring
  --> f0 : ¬f = 0
  have ex : tE k + tP k ≤ 12 ∧ tE k + tP k ≤ 2 * tO k + 10 := (by decide : ∀ k ≤ 15, tE k + tP k ≤ 12 ∧ tE k + tP k ≤ 2 * tO k + 10) k (by omega)
  by_cases f1 : f = 1
  --> f1 : f = 1
  · subst f1; by_cases k9 : k = 9
    --> h1 : ¬1 = 8;  h2 : ¬(15 < k ∨ 1 = 0 ∧ k ≠ 12 ∧ k ≠ 13 ∨ 1 = 7 ∧ k ≠ 0);  f0 : ¬1 = 0;  k9 : k = 9
    --> ⊢ |r ^ tE k * (r ^ tP k * Fm 1 (tO k) (r ^ 2) + if 1 = 7 then tau / r ^ 6 else 0) - if 1 = 0 then if k = 12 then -(1 / 2) else 3 / 4 else if 1 = 7 then tau else if 1 = 1 ∧ k = 9 then 1 else 0| ≤ if 1 = 0 then 0 else if 1 ≠ 1 then Rm ^ (tE k + tP k) * Fb 1 (tO k) (Rm ^ 2) else …
    · have b := one_add_mul_le_pow (a := -(1 / (1 + r ^ 2))) (by field_simp; nlinarith) 5
      --> b : 1 + ↑5 * -(1 / (1 + r ^ 2)) ≤ (1 + -(1 / (1 + r ^ 2))) ^ 5
      have e : r ^ 10 * ((1 + r ^ 2) ^ 5)⁻¹ = (1 + -(1 / (1 + r ^ 2))) ^ 5 := by field_simp; /-> ⊢ r ^ 10 = (1 + r ^ 2 + -1) ^ 5 -/ ring
      have c : r ^ 10 * ((1 + r ^ 2) ^ 5)⁻¹ ≤ 1 := mul_inv_le_one_of_le₀ (by rw [pow_mul r 2 5]; gcongr; linarith) (by positivity)
      have d : 1 / (1 + r ^ 2) ≤ 1 / Rm ^ 2 := by gcongr; /-> ⊢ Rm ^ 2 ≤ 1 + r ^ 2 -/ nlinarith
      simp [k9, tE, tP, tO, Fm, bf0]; rw [abs_of_nonpos (by linarith only [c]), e]; /-> ⊢ -((1 + -(1 / (1 + r ^ 2))) ^ 5 - 1) ≤ 5 / Rm ^ 2 -/ linear_combination b + 5 * d
    --> h1 : ¬1 = 8;  h2 : ¬(15 < k ∨ 1 = 0 ∧ k ≠ 12 ∧ k ≠ 13 ∨ 1 = 7 ∧ k ≠ 0);  f0 : ¬1 = 0;  k9 : ¬k = 9
    --> ⊢ |r ^ tE k * (r ^ tP k * Fm 1 (tO k) (r ^ 2) + if 1 = 7 then tau / r ^ 6 else 0) - if 1 = 0 then if k = 12 then -(1 / 2) else 3 / 4 else if 1 = 7 then tau else if 1 = 1 ∧ k = 9 then 1 else 0| ≤ if 1 = 0 then 0 else if 1 ≠ 1 then Rm ^ (tE k + tP k) * Fb 1 (tO k) (Rm ^ 2) else …
    obtain ⟨d, hd⟩ := Nat.exists_eq_add_of_le ex.2
    --> d : ℕ;  hd : 2 * tO k + 10 = tE k + tP k + d
    simp [k9, Fm, abs_of_pos r0, hd]; rw [abs_bf _ (sq_nonneg r)]
    --> ⊢ r ^ tE k * (r ^ tP k * (|Numerics.bf (tO k) 0| / (1 + r ^ 2) ^ (tO k + 5))) ≤ |Numerics.bf (tO k) 0| / Rm ^ d
    calc _ ≤ r ^ tE k * (r ^ tP k * (|Numerics.bf (tO k) 0| / (r ^ 2) ^ (tO k + 5))) := by gcongr; /-> ⊢ r ^ 2 ≤ 1 + r ^ 2 -/ linarith
      _ = |Numerics.bf (tO k) 0| / r ^ d := by rw [← pow_mul, show 2 * (tO k + 5) = _ from hd, pow_add, pow_add]; /-> ⊢ r ^ tE k * (r ^ tP k * (|Numerics.bf (tO k) 0| / (r ^ tE k * r ^ tP k * r ^ d))) = |Numerics.bf (tO k) 0| / r ^ d -/ field_simp
      _ ≤ _ := by gcongr
  --> f1 : ¬f = 1
  simp only [f0, f1, false_and, ne_eq, not_false_iff, ↓reduceIte]
  --> ⊢ |… - if f = 7 then tau else 0| ≤ …
  obtain ⟨d, hd⟩ := Nat.exists_eq_add_of_le ex.1
  --> d : ℕ;  hd : 12 = tE k + tP k + d
  have t := (dec_Fm F f0 f1).2 (tO k) (r ^ 2) (by gcongr)
  --> t : (r ^ 2) ^ 6 * |Fm f (tO k) (r ^ 2)| ≤ (Rm ^ 2) ^ 6 * Fb f (tO k) (Rm ^ 2)
  rw [← pow_mul, ← pow_mul, show 2 * 6 = _ from hd, pow_add _ _ d, pow_add _ _ d] at t
  --> t : r ^ (tE k + tP k) * r ^ d * |Fm f (tO k) (r ^ 2)| ≤ Rm ^ (tE k + tP k) * Rm ^ d * Fb f (tO k) (Rm ^ 2)
  refine le_of_eq_of_le (b := r ^ (tE k + tP k) * |Fm f (tO k) (r ^ 2)|) ?_ (le_of_mul_le_mul_left (a := Rm ^ d) (by nth_grw 1 [l]; linarith only [t]) (by positivity))
  --> ⊢ … = r ^ (tE k + tP k) * |Fm f (tO k) (r ^ 2)|
  rw [← abs_of_pos (pow_pos r0 (_ + _)), ← abs_mul]; congr 1; split_ifs
  --> h✝ : f = 7
  --> ⊢ r ^ tE k * (r ^ tP k * Fm f (tO k) (r ^ 2) + tau / r ^ 6) - tau = r ^ (tE k + tP k) * Fm f (tO k) (r ^ 2)
  · simp [show k = 0 by omega, tE, tP]; field_simp; /-> ⊢ r ^ 6 * Fm f (tO 0) (r ^ 2) + tau - tau = r ^ 6 * Fm f (tO 0) (r ^ 2) -/ ring
  --> h✝ : ¬f = 7
  --> ⊢ r ^ tE k * (r ^ tP k * Fm f (tO k) (r ^ 2) + 0) - 0 = r ^ (tE k + tP k) * Fm f (tO k) (r ^ 2)
  · ring

lemma cell_ok {i c V n} (hi : i < NR + 2) (hc : c < NC) (z : ¬(NR < i ∧ 0 < c)) (enc : Encl i V) (a : lo i c ≤ n) (b : n ≤ kn (c + 1)) :
    OK Del kp (Pt (if c = 0 then kn 1 else n) (pc c n)) V := by
  have need := (a.trans b).not_gt
  --> need : ¬kn (c + 1) < lo i c
  have ok (q) (hq : q < 4) : OK Del kp (Pq i c q) V := fun m hm x => by
    --> q : ℕ;  hq : q < 4;  m : ℕ;  hm : m < 2;  x : ℕ → ℝ  ⊢ 0 ≤ qf (ent Del kp (-1) (Pq i c q) V m) x
    obtain ⟨w, w0, e, enc⟩ := enc
    --> w : ℕ → ℝ;  w0 : ∀ (s : ℕ), 0 ≤ w s;  e : ∑ s ∈ Finset.range 8, w s = 1
    --> enc : ∀ (a f : ℕ), |V a f - ∑ s ∈ Finset.range 8, w s * VV i s a f| ≤ VV i 8 a f
    have psd (s) (hs : s < 8) : ∑ j ∈ Finset.range 21, x j * slack i c q m j * x j ≤ qf (ent Del kp (-1) (Pq i c q) (VV i s) m) x := by
      have := ((f_psd F i hi c hc).resolve_left need).resolve_left z q hq m hm s hs x
      have e : entry i c q s m = ent Del kp (-1) (Pq i c q) (VV i s) m := by ext a b; /-> a b : ℕ  ⊢ entry i c q s m a b = ent Del kp (-1) (Pq i c q) (VV i s) m a b -/ simp only [entry, ent, Pq, if_pos hs]
      simp +contextual only [e, mul_sub, sub_mul, Finset.sum_sub_distrib, mul_ite, ite_mul, mul_zero, zero_mul, Finset.sum_ite_eq, if_true] at this
      exact sub_nonneg.1 this
    let W := fun a f => V a f - ∑ s ∈ Finset.range 8, w s * VV i s a f
    have mj (a b) : |ent Del kp (-1) (Pq i c q) W m a b| ≤ entry i c q 8 m a b :=
      le_of_le_of_eq (ent_maj (f_ims F).1 ((kk_pos F).trans (f_k F).2).le (fun _ _ _ _ => le_refl |_|) enc m a b) (by simp only [entry, ent, Pq, lt_self_iff_false, if_false])
    have er : 0 ≤ qf (ent Del kp (-1) (Pq i c q) W m) x + ∑ j ∈ Finset.range 21, x j * slack i c q m j * x j := by
      simp only [slack, if_neg need, Finset.sum_div, Finset.mul_sum, Finset.sum_mul, add_mul, add_div, mul_add, Finset.sum_add_distrib, qf]
      nth_rw 3 [Finset.sum_comm]; simp only [← Finset.sum_add_distrib]
      --> ⊢ 0 ≤ ∑ x_1 ∈ Finset.range 21, ∑ x_2 ∈ Finset.range 21, (x x_1 * ent Del kp (-1) (Pq i c q) W m x_1 x_2 * x x_2 + (x x_1 * (entry i c q 8 m x_1 x_2 * ds c x_2 / (2 * ds c x_1)) * x x_1 + x x_2 * (entry i c q 8 m x_1 x_2 * ds c x_1 / (2 * ds c x_2)) * x x_2))
      refine Finset.sum_nonneg fun a ha => Finset.sum_nonneg fun b hb => ?_
      --> a : ℕ;  ha : a ∈ Finset.range 21;  b : ℕ;  hb : b ∈ Finset.range 21
      --> ⊢ 0 ≤ x a * ent Del kp (-1) (Pq i c q) W m a b * x b + (x a * (entry i c q 8 m a b * ds c b / (2 * ds c a)) * x a + x b * (entry i c q 8 m a b * ds c a / (2 * ds c b)) * x b)
      have p := (f_rr F).2 c hc a (Finset.mem_range.1 ha); have p' := (f_rr F).2 c hc b (Finset.mem_range.1 hb); have := abs_le.1 (mj a b)
      --> p : 0 < ds c a;  p' : 0 < ds c b
      --> this : -entry i c q 8 m a b ≤ ent Del kp (-1) (Pq i c q) W m a b ∧ ent Del kp (-1) (Pq i c q) W m a b ≤ entry i c q 8 m a b
      field_simp
      --> ⊢ 0 * ds c b * 2 * ds c a ≤ … * ds c b * 2 * ds c a + entry i c q 8 m a b * (x a ^ 2 * ds c b ^ 2 + x b ^ 2 * ds c a ^ 2)
      linear_combination (x a * ds c b + x b * ds c a) ^ 2 / 2 * this.1 + (x a * ds c b - x b * ds c a) ^ 2 / 2 * this.2
    have lin (n) : qf (ent Del kp (-1) (Pq i c q) (fun a f => W a f + ∑ s ∈ Finset.range n, w s * VV i s a f) m) x =
        qf (ent Del kp (-1) (Pq i c q) W m) x + ∑ s ∈ Finset.range n, w s * qf (ent Del kp (-1) (Pq i c q) (VV i s) m) x := by
      induction n with
      --> n : ℝ;  a : lo i c ≤ n;  b : n ≤ kn (c + 1)
      --> ⊢ qf (ent Del kp (-1) (Pq i c q) (fun a f => W a f + ∑ s ∈ Finset.range 0, w s * VV i s a f) m) x = … + ∑ s ∈ Finset.range 0, …
      | zero => simp only [Finset.sum_range_zero, add_zero]
      --> ih : qf (ent Del kp (-1) (Pq i c q) (fun a f => W a f + ∑ s ∈ Finset.range n, w s * VV i s a f) m) x = qf (ent Del kp (-1) (Pq i c q) W m) x + ∑ s ∈ Finset.range n, w s * qf (ent Del kp (-1) (Pq i c q) (VV i s) m) x
      --> ⊢ qf (ent Del kp (-1) (Pq i c q) (fun a f => W a f + ∑ s ∈ Finset.range (n + 1), w s * VV i s a f) m) x = … + ∑ s ∈ Finset.range (n + 1), …
      | succ n ih => simp only [Finset.sum_range_succ_comm _ n]; rw [add_left_comm, ← ih]; /-> ⊢ qf (ent Del kp (-1) (Pq i c q) (fun a f => W a f + (w n * VV i n a f + ∑ s ∈ Finset.range n, w s * VV i s a f)) m) x = w n * qf (ent Del kp (-1) (Pq i c q) (VV i n) m) x + qf (ent Del kp (-1) (Pq i c q) (fun a f => W a f + ∑ s ∈ Finset.range n, w s * VV i s a f) m) x -/ exact ent_linV _ m x fun a f => add_left_comm ..
    have lin := lin 8; simp only [W, sub_add_cancel] at lin; rw [lin]
    --> lin : qf (ent Del kp (-1) (Pq i c q) (fun a f => V a f) m) x = qf (ent Del kp (-1) (Pq i c q) (fun a f => V a f - ∑ s ∈ Finset.range 8, w s * VV i s a f) m) x + ∑ s ∈ Finset.range 8, …
    --> ⊢ 0 ≤ qf (ent Del kp (-1) (Pq i c q) (fun a f => V a f - ∑ s ∈ Finset.range 8, w s * VV i s a f) m) x + ∑ s ∈ Finset.range 8, w s * qf (ent Del kp (-1) (Pq i c q) (VV i s) m) x
    refine er.trans (add_le_add le_rfl (le_of_eq_of_le ?_ (Finset.sum_le_sum fun s hs => mul_le_mul_of_nonneg_left (psd s (Finset.mem_range.1 hs)) (w0 s))))
    --> ⊢ ∑ j ∈ Finset.range 21, x j * slack i c q m j * x j = ∑ i_1 ∈ Finset.range 8, w i_1 * ∑ j ∈ Finset.range 21, x j * slack i c q m j * x j
    rw [← Finset.sum_mul _ w, e, one_mul]
  obtain ⟨s, t, s0, t0, e, rfl⟩ := (Convex.mem_Icc (a.trans b)).1 ⟨a, b⟩
  --> s t : ℝ;  s0 : 0 ≤ s;  t0 : 0 ≤ t;  e : s + t = 1;  a : lo i c ≤ s * lo i c + t * kn (c + 1)
  --> b : s * lo i c + t * kn (c + 1) ≤ kn (c + 1)
  --> ⊢ OK Del kp (Pt (if c = 0 then kn 1 else s * lo i c + t * kn (c + 1)) (pc c (s * lo i c + t * kn (c + 1)))) V
  convert OK.cone (s := fun q => Nat.choose 3 q * s ^ (3 - q) * t ^ q) (fun q => by positivity) 4 ok using 1
  --> ⊢ Pt … … = fun w k a b => ∑ q ∈ Finset.range 4, ↑(Nat.choose 3 q) * s ^ (3 - q) * t ^ q * Pq i c q w k a b
  obtain rfl : s = 1 - t := by linarith only [e]
  --> ⊢ Pt (if c = 0 then kn 1 else (1 - t) * lo i c + t * kn (c + 1)) (pc c ((1 - t) * lo i c + t * kn (c + 1))) = fun w k a b => ∑ q ∈ Finset.range 4, ↑(Nat.choose 3 q) * (1 - t) ^ (3 - q) * t ^ q * Pq i c q w k a b
  ext w k a b; simp only [Pt, pc, Pq, bw, Finset.sum_range_succ]
  --> w k a b : ℕ  ⊢ (long)
  split_ifs <;> simp [bern, Nat.choose] <;> ring

lemma kn_le {c d} (l : c ≤ d) (h : d ≤ NC) : kn c ≤ kn d := by
  rcases l.eq_or_lt with rfl | l
  --> l : c ≤ c;  h : c ≤ NC  ⊢ kn c ≤ kn c
  · rfl
  --> l : c < d
  obtain ⟨d, rfl⟩ := Nat.exists_eq_add_one.2 (by omega : 0 < d)
  --> l✝ : c ≤ d + 1;  h : d + 1 ≤ NC;  l : c < d + 1  ⊢ kn c ≤ kn (d + 1)
  exact ((f_kn F).2.2 d h c l).le
lemma γ_zero (a b n) (h : kn NC ≤ n) : γ a b n = 0 ∧ γ' a b n = 0 := by
  constructor <;> exact Finset.sum_eq_zero fun j hj => by simp [(kn_le F (Finset.mem_range.1 hj) le_rfl).trans h]

/-- The certificate at crowding `n`. -/
theorem cert {n : ℝ} (n0 : 0 ≤ n) (n1 : n ≤ kn NC) : ∃ (p : ℕ → ℕ → ℕ → ℝ) (ν : ℝ), 0 < ν ∧ ν ≤ kn NC ∧ (∀ b, p 0 0 b = wt b) ∧ p 1 = (γ · · n) ∧ p 2 = (γ' · · n) ∧
    (∀ l, ∃ z : ℝ, ∀ a b, p (l + 5) a b = 0.99997 * (2 * z - z ^ 2 * (oA l + oB l * n)) * ∑ q ∈ Finset.range 5, vv l q a * vv l q b) ∧
    (n = ν ∨ n ≤ ν ∧ OK Del kp (Pt ν p) Vnone) ∧
    ∀ z : Space, Numerics.bf 0 (sq2 z) ≤ n → ∃ w, uf 0 (sq2 z) + w ≤ utot z ∧ ∃ l, l ≠ 0 ∧ OK Del kp (Pt ν p) (Vt l ‖z‖ (fun f o => Fm f o (sq2 z)) w) := by
  obtain ⟨c0, k0, k1⟩ := f_kn F
  --> c0 : 0 < NC;  k0 : kn 0 = 0;  k1 : ∀ d < NC, ∀ c < d + 1, kn c < kn (d + 1)
  obtain ⟨c, hc, a, b⟩ := cover kn c0 (k0 ▸ n0) n1
  --> c : ℕ;  hc : c < NC;  a : kn c ≤ n;  b : n ≤ kn (c + 1)
  have p1 : 0 < kn 1 := k0 ▸ k1 0 c0 0 one_pos
  have mx (j) (hj : j ∈ Finset.range NC) : max (kn (j + 1) - n) 0 = if c ≤ j then kn (j + 1) - n else 0 := by
    split_ifs with h
    --> h : c ≤ j  ⊢ max (kn (j + 1) - n) 0 = kn (j + 1) - n
    · exact max_eq_left (sub_nonneg.2 (b.trans (kn_le F (by omega) (Finset.mem_range.1 hj))))
    --> h : ¬c ≤ j  ⊢ max (kn (j + 1) - n) 0 = 0
    · exact max_eq_right (sub_nonpos.2 ((kn_le F (by omega) hc.le).trans a))
  refine ⟨pc c n, if c = 0 then kn 1 else n, by split_ifs; exacts [p1, p1.trans_le ((kn_le F (by omega) hc.le).trans a)], by split_ifs; /-> h✝ : c = 0  ⊢ kn 1 ≤ kn NC -/ exacts [kn_le F c0 le_rfl, n1],
    by simp [pc, co], ?_, ?_, fun l => ⟨zeta c l, fun a b => by simp [pc, co]; ring⟩, ?_, fun z hz => ?_⟩
  --> ⊢ pc c n 1 = fun x1 x2 => γ x1 x2 n
  · ext a b; simp only [pc, co, one_ne_zero, ↓reduceIte, spl, γ, Finset.sum_mul, ← Finset.sum_add_distrib]
    --> a b : ℕ
    --> ⊢ ∑ x ∈ Finset.range NC, ((if c ≤ x then gam x a b * kn (x + 1) ^ 2 else 0) + (if c ≤ x then gam x a b * -(2 * kn (x + 1)) else 0) * n + (if c ≤ x then gam x a b * if 2 = 0 then kn (x + 1) ^ 2 else if 2 = 1 then -(2 * kn (x + 1)) else 1 else 0) * n ^ 2) = ∑ j ∈ Finset.range NC, gam j a b * max (kn (j + 1) - n) 0 ^ 2
    refine Finset.sum_congr rfl fun j hj => ?_
    --> j : ℕ;  hj : j ∈ Finset.range NC
    --> ⊢ (if c ≤ j then gam j a b * kn (j + 1) ^ 2 else 0) + (if c ≤ j then gam j a b * -(2 * kn (j + 1)) else 0) * n + (if c ≤ j then gam j a b * if 2 = 0 then kn (j + 1) ^ 2 else if 2 = 1 then -(2 * kn (j + 1)) else 1 else 0) * n ^ 2 = …
    rw [mx j hj]; by_cases h : c ≤ j <;> simp [h]; /-> h : c ≤ j  ⊢ gam j a b * kn (j + 1) ^ 2 + -(gam j a b * (2 * kn (j + 1)) * n) + gam j a b * n ^ 2 = gam j a b * (kn (j + 1) - n) ^ 2 -/ ring
  --> ⊢ pc c n 2 = fun x1 x2 => γ' x1 x2 n
  · ext a b; simp only [pc, co, Nat.reduceEqDiff, one_ne_zero, ↓reduceIte, spl, γ', Finset.sum_mul, Finset.mul_sum, zero_mul, add_zero, ← Finset.sum_add_distrib]
    --> a b : ℕ
    --> ⊢ ∑ x ∈ Finset.range NC, ((if c ≤ x then gam x a b * -(2 * kn (x + 1)) else 0) + (2 * if c ≤ x then gam x a b * 1 else 0) * n) = ∑ j ∈ Finset.range NC, gam j a b * (2 * max (kn (j + 1) - n) 0 * -1)
    refine Finset.sum_congr rfl fun j hj => ?_
    --> j : ℕ;  hj : j ∈ Finset.range NC
    --> ⊢ (if c ≤ j then gam j a b * -(2 * kn (j + 1)) else 0) + (2 * if c ≤ j then gam j a b * 1 else 0) * n = …
    rw [mx j hj]; /-> ⊢ … = gam j a b * ((2 * if c ≤ j then kn (j + 1) - n else 0) * -1) -/ split_ifs <;> ring
  --> ⊢ (n = if c = 0 then kn 1 else n) ∨ (n ≤ if c = 0 then kn 1 else n) ∧ OK Del kp (Pt (if c = 0 then kn 1 else n) (pc c n)) Vnone
  · by_cases h : c = 0
    --> h : c = 0
    · exact .inr ⟨by simpa [h] using b, cell_ok F (i := NR + 1) (by omega) hc (by omega)
        ⟨fun s => if s = 0 then 1 else 0, fun s => by positivity, by simp, fun a f => by simp only [boole_mul, Finset.sum_ite_eq']; simp [VV, Vnone, show Numerics.td = tO from rfl]⟩ (by simpa [lo] using a) b⟩
    --> h : ¬c = 0
    · simp [h]
  --> z : Space;  hz : Numerics.bf 0 (sq2 z) ≤ n
  --> ⊢ ∃ w, uf 0 (sq2 z) + w ≤ utot z ∧ ∃ l, l ≠ 0 ∧ OK Del kp (Pt (if c = 0 then kn 1 else n) (pc c n)) …
  obtain ⟨-, -, -, -, -, t0, t1, t2, -⟩ := f_wt F
  --> t0 : 0 < tau;  t1 : 5 ≤ Rt;  t2 : Rt ≤ Rm
  rcases le_or_gt Rm ‖z‖ with l | l
  --> l : Rm ≤ ‖z‖
  · exact ⟨tau / ‖z‖ ^ 6, by simp [utot, t2.trans l, div_eq_mul_inv], ‖z‖, by linarith, cell_ok F (by omega) hc (by omega) (encl_tail F l) (by simpa [lo] using a) b⟩
  --> l : ‖z‖ < Rm
  have r : rr 0 ≤ ‖z‖ := le_of_not_gt fun h => by linarith [(f_rc F).2.1, bf_anti (sq2_nonneg z) (pow_le_pow_left₀ (norm_nonneg z) h.le 2)]
  obtain ⟨i, hi, r1, r2⟩ := cover rr (n := NR) (Nat.pos_of_ne_zero fun h => by rw [Rm, h] at l; linarith) r l.le
  --> i : ℕ;  hi : i < NR;  r1 : rr i ≤ ‖z‖;  r2 : ‖z‖ ≤ rr (i + 1)
  obtain ⟨p, -, s0⟩ := (f_rr F).1 i hi
  --> p : 0 < rr i;  s0 : 0 < sc i
  have := p.trans_le r1
  --> this : 0 < ‖z‖
  refine ⟨_, add_le_add le_rfl ?_, _, s0.ne', cell_ok F (by omega) hc (by omega) (encl_finite F hi r1 r2)
    (by rw [lo, if_pos hi]; exact max_le a ((bf_anti (sq2_nonneg z) (pow_le_pow_left₀ (norm_nonneg z) r2 2)).trans hz)) b⟩
  --> ⊢ (if Rt ≤ rr i then tau / rr (i + 1) ^ 6 else 0) ≤ tau * if Rt ≤ ‖z‖ then 1 / ‖z‖ ^ 6 else 0
  by_cases h : Rt ≤ rr i
  --> h : Rt ≤ rr i
  · rw [if_pos h, if_pos (h.trans r1), mul_one_div]; /-> ⊢ tau / rr (i + 1) ^ 6 ≤ tau / ‖z‖ ^ 6 -/ gcongr
  --> h : ¬Rt ≤ rr i
  · rw [if_neg h]; /-> ⊢ 0 ≤ tau * if Rt ≤ ‖z‖ then 1 / ‖z‖ ^ 6 else 0 -/ positivity
end

end Gas
end

noncomputable section
namespace Gas
open MeasureTheory Set Filter Topology Real Function
open scoped ContDiff RealInnerProductSpace

/-! ## The inequality for one electron, in any configuration -/
section
open Numerics (kk kp wt sg sm TT om hs hw tau Rt rc NC kn Del sb ww Wc Hc tk uf mu uint uzero Fm oA oB vv)
open Matrix (vecMulVec_apply)
variable {N : ℕ}

lemma dot_sq2 (z : Space) : (z : V3) ⬝ᵥ z = sq2 z := by simp only [dotProduct, sq2, nsq, ← sq]
lemma nv_eq (f : ℕ → ℕ → ℝ → ℝ) (z : Space) : nv (fun a o => f a o (sq2 z)) z = fun a c => rv (f a) c z := by ext a c; simp [nv, rv]; /-> a : ℕ;  c : Fin 3  ⊢ 2 * f a 1 (sq2 z) * z.ofLp c = f a 1 (sq2 z) * (2 * z.ofLp c) -/ ring
lemma nR_eq (f : ℕ → ℕ → ℝ → ℝ) (z : Space) : nR (fun a o => f a o (sq2 z)) z = fun a c d => rR (f a) c d z := by
  ext a c d; simp [nR, rR, dot_sq2, vecMulVec_apply, Matrix.one_apply, third]; /-> a : ℕ;  c d : Fin 3  ⊢ 4 * f a 2 (sq2 z) * (z.ofLp c * z.ofLp d - if c = d then sq2 z / 3 else 0) = f a 2 (sq2 z) * (4 * (z.ofLp c * z.ofLp d - if c = d then 3⁻¹ * sq2 z else 0)) -/ split_ifs <;> ring
lemma nl_eq (f : ℕ → ℕ → ℝ → ℝ) (z : Space) : nl (fun a o => f a o (sq2 z)) z = fun a => rl (f a) z := by ext a; simp [nl, rl, dot_sq2]; /-> a : ℕ  ⊢ 6 * f a 1 (sq2 z) + 4 * sq2 z * f a 2 (sq2 z) = f a 1 (sq2 z) * 6 + f a 2 (sq2 z) * (4 * sq2 z) -/ ring
lemma nd_eq (f : ℕ → ℕ → ℝ → ℝ) (z : Space) : nd (fun a o => f a o (sq2 z)) z = fun a c => rd (f a) c z := by ext a c; /-> a : ℕ;  c : Fin 3  ⊢ nd (fun a o => f a o (sq2 z)) z.ofLp a c = rd (f a) c z -/ simp [nd, rd, dot_sq2]

def Mix (n : ℕ) (F : ℝ → ℝ) (w : ℕ → ℕ → ℝ) (s : ℕ → ℝ) (g : ℝ) : ℝ := mix F (fun p a : Fin n => w p a) (fun a => s a) g
lemma Mix_eq (n F w s g) (c : ℝ) : c * Mix n F w s g =
    ∑ a ∈ Finset.range n, ∑ b ∈ Finset.range n, (c * ∑ p ∈ Finset.range n, w p a * w p b) * F (s a + s b - g) := by
  simp only [Mix, mix, Finset.sum_range, Finset.mul_sum, Finset.sum_mul, mul_assoc]
  --> ⊢ ∑ x, ∑ x_1, ∑ i, c * (w ↑x ↑x_1 * (w ↑x ↑i * F (s ↑x_1 + s ↑i - g))) = ∑ i, ∑ i_1, ∑ x, c * (w ↑x ↑i * (w ↑x ↑i_1 * F (s ↑i + s ↑i_1 - g)))
  rw [Finset.sum_comm]; /-> ⊢ ∑ y, ∑ x, ∑ i, c * (w ↑x ↑y * (w ↑x ↑i * F (s ↑y + s ↑i - g))) = … -/ exact Finset.sum_congr rfl fun _ _ => Finset.sum_comm
/-- The smooth part of the pair potential, as a linear combination of smeared Coulomb potentials `V` and Gaussians `K`. -/
def comb (V K : ℝ → ℝ) : ℝ := (∑ a ∈ Finset.range 13, ∑ b ∈ Finset.range 13, Hc a b * V (hs a + hs b - 0))
  + (∑ a ∈ Finset.range 5, ∑ b ∈ Finset.range 5, Wc 0 a b * V (sb 0 a + sb 0 b - sg 0)) + ∑ a ∈ Finset.range 5, ∑ b ∈ Finset.range 5, Wc 1 a b * K (sb 1 a + sb 1 b - sg 1)
lemma comb_eq (V K) : comb V K = 1 * Mix 13 V hw hs 0 + 4 * π * Mix 5 V (ww 0) (sb 0) (sg 0) + 32 * π ^ 2 / 3 * Mix 5 K (ww 1) (sb 1) (sg 1) := by
  simp only [Mix_eq]; /-> ⊢ comb V K = ∑ a ∈ Finset.range 13, ∑ b ∈ Finset.range 13, (1 * ∑ p ∈ Finset.range 13, hw p a * hw p b) * V (hs a + hs b - 0) + ∑ a ∈ Finset.range 5, ∑ b ∈ Finset.range 5, (4 * π * ∑ p ∈ Finset.range 5, ww 0 p a * ww 0 p b) * V (sb 0 a + sb 0 b - sg 0) + ∑ a ∈ Finset.range 5, ∑ b ∈ Finset.range 5, (32 * π ^ 2 / 3 * ∑ p ∈ Finset.range 5, ww 1 p a * ww 1 p b) * K (sb 1 a + sb 1 b - sg 1) -/ simp only [comb, Hc, Wc, one_mul, one_ne_zero, ↓reduceIte]
lemma comb_sub (V K V' K') : comb (fun s => V s - V' s) (fun s => K s - K' s) = comb V K - comb V' K' := by
  simp only [comb, mul_sub, Finset.sum_sub_distrib]; ring
lemma comb_mul (V K) (c) : comb (fun s => c * V s) (fun s => c * K s) = c * comb V K := by simp only [comb, mul_left_comm _ c, ← Finset.mul_sum]; ring
lemma comb_sum {ι : Type} [Fintype ι] (V K : ι → ℝ → ℝ) : comb (fun s => ∑ i, V i s) (fun s => ∑ i, K i s) = ∑ i, comb (V i) (K i) := by
  simp only [comb, Finset.sum_add_distrib, Finset.mul_sum, Finset.sum_comm (s := (.univ : Finset ι))]
lemma comb_const (c) : comb (fun _ => c) (fun _ => 0) = mu * c := by simp only [comb, mu, ← Finset.sum_mul]; /-> ⊢ (∑ i ∈ Finset.range 13, ∑ i_1 ∈ Finset.range 13, Hc i i_1) * c + (∑ i ∈ Finset.range 5, ∑ i_1 ∈ Finset.range 5, Wc 0 i i_1) * c + (∑ i ∈ Finset.range 5, ∑ i_1 ∈ Finset.range 5, Wc 1 i i_1) * 0 = (∑ a ∈ Finset.range 13, ∑ b ∈ Finset.range 13, Hc a b + ∑ a ∈ Finset.range 5, ∑ b ∈ Finset.range 5, Wc 0 a b) * c -/ ring

def crowd (i : Fin N) (x : Conf N) : ℝ := ∑ j : Ot i, Numerics.bf 0 (sq2 (x i - x j))
def row (L : ℝ) (i : Fin N) (x : Conf N) (l p : ℕ) (op : (ℕ → ℝ → ℝ) → Space → ℝ) : ℝ := ∑ m : Fin 5, ww l p m * Fl ρ L x (op (vf (sb l m))) (x i)
def Hil (L : ℝ) (i : Fin N) (x : Conf N) (l : ℕ) (op : (ℕ → ℝ → ℝ) → Space → ℝ) : ℝ := (∑ p : Fin 5, row L i x l p op ^ 2) / (oA l + oB l * crowd i x)
def Hils (L : ℝ) (i : Fin N) (x : Conf N) : ℝ := (∑ c, Hil L i x 0 (rv · c)) + ∑ c, ∑ d, Hil L i x 1 (rR · c d)
lemma crowd_nn (i : Fin N) (x) : 0 ≤ crowd i x := Finset.sum_nonneg fun _ _ => (bf_pos (sq2_nonneg _)).le
lemma le_crowd (i : Fin N) (x) (j : Ot i) : Numerics.bf 0 (sq2 (x i - x j)) ≤ crowd i x :=
  Finset.single_le_sum (f := fun j : Ot i => Numerics.bf 0 (sq2 (x i - x j))) (fun _ _ => (bf_pos (sq2_nonneg _)).le) (Finset.mem_univ j)

/-- Smooth versions of the radial profiles. -/
structure Prof (f : ℕ → ℕ → ℝ → ℝ) (r : ℝ) : Prop where
  fam : ∀ a, Fam (f a)
  reg : Reg (f 0) r
  eq : ∀ a o u, r ^ 2 < u → f a o u = Fm a o u
  small : 2 * r ≤ Numerics.rr 0
  one : ∀ u, ∃ v, 0 < v ∧ u ≤ v ∧ v ≤ max u (r ^ 2) ∧ f 1 0 u = Numerics.bf 0 v

variable (F : Facts)
include F
lemma prof_exists : ∃ f r, Prof f r := by
  have p : 0 < min 1 (Numerics.rr 0 / 2) := by have := (f_rc F).1; /-> this : 0 < Numerics.rr 0 -/ positivity
  choose f a b c using fun a => regularise (famB_Fm F a).1 (pow_pos p 2)
  --> f : ℕ → ℕ → ℝ → ℝ;  a : ∀ (a : ℕ), Fam (f a)
  --> b : ∀ (a o : ℕ) (u : ℝ), min 1 (Numerics.rr 0 / 2) ^ 2 < u → f a o u = Fm a o u
  --> c : ∀ (a : ℕ) (u : ℝ), ∃ v, 0 < v ∧ u ≤ v ∧ v ≤ max u (min 1 (Numerics.rr 0 / 2) ^ 2) ∧ f a 0 u = Fm a 0 v
  exact ⟨f, _, a, ⟨a 0, p, min_le_left _ _, b 0⟩, b, by linarith [min_le_right 1 (Numerics.rr 0 / 2)], c 1⟩
lemma comb_congr {V K V' K'} (h : ∀ s, 0 < s → V s = V' s) (k : ∀ s, K s = K' s) : comb V K = comb V' K' := by
  simp only [comb, k]; congr 2 <;> refine Finset.sum_congr rfl fun a ha => Finset.sum_congr rfl fun b hb => ?_ <;> rw [Finset.mem_range] at ha hb
  --> a : ℕ;  ha : a < 13;  b : ℕ;  hb : b < 13
  --> ⊢ Hc a b * V (hs a + hs b - 0) = Hc a b * V' (hs a + hs b - 0)
  exacts [by rw [h _ (hs_ok F ha hb).1], by rw [h _ (sb_ok F two_pos ha hb).1]]
lemma uf_eq (u) : uf 0 u = comb (Sf · 0 u) (0 - Kf · 0 u) - tk * Kf 1 0 u := by
  rw [comb_congr F (V' := (Numerics.Sf · 0 u)) (fun s h => by rw [nSf h]) fun _ => rfl]
  --> ⊢ uf 0 u = (comb (fun x => Numerics.Sf x 0 u) fun x => 0 - Kf x 0 u) - tk * Kf 1 0 u
  simp only [uf, comb, nKf, zero_sub, mul_neg, Finset.sum_neg_distrib]; ring
lemma uzero_eq : uzero = -(comb (vR · 0) (KR · 0) + tk * KR 1 0) := by
  rw [comb_congr F (V' := (Numerics.vf · 0 0)) (fun s h => by simp [nvf h, vR]) fun _ => rfl]; /-> ⊢ uzero = -((comb (fun x => Numerics.vf x 0 0) fun x => KR x 0) + tk * KR 1 0) -/ simp only [uzero, comb, nKf, KR, sq2_zero]
lemma uf_split (z) : uf 0 (sq2 z) = mu * (1 / ‖z‖) - (comb (vR · z) (KR · z) + tk * KR 1 z) := by
  simp only [uf_eq F, Sf, comb_sub, comb_const, cf_zero, sub_sub]
lemma hs_pos (a : Fin 13) : 0 < 2 * hs a := by linarith [f_hs F a a.2]
lemma nc_pos : 0 < kn NC := (bf_pos (sq_nonneg _)).trans (f_rc F).2.2.2.1

lemma utot_ge {z : Space} (z0 : z ≠ 0) : wt 3 ≤ utot z ∨ wt 3 / kn NC * Numerics.bf 0 (sq2 z) ≤ utot z := by
  obtain ⟨w0, -, -, t0, m0, τ0, R0, -⟩ := f_wt F
  --> w0 : wt 0 = 1;  t0 : 0 < wt 3;  m0 : 0 < mu;  τ0 : 0 < tau;  R0 : 5 ≤ Rt
  rcases le_or_gt (Numerics.bf 0 (sq2 z)) (kn NC) with l | l
  --> l : Numerics.bf 0 (sq2 z) ≤ kn NC
  · obtain ⟨p, ν, ν0, ν1, p0, p1, p2, -, -, ok⟩ := cert F (nc_pos F).le le_rfl
    --> p : ℕ → ℕ → ℕ → ℝ;  ν : ℝ;  ν0 : 0 < ν;  ν1 : ν ≤ kn NC;  p0 : ∀ (b : ℕ), p 0 0 b = wt b
    --> p1 : p 1 = fun x1 x2 => γ x1 x2 (kn NC);  p2 : p 2 = fun x1 x2 => γ' x1 x2 (kn NC)
    --> ok : ∀ (z : Space), Numerics.bf 0 (sq2 z) ≤ kn NC → ∃ w, uf 0 (sq2 z) + w ≤ utot z ∧ ∃ l, l ≠ 0 ∧ OK Del kp (Pt ν p) (Vt l ‖z‖ (fun f o => Fm f o (sq2 z)) w)
    obtain ⟨w, le, s, s0, ok⟩ := ok z l
    --> w : ℝ;  le : uf 0 (sq2 z) + w ≤ utot z;  s : ℝ;  s0 : s ≠ 0
    --> ok : OK Del kp (Pt ν p) (Vt s ‖z‖ (fun f o => Fm f o (sq2 z)) w)
    have := TF_nonneg _ _ _ _ 0 0 0 0 0 0 z s0 ok fun _ => by simp [Tl]
    --> this : 0 ≤ TF Del kp p (fun f o => Fm f o (sq2 z)) z.ofLp 0 0 0 0 0 0 ν w
    simp [s7, TF, Phi, Lin, Pair, fr, p0, p1, p2, γ_zero F _ _ _ le_rfl, w0, Fm] at this
    --> this : Numerics.bf 0 (sq2 z) * wt 3 ≤ ν * (uf 0 (sq2 z) + w)
    have b := bf_pos (sq2_nonneg z)
    --> b : 0 < Numerics.bf 0 (sq2 z)
    right; grw [← le, ← ν1]; rw [div_mul_eq_mul_div, div_le_iff₀ ν0]; /-> ⊢ wt 3 * Numerics.bf 0 (sq2 z) ≤ (uf 0 (sq2 z) + w) * ν -/ linarith only [this]
  --> l : kn NC < Numerics.bf 0 (sq2 z)
  have r : ‖z‖ ≤ rc := le_of_not_gt fun h => by linarith [(f_rc F).2.2.2.1, bf_anti (v := sq2 z) (sq_nonneg _) (pow_le_pow_left₀ (f_rc F).2.2.1.le h.le 2)]
  have pd {f w} (h : Rep f w 0) (n : ∀ k, 0 ≤ w k) : f z ≤ f 0 := (h.2 z).le (h.2 0) fun k => mul_le_mul_of_nonneg_left (by simpa using cos_le_one _) (n k)
  have n1 {n} (w : Fin n → Fin n → ℝ) (s g k) : 0 ≤ mix (ks · k) w s g := nonneg_of_mul_nonneg_left (by rw [mix_ks]; positivity) (ks_pos g k)
  have n2 {n} (w : Fin n → Fin n → ℝ) (s g k) : 0 ≤ mix (ws · k) w s g := by rw [mix_ws]; /-> ⊢ 0 ≤ 4 * π / sq2 k * mix (fun x => ks x k) w s g -/ exact mul_nonneg (by unfold sq2; positivity) (n1 ..)
  refine .inl ((f_rc F).2.2.2.2.trans (le_add_of_le_of_nonneg ?_ (by positivity)))
  --> ⊢ mu / rc + uzero ≤ uf 0 (sq2 z)
  rw [uf_split F, uzero_eq F, comb_eq, comb_eq, mul_one_div, ← sub_eq_add_neg, tk]
  --> ⊢ mu / rc - (1 * Mix 13 (fun x => vR x 0) hw hs 0 + 4 * π * Mix 5 (fun x => vR x 0) (ww 0) (sb 0) (sg 0) + 32 * π ^ 2 / 3 * Mix 5 (fun x => KR x 0) (ww 1) (sb 1) (sg 1) + 401 * tau / Rt ^ 3 * KR 1 0) ≤ mu / ‖z‖ - (1 * Mix 13 (fun x => vR x z) hw hs 0 + 4 * π * Mix 5 (fun x => vR x z) (ww 0) (sb 0) (sg 0) + 32 * π ^ 2 / 3 * Mix 5 (fun x => KR x z) (ww 1) (sb 1) (sg 1) + 401 * tau / Rt ^ 3 * KR 1 z)
  gcongr _ / ?_ - (_ * ?_ + _ * ?_ + _ * ?_ + _ * ?_)
  --> ⊢ Mix 13 (fun x => vR x z) hw hs 0 ≤ Mix 13 (fun x => vR x 0) hw hs 0
  exacts [pd (rep_mix rep_v _ (hs_pos F)) (n2 _ _ _), pd (rep_mix rep_v _ fun _ => sb_gt F two_pos _) (n2 _ _ _),
    pd (rep_mix rep_K _ fun _ => sb_gt F one_lt_two _) (n1 _ _ _), pd (rep_K one_pos) fun k => (ks_pos _ k).le]
lemma utot_nn {z : Space} (z0 : z ≠ 0) : 0 ≤ utot z := by
  have := (f_wt F).2.2.2.1; have := nc_pos F; have := bf_pos (sq2_nonneg z)
  --> this✝¹ : 0 < wt 3;  this✝ : 0 < kn NC;  this : 0 < Numerics.bf 0 (sq2 z)
  rcases utot_ge F z0 with h | h <;> exact le_trans (by positivity) h

lemma oAB {l} (h : l < 2) : 0 < oA l ∧ 0 < oB l := by have := (f_sg F l h).1; simp only [oA, oB, nKf, Kf, pow_zero]; /-> this : 0 < sg l  ⊢ 0 < (2 * √π * √(sg l))⁻¹ ^ 3 * 1 * rexp (-(4 * sg l)⁻¹ * 0) ∧ 0 < (2 * √π * √(sg l))⁻¹ ^ 3 * 1 * rexp (-(4 * sg l)⁻¹ * (20 * sg l - 1)) * (20 * sg l) ^ 5 -/ constructor <;> positivity
lemma den_pos {l} (h : l < 2) (i : Fin N) (x) : 0 < oA l + oB l * crowd i x := add_pos_of_pos_of_nonneg (oAB F h).1 (mul_nonneg (oAB F h).2.le (crowd_nn i x))
lemma Hil_nn {l} (h : l < 2) (L) (i : Fin N) (x op) : 0 ≤ Hil L i x l op := div_nonneg (by positivity) (den_pos F h i x).le
lemma Hil_le (L) (i : Fin N) (x c) : Hil L i x 0 (rv · c) ≤ Hils L i x :=
  le_add_of_le_of_nonneg (Finset.single_le_sum (f := fun c => Hil L i x 0 (rv · c)) (fun _ _ => Hil_nn F two_pos ..) (Finset.mem_univ c))
    (Finset.sum_nonneg fun _ _ => Finset.sum_nonneg fun _ _ => Hil_nn F one_lt_two ..)
lemma Hils_sum (L) (x : Conf N) : ∑ i, Hils L i x ≤ comb (fun s => En ρ L x (vR s)) fun s => En ρ L x (KR s) := by
  have ov {l} (h : l < 2) (i) : ∑ j, KR (sg l) (x i - x j) ≤ oA l + oB l * crowd i x := by
    have s := (f_sg F l h).1
    --> s : 0 < sg l
    rw [Fintype.sum_eq_add_sum_subtype_ne _ i, crowd, Finset.mul_sum]; refine add_le_add (by simp [oA, nKf, KR]) (Finset.sum_le_sum fun j _ => ?_)
    --> j : { i_1 // i_1 ≠ i };  x✝ : j ∈ Finset.univ
    --> ⊢ KR (sg l) (x i - x ↑j) ≤ oB l * Numerics.bf 0 (sq2 (x i - x ↑j))
    have u0 := sq2_nonneg (x i - x j); rw [KR]; generalize sq2 (x i - x j) = u at *
    --> u : ℝ;  u0 : 0 ≤ u  ⊢ Kf (sg l) 0 u ≤ oB l * Numerics.bf 0 u
    have k := Kf_nn (sg l) (20 * sg l - 1)
    --> k : 0 ≤ Kf (sg l) 0 (20 * sg l - 1)
    rw [oB, nKf, Kf_decay _ _ (20 * sg l - 1) u, bf0, mul_comm, mul_assoc]; gcongr _ * ?_
    --> ⊢ rexp (-(4 * sg l)⁻¹ * (u - (20 * sg l - 1))) ≤ (20 * sg l) ^ 5 * (1 / (1 + u) ^ 5)
    calc _ = (exp ((1 + u) / (20 * sg l) - 1) ^ 5)⁻¹ := by rw [← exp_nat_mul, ← exp_neg]; congr 1; field_simp; /-> ⊢ -(20 * (u - (sg l * 20 - 1))) = -(4 * ↑5 * (1 + u - sg l * 20)) -/ ring
      _ ≤ (((1 + u) / (20 * sg l)) ^ 5)⁻¹ := by gcongr; /-> ⊢ (1 + u) / (20 * sg l) ≤ rexp ((1 + u) / (20 * sg l) - 1) -/ linarith [add_one_le_exp ((1 + u) / (20 * sg l) - 1)]
      _ = _ := by field_simp
  have lin {n} {P G : ℝ → Space → ℝ} (h : ∀ {s}, 0 < s → Rep (P s) (G s) 0) (w : Fin n → Fin n → ℝ) {s : Fin n → ℝ} {g : ℝ} (hs : ∀ a, g < 2 * s a) (c : ℝ) :
      (En ρ L x fun z => c * mix (P · z) w s g) = c * mix (fun s => En ρ L x (P s)) w s g :=
    by
    have a := ((rep_mix (F := P) (G := G) h w hs).mul c).en ρ L x
    --> a : HI (fun k => c * mix (fun x => G x k) w s g * Sk ρ L x k) (En ρ L x fun z => c * mix (fun x => P x z) w s g)
    have b := (HI.sum fun p => HI.sum fun a => HI.sum fun b => ((h (s := s a + s b - g) (by linarith only [hs a, hs b])).en ρ L x).mul (w p a * w p b)).mul c
    --> b : HI (fun x_1 => c * ∑ i, ∑ i_1, ∑ i_2, w i i_1 * w i i_2 * (G (s i_1 + s i_2 - g) x_1 * Sk ρ L x x_1)) (c * ∑ i, ∑ i_1, ∑ i_2, w i i_1 * w i i_2 * En ρ L x (P (s i_1 + s i_2 - g)))
    exact a.uniq b fun k => by simp only [mix, mul_assoc, Finset.sum_mul]
  have g {l} (h : l < 2) (a : Fin 5) := sb_gt F h a
  --> g : ∀ {l : ℕ}, l < 2 → ∀ (a : Fin 5), sg l < 2 * sb l ↑a
  rw [comb_eq]
  --> ⊢ ∑ i, Hils L i x ≤ 1 * Mix 13 (fun s => En ρ L x (vR s)) hw hs 0 + 4 * π * Mix 5 (fun s => En ρ L x (vR s)) (ww 0) (sb 0) (sg 0) + 32 * π ^ 2 / 3 * Mix 5 (fun s => En ρ L x (KR s)) (ww 1) (sb 1) (sg 1)
  refine le_trans ?_ (add_le_add (add_le_add (lin (P := vR) rep_v (fun p a : Fin 13 => hw p a) (hs_pos F) 1).le
    (lin (P := vR) rep_v (fun p a : Fin 5 => ww 0 p a) (g two_pos) (4 * π)).le) (lin (P := KR) rep_K (fun p a : Fin 5 => ww 1 p a) (g one_lt_two) (32 * π ^ 2 / 3)).le)
  --> ⊢ ∑ i, Hils L i x ≤ ((En ρ L x fun z => 1 * mix (fun x => vR x z) (fun p a => hw ↑p ↑a) (fun a => hs ↑a) 0) + En ρ L x fun z => 4 * π * mix (fun x => vR x z) (fun p a => ww 0 ↑p ↑a) (fun a => sb 0 ↑a) (sg 0)) + En ρ L x fun z => 32 * π ^ 2 / 3 * mix (fun x => KR x z) (fun p a => ww 1 ↑p ↑a) (fun a => sb 1 ↑a) (sg 1)
  simp only [one_mul]
  --> ⊢ ∑ i, Hils L i x ≤ ((En ρ L x fun z => …) + …) + …
  have b0 := bessel0 ρ L x (fun p a : Fin 13 => hw p a) (hs_pos F)
  --> b0 : 0 ≤ En ρ L x fun z => mix (fun x => vR x z) (fun p a => hw ↑p ↑a) (fun a => hs ↑a) 0
  have b1 := bessel1 ρ L x (fun p a : Fin 5 => ww 0 p a) (f_sg F 0 two_pos).1 (g two_pos) (ov two_pos)
  --> b1 : ∑ i, (∑ c, ∑ p, (∑ a, ww 0 ↑p ↑a * Fl ρ L x (D (ev c) (vR (sb 0 ↑a))) (x i)) ^ 2) / (oA 0 + oB 0 * crowd i x) ≤ En ρ L x fun z => 4 * π * mix (fun x => vR x z) (fun p a => ww 0 ↑p ↑a) (fun a => sb 0 ↑a) (sg 0)
  have b2 := bessel2 ρ L x (fun p a : Fin 5 => ww 1 p a) (f_sg F 1 one_lt_two).1 (g one_lt_two) (ov one_lt_two)
  --> b2 : ∑ i, (∑ b, ∑ c, ∑ p, (∑ a, ww 1 ↑p ↑a * Fl ρ L x (TH b c (vR (sb 1 ↑a))) (x i)) ^ 2) / (oA 1 + oB 1 * crowd i x) ≤ En ρ L x fun z => 32 * π ^ 2 / 3 * mix (fun x => KR x z) (fun p a => ww 1 ↑p ↑a) (fun a => sb 1 ↑a) (sg 1)
  simp only [show ∀ s c, D (ev c) (vR s) = rv (vf s) c from fun s => (fam_vf s).d0, show ∀ s c d, TH c d (vR s) = rR (vf s) c d from fun s => (fam_vf s).th] at b1 b2
  --> b1 : ∑ x_1, (∑ x_2, ∑ x_3, (∑ x_4, ww 0 ↑x_3 ↑x_4 * Fl ρ L x (rv (vf (sb 0 ↑x_4)) x_2) (x x_1)) ^ 2) / (oA 0 + oB 0 * crowd x_1 x) ≤ …
  --> b2 : ∑ x_1, (∑ x_2, ∑ x_3, ∑ x_4, (∑ x_5, ww 1 ↑x_4 ↑x_5 * Fl ρ L x (rR (vf (sb 1 ↑x_5)) x_2 x_3) (x x_1)) ^ 2) / (oA 1 + oB 1 * crowd x_1 x) ≤ …
  simp only [Hils, Hil, row, Finset.sum_add_distrib, ← Finset.sum_div]; /-> ⊢ ∑ x_1, (∑ i, ∑ x_2, (∑ x_3, ww 0 ↑x_2 ↑x_3 * Fl ρ L x (rv (vf (sb 0 ↑x_3)) i) (x x_1)) ^ 2) / (oA 0 + oB 0 * crowd x_1 x) + ∑ x_1, (∑ i, ∑ i_1, ∑ x_2, (∑ x_3, ww 1 ↑x_2 ↑x_3 * Fl ρ L x (rR (vf (sb 1 ↑x_3)) i i_1) (x x_1)) ^ 2) / (oA 1 + oB 1 * crowd x_1 x) ≤ … -/ exact add_le_add (le_add_of_nonneg_of_le b0 b1) b2

variable {f : ℕ → ℕ → ℝ → ℝ} {r : ℝ} (P : Prof f r)
include P
lemma nf_cases (L) (i : Fin N) (x) : 0 ≤ nf f L i x ∧ nf f L i x ≤ crowd i x ∧
    (nf f L i x < kn NC → nf f L i x = crowd i x ∧ ∀ j : Ot i, 2 * r < ‖x i - x j‖ ∧ ∀ a o, f a o (sq2 (x i - x j)) = Fm a o (sq2 (x i - x j))) := by
  choose v v0 v1 v2 e using P.one
  --> v : ℝ → ℝ;  v0 : ∀ (u : ℝ), 0 < v u;  v1 : ∀ (u : ℝ), u ≤ v u;  v2 : ∀ (u : ℝ), v u ≤ max u (r ^ 2)
  --> e : ∀ (u : ℝ), f 1 0 u = Numerics.bf 0 (v u)
  have nn (z) : 0 ≤ r0 (f 1) z := by rw [r0, e]; /-> ⊢ 0 ≤ Numerics.bf 0 (v (sq2 z)) -/ exact (bf_pos (v0 _).le).le
  rw [nf, Ft_succ L i 0]
  --> ⊢ 0 ≤ ∑ j, r0 (f 1) (x i - x ↑j) ∧ ∑ j, r0 (f 1) (x i - x ↑j) ≤ crowd i x ∧ (∑ j, r0 (f 1) (x i - x ↑j) < kn NC → ∑ j, r0 (f 1) (x i - x ↑j) = crowd i x ∧ …)
  refine ⟨Finset.sum_nonneg fun _ _ => nn _, Finset.sum_le_sum fun j _ => by rw [r0, e]; exact bf_anti (sq2_nonneg _) (v1 _), fun h => ?_⟩
  --> h : ∑ j, r0 (f 1) (x i - x ↑j) < kn NC
  --> ⊢ ∑ j, r0 (f 1) (x i - x ↑j) = crowd i x ∧ ∀ (j : Ot i), 2 * r < ‖x i - x ↑j‖ ∧ ∀ (a o : ℕ), f a o (sq2 (x i - x ↑j)) = Fm a o (sq2 (x i - x ↑j))
  have p := P.reg.pos; have s := P.small
  --> p : 0 < r;  s : 2 * r ≤ Numerics.rr 0
  have far (j : Ot i) : 2 * r < ‖x i - x j‖ := not_le.1 fun l => by
    --> j : Ot i;  l : ‖x i - x ↑j‖ ≤ 2 * r  ⊢ False
    have a := (Finset.single_le_sum (fun _ _ => nn _) (Finset.mem_univ j)).trans_lt h
    --> a : r0 (f 1) (x i - x ↑j) < kn NC
    rw [r0, e] at a
    --> a : Numerics.bf 0 (v (sq2 (x i - x ↑j))) < kn NC
    linarith [(f_rc F).2.1, bf_anti (v0 _).le ((v2 (sq2 (x i - x j))).trans (max_le (pow_le_pow_left₀ (norm_nonneg _) (l.trans s) 2) (by gcongr; /-> ⊢ r ≤ Numerics.rr 0 -/ linarith)))]
  have q (j : Ot i) (a o) := P.eq a o (sq2 (x i - x j)) (by unfold sq2; gcongr; /-> j : Ot i;  a o : ℕ  ⊢ r < ‖x i - x ↑j‖ -/ linarith [far j])
  --> q : ∀ (j : Ot i) (a o : ℕ), f a o (sq2 (x i - x ↑j)) = Fm a o (sq2 (x i - x ↑j))
  exact ⟨Finset.sum_congr rfl fun j _ => q j 1 0, fun j => ⟨far j, q j⟩⟩

/-- Bessel's fields are combinations of the local ones, apart from the effect of the faces. -/
lemma row_eq {l} (hl : l < 2) (p : Fin 5) (o) {q : Space → ℝ} (cq : Continuous q) (q0 : q 0 = 0) (mean : ∀ s, 0 < s → HI (fun z => f 0 o (sq2 z) * q z - vf s o (sq2 z) * q z) 0) :
    ∃ h, HI h 0 ∧ ∀ N L (i : Fin N) x, nf f L i x < kn NC →
      ∑ a ∈ Finset.range 7, vv l p a * Ft L i a (fun z => f a o (sq2 z) * q z) x = row L i x l p (fun G z => G o (sq2 z) * q z) - Tb L h (x i) := by
  refine ⟨_, (HI.sum fun m : Fin 5 => (mean _ (f_sm F m m.2).1).mul (ρ * ww l p m)).congr (fun _ => rfl) (by simp), fun N L i x h => ?_⟩
  --> N : ℕ;  L : ℝ;  i : Fin N;  x : Conf N;  h : nf f L i x < kn NC
  --> ⊢ … = … - Tb L (fun x => ∑ i, ρ * ww l ↑p ↑i * (f 0 o (sq2 x) * q x - vf (sm ↑i) o (sq2 x) * q x)) (x i)
  have e := fun j => (((nf_cases F P L i x).2.2 h).2 j).2
  --> e : ∀ (j : Ot i) (a o : ℕ), f a o (sq2 (x i - x ↑j)) = Fm a o (sq2 (x i - x ↑j))
  have c := ((P.fam 0).sm o).continuous
  --> c : Continuous (f 0 o)
  have a (m : Fin 5) (G : ℝ → ℝ) : ww l p m * G (sb l m) = ww l p m * G (sm m) := by
    rcases (f_sg F l hl).2.2 p p.2 m m.2 with h | h <;> simp [sb, h]
  have b (s) : ∫ y in cube L, f 0 o (sq2 (x i - y)) * q (x i - y) - vf s o (sq2 (x i - y)) * q (x i - y) = _ :=
    integral_sub (on_cube L (by fun_prop)) (on_cube L (by fun_prop))
  --> b : ∀ (s : ℝ), ∫ (y : Space) in cube L, f 0 o (sq2 (x i - y)) * q (x i - y) - vf s o (sq2 (x i - y)) * q (x i - y) = (∫ (a : Space) in cube L, f 0 o (sq2 (x i - a)) * q (x i - a)) - ∫ (a : Space) in cube L, vf s o (sq2 (x i - a)) * q (x i - a)
  have z (s) : vf s o (sq2 (x i - x i)) * q (x i - x i) = 0 := by simp [q0]
  have g (a) (u) (h : a < 5) : Fm (a + 2) o u = ∑ m : Fin 5, TT a m * (cf o u - vf (sm m) o u) := by
    rw [Fm, if_neg (by omega), if_neg (by omega), if_pos (by omega), Finset.sum_range]
    --> ⊢ ∑ i, TT (a + 2 - 2) ↑i * Numerics.Sf (sm ↑i) o u = ∑ m, TT a ↑m * (cf o u - vf (sm ↑m) o u)
    exact Finset.sum_congr rfl fun m _ => by rw [nSf (f_sm F m m.2).1]; /-> m : Fin 5;  x✝ : m ∈ Finset.univ  ⊢ TT (a + 2 - 2) ↑m * Sf (sm ↑m) o u = TT a ↑m * (cf o u - vf (sm ↑m) o u) -/ rfl
  rw [Tb, integral_finset_sum _ fun _ _ => on_cube L (by fun_prop)]
  --> ⊢ … = … - ∑ i_1, ∫ (a : Space) in cube L, ρ * ww l ↑p ↑i_1 * (f 0 o (sq2 (x i - a)) * q (x i - a) - vf (sm ↑i_1) o (sq2 (x i - a)) * q (x i - a))
  simp only [row, fun m => a m fun s => Fl ρ L x (fun z => vf s o (sq2 z) * q z) (x i), integral_const_mul, b]
  --> ⊢ … = ∑ x_1, ww l ↑p ↑x_1 * Fl ρ L x (fun z => vf (sm ↑x_1) o (sq2 z) * q z) (x i) - ∑ x_1, ρ * ww l ↑p ↑x_1 * ((∫ (a : Space) in cube L, f 0 o (sq2 (x i - a)) * q (x i - a)) - ∫ (a : Space) in cube L, vf (sm ↑x_1) o (sq2 (x i - a)) * q (x i - a))
  simp only [Fl, Nu, Fintype.sum_eq_add_sum_subtype_ne _ i, z, Ft, Tb, e]
  --> ⊢ ∑ x_1 ∈ Finset.range 7, vv l (↑p) x_1 * (∑ x_2, Fm x_1 o (sq2 (x i - x ↑x_2)) * q (x i - x ↑x_2) - bgc x_1 * ∫ (y : Space) in cube L, f x_1 o (sq2 (x i - y)) * q (x i - y)) = ∑ x_1, ww l ↑p ↑x_1 * (0 + ∑ i_1, vf (sm ↑x_1) o (sq2 (x i - x ↑i_1)) * q (x i - x ↑i_1) - ρ * ∫ (y : Space) in cube L, vf (sm ↑x_1) o (sq2 (x i - y)) * q (x i - y)) - …
  simp (disch := norm_num) only [Finset.sum_range_succ, Finset.sum_range_zero, vv, bgc, ww, Nat.reduceEqDiff, Nat.reduceLT, Nat.reduceSub, one_ne_zero, OfNat.ofNat_ne_zero, ↓reduceIte,
    g 0, g 1, g 2, g 3, g 4, show Fm 0 = cf from rfl, Fin.sum_univ_five]
  simp only [add_mul, mul_assoc, sub_mul, Finset.sum_add_distrib, ← Finset.mul_sum, Finset.sum_sub_distrib, Fin.coe_ofNat_eq_mod, Nat.reduceMod]; ring

lemma hil_err {l} (hl : l < 2) (o) {q : Space → ℝ} (cq : Continuous q) (q0 : q 0 = 0) (mean : ∀ s, 0 < s → HI (fun z => f 0 o (sq2 z) * q z - vf s o (sq2 z) * q z) 0) {ε : ℝ} (hε : 0 < ε) :
    ∀ᶠ d in atTop, ∀ N L (i : Fin N) x (ζ : ℝ), x i ∈ core L d → nf f L i x < kn NC →
      (∑ b ∈ Finset.range 7, s7 fun a => (0.99997 * (2 * ζ - ζ ^ 2 * (oA l + oB l * crowd i x)) * ∑ p ∈ Finset.range 5, vv l p a * vv l p b) *
        (Ft L i a (fun z => f a o (sq2 z) * q z) x * Ft L i b (fun z => f b o (sq2 z) * q z) x)) ≤ 0.99999 * Hil L i x l (fun G z => G o (sq2 z) * q z) + ε := by
  choose h I e using fun p => row_eq F P hl p o cq q0 mean
  --> h : Fin 5 → Space → ℝ;  I : ∀ (p : Fin 5), HI (h p) 0
  --> e : ∀ (p : Fin 5) (N : ℕ) (L : ℝ) (i : Fin N) (x : Conf N), nf f L i x < kn NC → ∑ a ∈ Finset.range 7, vv l (↑p) a * Ft L i a (fun z => f a o (sq2 z) * q z) x = (row L i x l ↑p fun G z => G o (sq2 z) * q z) - Tb L (h p) (x i)
  have A0 := (oAB F hl).1
  --> A0 : 0 < oA l
  filter_upwards [eventually_all.2 fun p => Tb_lim (I p) (ε := √(ε * oA l / 500000)) (by positivity)] with d hd N L i x ζ hx hn
  --> d : ℝ;  hd : ∀ (i : Fin 5) (L : ℝ), ∀ z ∈ core L d, |Tb L (h i) z - 0| ≤ √(ε * oA l / 500000);  N : ℕ
  --> L : ℝ;  i : Fin N;  x : Conf N;  ζ : ℝ;  hx : x i ∈ core L d;  hn : nf f L i x < kn NC
  have n0 := den_pos F hl i x; have n1 : oA l ≤ oA l + oB l * crowd i x := le_add_of_nonneg_right (mul_nonneg (oAB F hl).2.le (crowd_nn i x))
  --> n0 : 0 < oA l + oB l * crowd i x
  rw [Hil]; generalize oA l + oB l * crowd i x = n at *
  --> n : ℝ;  n0 : 0 < n;  n1 : oA l ≤ n
  --> ⊢ (∑ b ∈ Finset.range 7, s7 fun a => (0.99997 * (2 * ζ - ζ ^ 2 * n) * …) * …) ≤ 0.99999 * ((∑ p, (row L i x l ↑p fun G z => G o (sq2 z) * q z) ^ 2) / n) + ε
  calc _ = (2 * ζ - ζ ^ 2 * n) * ∑ p : Fin 5, 0.99997 * (∑ a ∈ Finset.range 7, vv l p a * Ft L i a (fun z => f a o (sq2 z) * q z) x) ^ 2 := by
        simp only [s7, sq (∑ _ ∈ _, _), Finset.sum_range (n := 5), Finset.mul_sum, Finset.sum_mul, Finset.sum_comm (s := (.univ : Finset (Fin 5)))]
        --> ⊢ ∑ b ∈ Finset.range 7, ∑ x_1 ∈ Finset.range 7, ∑ i_1, 0.99997 * (2 * ζ - ζ ^ 2 * n) * (vv l (↑i_1) x_1 * vv l (↑i_1) b) * (Ft L i x_1 (fun z => f x_1 o (sq2 z) * q z) x * …) = ∑ x_1 ∈ Finset.range 7, ∑ x_2 ∈ Finset.range 7, ∑ i_1, (2 * ζ - ζ ^ 2 * n) * (0.99997 * (vv l (↑i_1) x_2 * Ft L i x_2 (fun z => f x_2 o (sq2 z) * q z) x * (vv l (↑i_1) x_1 * Ft L i x_1 (fun z => f x_1 o (sq2 z) * q z) x)))
        exact Finset.sum_congr rfl fun _ _ => Finset.sum_congr rfl fun _ _ => Finset.sum_congr rfl fun _ _ => by ring
    _ ≤ 1 / n * ∑ p : Fin 5, (0.99999 * row L i x l p (fun G z => G o (sq2 z) * q z) ^ 2 + ε * n / 5) := by
        gcongr ?_ * ∑ p, ?_ with p
        --> ⊢ 2 * ζ - ζ ^ 2 * n ≤ 1 / n
        · rw [le_div_iff₀ n0]; /-> ⊢ (2 * ζ - ζ ^ 2 * n) * n ≤ 1 -/ linarith only [sq_nonneg (ζ * n - 1)]
        --> p : Fin 5;  a✝ : p ∈ Finset.univ  ⊢ … ≤ … + ε * n / 5
        have := (le_sqrt (abs_nonneg _) (by positivity)).1 (hd p L _ hx); rw [sq_abs] at this; rw [e p N L i x hn]
        --> this : (Tb L (h p) (x i) - 0) ^ 2 ≤ ε * oA l / 500000
        --> ⊢ 0.99997 * (… - Tb L (h p) (x i)) ^ 2 ≤ 0.99999 * (row L i x l ↑p fun G z => G o (sq2 z) * q z) ^ 2 + ε * n / 5
        generalize row L i x l p _ = y; generalize Tb L (h p) (x i) = t at this ⊢
        --> y t : ℝ;  this : (t - 0) ^ 2 ≤ ε * oA l / 500000
        --> ⊢ 0.99997 * (y - t) ^ 2 ≤ 0.99999 * y ^ 2 + ε * n / 5
        linarith only [this, sq_nonneg (y + 49998.5 * t), sq_nonneg t, mul_le_mul_of_nonneg_left n1 hε.le]
    _ = _ := by simp only [Fin.sum_univ_five]; field_simp; ring

abbrev LL (f : ℕ → ℕ → ℝ → ℝ) (L : ℝ) (i : Fin N) (x : Conf N) : ℝ := Lc f L i Del kp (wt 1) (wt 2) (γ · · (nf f L i x)) (γ' · · (nf f L i x)) x
theorem local_bound {ε : ℝ} (hε : 0 < ε) : ∀ᶠ d in atTop, ∀ N L (i : Fin N) x, x i ∈ core L d → (∀ j : Ot i, x i - x j ≠ 0) →
    wt 3 - 12 * ε ≤ LL f L i x + 0.99999 * Hils L i x + ∑ j : Ot i, utot (x i - x j) := by
  filter_upwards [eventually_all.2 fun c => hil_err F P two_pos 1 (q := fun z => 2 * z c) (by fun_prop) (by simp) (fun s h => (P.reg.mean h).1 c) hε,
    eventually_all.2 fun c => eventually_all.2 fun d => hil_err F P one_lt_two 2 (q := fun z => 4 * (z c * z d - third c d * sq2 z)) (by fun_prop) (by simp)
      (fun s h => (P.reg.mean h).2.2 c d) hε, eventually_ge_atTop 1] with d h1 h2 d1 N L i x hx ne
  --> d : ℝ;  d1 : 1 ≤ d;  N : ℕ;  L : ℝ;  i : Fin N;  x : Conf N;  hx : x i ∈ core L d
  --> ne : ∀ (j : Ot i), x i - x ↑j ≠ 0
  obtain ⟨n0, n1, n2⟩ := nf_cases F P L i x
  --> n0 : 0 ≤ nf f L i x;  n1 : nf f L i x ≤ crowd i x
  --> n2 : nf f L i x < kn NC → nf f L i x = crowd i x ∧ ∀ (j : Ot i), 2 * r < ‖x i - x ↑j‖ ∧ ∀ (a o : ℕ), f a o (sq2 (x i - x ↑j)) = Fm a o (sq2 (x i - x ↑j))
  obtain ⟨w0, α0, β0, t0, -⟩ := f_wt F
  --> w0 : wt 0 = 1;  α0 : 0 < wt 1;  β0 : 0 < wt 2;  t0 : 0 < wt 3
  rcases le_or_gt (kn NC) (nf f L i x) with l | l
  --> l : kn NC ≤ nf f L i x
  · have a : LL f L i x = 0 := by simp [LL, Lc, Loc, γ_zero F _ _ _ l, pairM, dA, dB, wA, wB, fr, dotProduct, Matrix.trace]
    have b : wt 3 ≤ ∑ j : Ot i, utot (x i - x j) := by
      by_cases h : ∃ j : Ot i, wt 3 ≤ utot (x i - x j)
      --> h : ∃ j, wt 3 ≤ utot (x i - x ↑j)
      · exact h.elim fun j h => h.trans (Finset.single_le_sum (fun j _ => utot_nn F (ne j)) (Finset.mem_univ j))
      --> h : ¬∃ j, wt 3 ≤ utot (x i - x ↑j)
      refine le_trans ?_ (Finset.sum_le_sum fun j _ => (utot_ge F (ne j)).resolve_left (not_exists.1 h j))
      --> ⊢ wt 3 ≤ ∑ i_1, wt 3 / kn NC * Numerics.bf 0 (sq2 (x i - x ↑i_1))
      have := nc_pos F; rw [← Finset.mul_sum, ← crowd]
      --> this : 0 < kn NC  ⊢ wt 3 ≤ wt 3 / kn NC * crowd i x
      exact le_of_eq_of_le (by field_simp) (mul_le_mul_of_nonneg_left (l.trans n1) (by positivity))
    linarith only [a, b, hε, (Hil_nn F two_pos ..).trans (Hil_le F L i x 0)]
  --> l : nf f L i x < kn NC
  obtain ⟨e, far⟩ := n2 l
  --> e : nf f L i x = crowd i x
  --> far : ∀ (j : Ot i), 2 * r < ‖x i - x ↑j‖ ∧ ∀ (a o : ℕ), f a o (sq2 (x i - x ↑j)) = Fm a o (sq2 (x i - x ↑j))
  obtain ⟨p, ν, ν0, -, p0, p1, p2, p5, hν, ok⟩ := cert F n0 l.le
  --> p : ℕ → ℕ → ℕ → ℝ;  ν : ℝ;  ν0 : 0 < ν;  p0 : ∀ (b : ℕ), p 0 0 b = wt b
  --> p1 : p 1 = fun x1 x2 => γ x1 x2 (nf f L i x);  p2 : p 2 = fun x1 x2 => γ' x1 x2 (nf f L i x)
  --> p5 : ∀ (l : ℕ), ∃ z, ∀ (a b : ℕ), p (l + 5) a b = 0.99997 * (2 * z - z ^ 2 * (oA l + oB l * nf f L i x)) * ∑ q ∈ Finset.range 5, vv l q a * vv l q b
  --> hν : nf f L i x = ν ∨ nf f L i x ≤ ν ∧ OK Del kp (Pt ν p) Vnone
  --> ok : ∀ (z : Space), Numerics.bf 0 (sq2 z) ≤ nf f L i x → ∃ w, uf 0 (sq2 z) + w ≤ utot z ∧ ∃ l, l ≠ 0 ∧ OK Del kp (Pt ν p) (Vt l ‖z‖ (fun f o => Fm f o (sq2 z)) w)
  choose w hw ok using fun j : Ot i => ok (x i - x j) (e ▸ le_crowd i x j)
  --> w : Ot i → ℝ;  hw : ∀ (j : Ot i), uf 0 (sq2 (x i - x ↑j)) + w j ≤ utot (x i - x ↑j)
  --> ok : ∀ (j : Ot i), ∃ l, l ≠ 0 ∧ OK Del kp (Pt ν p) (Vt l ‖x i - x ↑j‖ (fun f o => Fm f o (sq2 (x i - x ↑j))) (w j))
  have key := local_sum Del kp p (Xf f L i x) (Gf f L i x) (fun (j : Ot i) a o => f a o (sq2 (x i - x j))) (fun j => x i - x j) w (lf f L i x) (df f L i x) ν0
    ((p0 0).trans w0) (p0 1 ▸ α0.ne') (p0 2 ▸ β0.ne') (Gf_tl L i P.fam x) (P.reg.lap L i (core_mono hx d1) fun j => by linarith only [(far j).1, P.reg.pos])
    (fun a => by ext c; simp only [nv_eq, Xf, Ft_succ, Finset.sum_apply]) (fun a => by ext c d; rw [Matrix.sum_apply]; /-> d1 : 1 ≤ d✝;  hx : x i ∈ core L d✝;  a : ℕ;  c d : Fin 3  ⊢ Gf f L i x (a + 1) c d = ∑ c_1, nR (fun a o => f a o (sq2 (x i - x ↑c_1))) (x i - x ↑c_1).ofLp (a + 1) c d -/ simp only [nR_eq, Gf, Ft_succ])
    (fun a => by simp only [nl_eq, lf, Ft_succ]) (fun a => by ext c; /-> a : ℕ;  c : Fin 3  ⊢ df f L i x (a + 1) c = (∑ j, nd (fun a o => f a o (sq2 (x i - x ↑j))) (x i - x ↑j).ofLp (a + 1)) c -/ simp only [nd_eq, df, Ft_succ, Finset.sum_apply])
    (fun j => by simpa only [(far j).2] using ok j) (by rwa [nf, Ft_succ L i 0] at hν)
  obtain ⟨z1, q1⟩ := p5 0; obtain ⟨z2, q2⟩ := p5 1
  --> z1 : ℝ
  --> q1 : ∀ (a b : ℕ), p (0 + 5) a b = 0.99997 * (2 * z1 - z1 ^ 2 * (oA 0 + oB 0 * nf f L i x)) * ∑ q ∈ Finset.range 5, vv 0 q a * vv 0 q b
  --> z2 : ℝ
  --> q2 : ∀ (a b : ℕ), p (1 + 5) a b = 0.99997 * (2 * z2 - z2 ^ 2 * (oA 1 + oB 1 * nf f L i x)) * ∑ q ∈ Finset.range 5, vv 1 q a * vv 1 q b
  rw [e] at q1 q2; simp only [p0, p1, p2, nv_eq, nR_eq, nl_eq, q1, q2] at key
  --> q1 : ∀ (a b : ℕ), p (0 + 5) a b = 0.99997 * (2 * z1 - z1 ^ 2 * (oA 0 + oB 0 * crowd i x)) * …
  --> q2 : ∀ (a b : ℕ), p (1 + 5) a b = 0.99997 * (2 * z2 - z2 ^ 2 * (oA 1 + oB 1 * crowd i x)) * …
  have := key.trans (add_le_add (add_le_add (add_le_add (le_refl (LL f L i x)) (Finset.sum_le_sum fun c _ => h1 c N L i x z1 hx l))
    (Finset.sum_le_sum fun c _ => Finset.sum_le_sum fun d _ => h2 c d N L i x z2 hx l)) (Finset.sum_le_sum fun j _ => le_of_eq_of_le (by rw [(far j).2]; rfl) (hw j)))
  --> this : wt 3 ≤ LL f L i x + ∑ i_1, ((0.99999 * Hil L i x 0 fun G z => G 1 (sq2 z) * (2 * z.ofLp i_1)) + ε) + ∑ i_1, ∑ i_2, ((0.99999 * Hil L i x 1 fun G z => G 2 (sq2 z) * (4 * (z.ofLp i_1 * z.ofLp i_2 - third i_1 i_2 * sq2 z))) + ε) + ∑ i_1, utot (x i - x ↑i_1)
  unfold Hils rv rR; simp only [Fin.sum_univ_three] at this ⊢; linarith only [this]

open Asymptotics in
theorem W2_bound : ∃ C, 0 < C ∧ ∀ N L (i : Fin N) x, W2 f L i (wt 1) (wt 2) (γ · · (nf f L i x)) x ≤ C * (1 + Hils L i x) := by
  let T := {t : (N : ℕ) × ℝ × Fin N × Conf N // nf f t.2.1 t.2.2.1 t.2.2.2 < kn NC}
  have H0 {N L} {i : Fin N} {x} := (Hil_nn F two_pos ..).trans (Hil_le F L i x 0)
  --> H0 : ∀ {N : ℕ} {L : ℝ} {i : Fin N} {x : Conf N}, 0 ≤ Hils L i x
  let g : T → ℝ := fun t => √(1 + Hils t.1.2.1 t.1.2.2.1 t.1.2.2.2)
  have bd {a : T → ℝ} (C) (h : ∀ t, |a t| ≤ C) : a =O[⊤] fun _ => (1 : ℝ) := isBigO_top.2 ⟨C, by simpa using h⟩
  --> bd : ∀ {a : T → ℝ} (C : ℝ), (∀ (t : T), |a t| ≤ C) → a =O[⊤] fun x => 1
  have one : (fun _ => (1 : ℝ)) =O[⊤] g := isBigO_of_le _ fun t => by simpa [g, abs_of_nonneg (sqrt_nonneg _)] using H0
  --> one : (fun x => 1) =O[⊤] g
  have mul {a b : T → ℝ} (h : a =O[⊤] fun _ => (1 : ℝ)) (k : b =O[⊤] g) : (fun t => a t * b t) =O[⊤] g := by simpa using h.mul k
  have b1 (a b) : (fun t : T => γ a b (nf f t.1.2.1 t.1.2.2.1 t.1.2.2.2)) =O[⊤] fun _ => (1 : ℝ) :=
    ((isCompact_Icc (a := 0) (b := kn NC)).exists_bound_of_continuousOn (f := γ a b) (by unfold γ; fun_prop)).elim fun C h => bd C fun t => h _ ⟨(nf_cases F P ..).1, t.2.le⟩
  --> b1 : ∀ (a b : ℕ), (fun t => γ a b (nf f (↑t).snd.1 (↑t).snd.2.1 (↑t).snd.2.2)) =O[⊤] fun x => 1
  have b2 (a) {φ} (h : Short φ) : (fun t : T => Ft t.1.2.1 t.1.2.2.1 (a + 1) φ t.1.2.2.2) =O[⊤] fun _ => (1 : ℝ) := h.elim fun C h => bd (|C| * kn NC) fun ⟨⟨N, L, i, x⟩, l⟩ => by
    --> a : ℕ;  φ : Space → ℝ;  h✝ : Short φ;  C : ℝ;  h : ∀ (z : Space), |φ z| ≤ C * (1 / (1 + sq2 z) ^ 5)
    --> x✝ : T;  N : ℕ;  L : ℝ;  i : Fin N;  x : Conf N
    --> l : nf f ⟨N, (L, i, x)⟩.snd.1 ⟨N, (L, i, x)⟩.snd.2.1 ⟨N, (L, i, x)⟩.snd.2.2 < kn NC
    --> ⊢ |Ft (↑⟨⟨N, (L, i, x)⟩, l⟩).snd.1 (↑⟨⟨N, (L, i, x)⟩, l⟩).snd.2.1 (a + 1) φ (↑⟨⟨N, (L, i, x)⟩, l⟩).snd.2.2| ≤ |C| * kn NC
    refine le_trans ?_ (mul_le_mul_of_nonneg_left (((nf_cases F P L i x).2.2 l).1 ▸ l.le) (abs_nonneg C))
    --> ⊢ … ≤ |C| * crowd i x
    rw [Ft_succ, crowd, Finset.mul_sum]
    --> ⊢ |∑ j, φ ((↑⟨⟨N, (L, i, x)⟩, l⟩).snd.2.2 (↑⟨⟨N, (L, i, x)⟩, l⟩).snd.2.1 - (↑⟨⟨N, (L, i, x)⟩, l⟩).snd.2.2 ↑j)| ≤ ∑ i_1, |C| * Numerics.bf 0 (sq2 (x i - x ↑i_1))
    exact (Finset.abs_sum_le_sum_abs _ _).trans <| Finset.sum_le_sum fun j _ => (h _).trans (by rw [← bf0]; /-> j : Ot (↑⟨⟨N, (L, i, x)⟩, l⟩).snd.2.1;  x✝ : j ∈ Finset.univ  ⊢ C * Numerics.bf 0 (sq2 …) ≤ |C| * Numerics.bf 0 (sq2 (x i - x ↑j)) -/ exact mul_le_mul_of_nonneg_right (le_abs_self C) (bf_pos (sq2_nonneg _)).le)
  --> b2 : ∀ (a : ℕ) {φ : Space → ℝ}, Short φ → (fun t => Ft (↑t).snd.1 (↑t).snd.2.1 (a + 1) φ (↑t).snd.2.2) =O[⊤] fun x => 1
  have dk (a o) : Dk (f (a + 1) (o + 1)) := by
    obtain ⟨C, k⟩ : ∃ C, ∀ᶠ u in atTop, |Fm (a + 1) (o + 1) u| * (1 + u) ^ 6 ≤ C := by
      rcases a with _ | a
      --> ⊢ ∃ C, ∀ᶠ (u : ℝ) in atTop, |Fm (0 + 1) (o + 1) u| * (1 + u) ^ 6 ≤ C
      · refine ⟨|Numerics.bf (o + 1) 0|, (eventually_ge_atTop 0).mono fun u l => ?_⟩
        --> u : ℝ;  l : 0 ≤ u  ⊢ |Fm (0 + 1) (o + 1) u| * (1 + u) ^ 6 ≤ |Numerics.bf (o + 1) 0|
        rw [show Fm (0 + 1) = Numerics.bf from rfl, abs_bf _ l, div_mul_eq_mul_div, div_le_iff₀ (by positivity)]; /-> ⊢ |Numerics.bf (o + 1) 0| * (1 + u) ^ 6 ≤ |Numerics.bf (o + 1) 0| * (1 + u) ^ (o + 1 + 5) -/ gcongr <;> linarith
      --> ⊢ ∃ C, ∀ᶠ (u : ℝ) in atTop, |Fm (a + 1 + 1) (o + 1) u| * (1 + u) ^ 6 ≤ C
      refine ⟨2 ^ 6 * ((Numerics.Rm ^ 2) ^ 6 * Numerics.Fb (a + 2) (o + 1) (Numerics.Rm ^ 2)), ?_⟩
      --> ⊢ ∀ᶠ (u : ℝ) in atTop, … ≤ 2 ^ 6 * ((Numerics.Rm ^ 2) ^ 6 * Numerics.Fb (a + 2) (o + 1) (Numerics.Rm ^ 2))
      filter_upwards [eventually_ge_atTop 1, eventually_ge_atTop (Numerics.Rm ^ 2)] with u l k
      --> u : ℝ;  l : 1 ≤ u;  k : Numerics.Rm ^ 2 ≤ u
      grw [← (dec_Fm F (f := a + 2) (by omega) (by omega)).2 _ u k, show 1 + u ≤ 2 * u by linarith]; /-> ⊢ |Fm (a + 1 + 1) (o + 1) u| * (2 * u) ^ 6 ≤ 2 ^ 6 * (u ^ 6 * |Fm (a + 2) (o + 1) u|) -/ linarith
    exact Dk.of ((P.fam _).sm _).continuous C (by filter_upwards [k, eventually_gt_atTop (r ^ 2)] with u k l; /-> u : ℝ;  k : |Fm (a + 1) (o + 1) u| * (1 + u) ^ 6 ≤ C;  l : r ^ 2 < u  ⊢ |f (a + 1) (o + 1) u| * (1 + u) ^ 6 ≤ C -/ rwa [P.eq _ _ u l])
  have b3 (a c) := (b2 a ((dk a 0).sv c)).trans one
  --> b3 : ∀ (a : ℕ) (c : Fin 3), (fun t => Ft (↑t).snd.1 (↑t).snd.2.1 (a + 1) (rv (f (a + 1)) c) (↑t).snd.2.2) =O[⊤] g
  have sl (a) : Short (rl (f (a + 1))) := by
    obtain ⟨A, hA⟩ := (dk a 0).short (p := fun _ => 6) fun z => by rw [abs_of_pos (by norm_num)]; /-> z : Space  ⊢ 6 ≤ 8 * (1 + sq2 z) -/ linarith only [sq2_nonneg z]
    --> A : ℝ;  hA : ∀ (z : Space), |(fun z => f (a + 1) (0 + 1) (sq2 z) * 6) z| ≤ A * (1 / (1 + sq2 z) ^ 5)
    obtain ⟨B, hB⟩ := (dk a 1).short (p := fun z => 4 * sq2 z) fun z => by rw [abs_le]; /-> z : Space  ⊢ -(8 * (1 + sq2 z)) ≤ 4 * sq2 z ∧ 4 * sq2 z ≤ 8 * (1 + sq2 z) -/ constructor <;> linarith only [sq2_nonneg z]
    --> B : ℝ
    --> hB : ∀ (z : Space), |(fun z => f (a + 1) (1 + 1) (sq2 z) * (4 * sq2 z)) z| ≤ B * (1 / (1 + sq2 z) ^ 5)
    exact ⟨A + B, fun z => le_of_le_of_eq (Mj.add (hA z) (hB z)) (add_mul ..).symm⟩
  have b4 (a c) (h : a ∈ Finset.range 7) : (fun t : T => Xf f t.1.2.1 t.1.2.2.1 t.1.2.2.2 a c) =O[⊤] g := by
    rcases a with _ | a
    swap; /-> h : a + 1 ∈ Finset.range 7  ⊢ (fun t => Xf f (↑t).snd.1 (↑t).snd.2.1 (↑t).snd.2.2 (a + 1) c) =O[⊤] g -/ exact b3 a c
    --> h : 0 ∈ Finset.range 7  ⊢ (fun t => Xf f (↑t).snd.1 (↑t).snd.2.1 (↑t).snd.2.2 0 c) =O[⊤] g
    obtain ⟨h, I, e⟩ := row_eq F P two_pos 0 1 (q := fun z => 2 * z c) (by fun_prop) (by simp) fun s h => (P.reg.mean h).1 c
    --> h : Space → ℝ;  I : HI h 0
    --> e : ∀ (N : ℕ) (L : ℝ) (i : Fin N) (x : Conf N), nf f L i x < kn NC → ∑ a ∈ Finset.range 7, vv 0 (↑0) a * Ft L i a (fun z => f a 1 (sq2 z) * (2 * z.ofLp c)) x = (row L i x 0 ↑0 fun G z => G 1 (sq2 z) * (2 * z.ofLp c)) - Tb L h (x i)
    have r1 : (fun t : T => row t.1.2.1 t.1.2.2.1 t.1.2.2.2 0 0 (rv · c)) =O[⊤] g := isBigO_top.2 ⟨√(oA 0 + oB 0 * kn NC), fun ⟨⟨N, L, i, x⟩, l⟩ => by
      --> x✝ : T;  N : ℕ;  L : ℝ;  i : Fin N;  x : Conf N
      --> l : nf f ⟨N, (L, i, x)⟩.snd.1 ⟨N, (L, i, x)⟩.snd.2.1 ⟨N, (L, i, x)⟩.snd.2.2 < kn NC
      --> ⊢ ‖row (↑⟨⟨N, (L, i, x)⟩, l⟩).snd.1 (↑⟨⟨N, (L, i, x)⟩, l⟩).snd.2.1 (↑⟨⟨N, (L, i, x)⟩, l⟩).snd.2.2 0 0 fun x => rv x c‖ ≤ √(oA 0 + oB 0 * kn NC) * ‖g ⟨⟨N, (L, i, x)⟩, l⟩‖
      have a := (Finset.single_le_sum (fun _ _ => sq_nonneg _) (Finset.mem_univ 0)).trans ((div_le_iff₀' (den_pos F two_pos i x)).1 (Hil_le F L i x c))
      --> a : (row L i x 0 ↑0 fun x => rv x c) ^ 2 ≤ (oA 0 + oB 0 * crowd i x) * Hils L i x
      have b := ((nf_cases F P L i x).2.2 l).1 ▸ l.le; obtain ⟨_, _⟩ := oAB F two_pos; have := nc_pos F
      --> b : crowd i x ≤ kn NC;  left✝ : 0 < oA 0;  right✝ : 0 < oB 0;  this : 0 < kn NC
      rw [norm_of_nonneg (sqrt_nonneg _), ← sqrt_mul (by positivity)]
      --> ⊢ … ≤ √((oA 0 + oB 0 * kn NC) * (1 + Hils (↑⟨⟨N, (L, i, x)⟩, l⟩).snd.1 (↑⟨⟨N, (L, i, x)⟩, l⟩).snd.2.1 (↑⟨⟨N, (L, i, x)⟩, l⟩).snd.2.2))
      exact abs_le_sqrt (a.trans (mul_le_mul (by gcongr) (le_add_of_nonneg_left zero_le_one) H0 (by positivity)))⟩
    refine (((r1.sub ((bd (a := fun t => Tb t.1.2.1 h (t.1.2.2.2 t.1.2.2.1)) (∫ y, |h y|) fun t => by simpa [I.2] using Tb_bdd I.1 _ _).trans one)).sub
      (IsBigO.fun_sum (s := .range 6) fun a h => (b3 a c).const_mul_left (vv 0 0 (a + 1)))).const_mul_left (vv 0 0 0)⁻¹).congr_left fun ⟨⟨N, L, i, x⟩, l⟩ => ?_
    --> x✝ : T;  N : ℕ;  L : ℝ;  i : Fin N;  x : Conf N
    --> l : nf f ⟨N, (L, i, x)⟩.snd.1 ⟨N, (L, i, x)⟩.snd.2.1 ⟨N, (L, i, x)⟩.snd.2.2 < kn NC  ⊢ (long)
    have e := e N L i x l; rw [Finset.sum_range_succ'] at e
    --> e : ∑ k ∈ Finset.range 6, vv 0 (↑0) (k + 1) * Ft L i (k + 1) (fun z => f (k + 1) 1 (sq2 z) * (2 * z.ofLp c)) x + vv 0 (↑0) 0 * Ft L i 0 (fun z => f 0 1 (sq2 z) * (2 * z.ofLp c)) x = …
    --> ⊢ (long)
    rw [inv_mul_eq_iff_eq_mul₀ (show vv 0 0 0 ≠ 0 from (f_wt F).2.2.2.2.2.2.2.2)]; exact (eq_sub_of_add_eq' e).symm
  have b5 : (fun t : T => W2 f t.1.2.1 t.1.2.2.1 (wt 1) (wt 2) (γ · · (nf f t.1.2.1 t.1.2.2.1 t.1.2.2.2)) t.1.2.2.2) =O[⊤] fun t => g t ^ 2 :=
    (IsBigO.fun_sum fun c _ => ((IsBigO.fun_sum fun b h => mul (b1 _ _) (b4 b c h)).const_mul_left _).pow 2).add
      (IsBigO.fun_sum fun c _ => (((IsBigO.fun_sum fun a _ => (mul (b1 _ _) (b3 (a + 8) c)).add (mul (b1 _ _) (mul (b2 (a + 8) (sl (a + 8))) (b4 0 c (by simp))))).add <|
        IsBigO.fun_sum fun b h => (mul (b1 _ _) (b4 b c h)).add (IsBigO.fun_sum fun a k => mul (b1 _ _)
        (IsBigO.fun_sum fun d _ => mul (b2 (a + 8) ((dk (a + 8) 1).sR c d)) (b4 b d h)))).const_mul_left _).pow 2)
  obtain ⟨C, C0, h⟩ := b5.exists_pos
  --> C : ℝ;  C0 : C > 0
  --> h : IsBigOWith C ⊤ (fun t => W2 f (↑t).snd.1 (↑t).snd.2.1 (wt 1) (wt 2) (fun x1 x2 => γ x1 x2 (nf f (↑t).snd.1 (↑t).snd.2.1 (↑t).snd.2.2)) (↑t).snd.2.2) fun t => g t ^ 2
  refine ⟨C, C0, fun N L i x => ?_⟩
  --> N : ℕ;  L : ℝ;  i : Fin N;  x : Conf N
  have p : 0 ≤ 1 + Hils L i x := add_nonneg zero_le_one H0
  rcases le_or_gt (kn NC) (nf f L i x) with l | l
  --> l : kn NC ≤ nf f L i x
  · simpa [W2, wA, wB, γ_zero F _ _ _ l] using mul_nonneg C0.le p
  --> l : nf f L i x < kn NC
  · simpa only [g, sq_sqrt p, norm_of_nonneg p] using (le_abs_self _).trans (isBigOWith_top.1 h ⟨⟨N, L, i, x⟩, l⟩)
end

end Gas
end

noncomputable section
namespace Gas
open MeasureTheory Set Filter Topology Real Function
open scoped ContDiff RealInnerProductSpace

/-! ## From the claim to units of `rs`, and to exact ground states -/
section
variable {N : ℕ} {a L : ℝ} {σ : Fin N → Prop} {ψ : Conf N → ℝ}

def Kin (ψ : Conf N → ℝ) : ℝ := ∫ x, gr ψ ψ x
def dil (a : ℝ) (ψ : Conf N → ℝ) (x : Conf N) : ℝ := √(a ^ Module.finrank ℝ (Conf N)) * ψ (a • x)
lemma int_dil (a0 : 0 < a) (f : Conf N → ℝ) : ∫ x, √(a ^ Module.finrank ℝ (Conf N)) ^ 2 * f (a • x) = ∫ x, f x := by
  rw [integral_const_mul, Measure.integral_comp_smul_of_nonneg volume f a (hR := a0.le), sq_sqrt (by positivity), smul_eq_mul]; /-> ⊢ a ^ Module.finrank ℝ (Conf N) * ((a ^ Module.finrank ℝ (Conf N))⁻¹ * ∫ (x : Conf N), f x) = ∫ (x : Conf N), f x -/ field_simp
lemma nrm_dil (a0 : 0 < a) : nrm (dil a ψ) = nrm ψ := by rw [nrm, nrm, ← int_dil a0 fun x => ψ x * ψ x]; congr 1; ext x; unfold dil; /-> x : Conf N  ⊢ √(a ^ Module.finrank ℝ (Conf N)) * ψ (a • x) * (√(a ^ Module.finrank ℝ (Conf N)) * ψ (a • x)) = √(a ^ Module.finrank ℝ (Conf N)) ^ 2 * (ψ (a • x) * ψ (a • x)) -/ ring
lemma Kin_dil (a0 : 0 < a) (s : Sm ψ) : Kin (dil a ψ) = a ^ 2 * Kin ψ := by
  rw [Kin, Kin, ← int_dil a0 (gr ψ ψ), ← integral_const_mul]; congr 1; ext x
  --> x : Conf N
  --> ⊢ gr (dil a ψ) (dil a ψ) x = a ^ 2 * (√(a ^ Module.finrank ℝ (Conf N)) ^ 2 * gr ψ ψ (a • x))
  have d (v) := D_aff (v := v) s (fun x => a • x) (a • v) (by fun_prop) fun x t => by module
  --> d : ∀ (v : Conf N), (D v fun x => ψ (a • x)) = fun x => D (a • v) ψ (a • x)
  unfold dil gr gri; dsimpD; simp only [d]; simp only [D, map_smul, smul_eq_mul, Finset.mul_sum]; congr! 2; /-> x✝¹ : Fin N;  a✝¹ : x✝¹ ∈ Finset.univ;  x✝ : Fin 3;  a✝ : x✝ ∈ Finset.univ  ⊢ (0 * ψ (a • x) + √(a ^ Module.finrank ℝ (Conf N)) * (a * (fderiv ℝ ψ (a • x)) (dir x✝¹ x✝))) * (0 * ψ (a • x) + √(a ^ Module.finrank ℝ (Conf N)) * (a * (fderiv ℝ ψ (a • x)) (dir x✝¹ x✝))) = a ^ 2 * (… * ((fderiv ℝ ψ (a • x)) (dir x✝¹ x✝) * (fderiv ℝ ψ (a • x)) (dir x✝¹ x✝))) -/ ring
lemma Adm.dil (h : Adm σ (a * L) ψ) (a0 : 0 < a) : Adm σ L (dil a ψ) :=
  ⟨Tst.mull ⟨h.t.1.comp (contDiff_const_smul a), h.t.2.comp_smul a0.ne'⟩ contDiff_const, fun i j p q x => by
    --> ⊢ Gas.dil a ψ (x ∘ ⇑(Equiv.swap i j)) = -Gas.dil a ψ x
    simp only [Gas.dil, ← mul_neg, ← h.anti i j p q]; rfl, fun x hx i c => by simpa [a0] using h.box _ (right_ne_zero_of_mul hx) i c⟩
lemma dil_dil (a0 : 0 < a) : dil a (dil a⁻¹ ψ) = ψ := by ext x; simp only [dil, inv_smul_smul₀ a0.ne', inv_pow, sqrt_inv]; /-> x : Conf N  ⊢ √(a ^ Module.finrank ℝ (Conf N)) * ((√(a ^ Module.finrank ℝ (Conf N)))⁻¹ * ψ x) = ψ x -/ field_simp
lemma isGas_iff (n up ψ) : IsGas n up ψ ↔ Adm (fun i => i.1 < up) (side * n) ψ ∧ nrm ψ = 1 := by
  simp only [nrm, ← sq]
  --> ⊢ IsGas n up ψ ↔ Adm (fun i => ↑i < up) (side * ↑n) ψ ∧ ∫ (x : Conf (n ^ 3)), ψ x ^ 2 = 1
  exact ⟨fun ⟨⟨a, b, c, d⟩, e⟩ => ⟨⟨⟨a, b⟩, c, fun x h i k => by simpa using e x h i k⟩, d⟩, fun ⟨⟨⟨a, b⟩, c, e⟩, d⟩ => ⟨⟨a, b, c, d⟩, fun x h i k => by simpa using e x h i k⟩⟩

lemma rs_pos : 0 < rs := by norm_num [rs]
lemma background_eq {c : ℝ} (c0 : 0 < c) (hc : ρ * c ^ 3 = 1) (hs : side = c * rs) (n : ℕ) (z : Space) : background n (rs • z) = rs⁻¹ * U0 (c * n) z := by
  have e (t : Space) : ∑ k, t k • edge k = rs • c • t := by ext k; /-> k : Fin 3  ⊢ (∑ k, t.ofLp k • edge k).ofLp k = (rs • c • t).ofLp k -/ fin_cases k <;> simp [edge, Fin.sum_univ_three, hs] <;> ring
  rw [background, U0, ← integral_indicator measurableSet_Icc, ← integral_indicator (core_meas _ _), eq_inv_of_mul_eq_one_left hc,
    ← (PiLp.volume_preserving_ofLp _).integral_comp (PiLp.homeomorph 2 _).measurableEmbedding]
  --> ⊢ ∫ (x : WithLp 2 (Fin 3 → ℝ)), (Icc 0 fun x => ↑n).indicator (fun t => 1 / ‖rs • z - ∑ k, t k • edge k‖) x.ofLp ∂volume = rs⁻¹ * ((c ^ 3)⁻¹ * ∫ (x : Space), (core (c * ↑n) 0).indicator (fun y => 1 / ‖z - y‖) x ∂volume)
  have := Measure.integral_comp_smul_of_nonneg volume ((core (c * n) 0).indicator fun y => 1 / ‖z - y‖) c (hR := c0.le)
  --> this : ∫ (x : Space), (core (c * ↑n) 0).indicator (fun y => 1 / ‖z - y‖) (c • x) = (c ^ Module.finrank ℝ Space)⁻¹ • ∫ (x : Space), (core (c * ↑n) 0).indicator (fun y => 1 / ‖z - y‖) x
  rw [finrank_euclideanSpace_fin, smul_eq_mul] at this
  --> this : … = (c ^ 3)⁻¹ * …
  rw [← this, ← integral_const_mul]; congr 1; ext t
  --> t : WithLp 2 (Fin 3 → ℝ)
  --> ⊢ (Icc 0 fun x => ↑n).indicator … t.ofLp = rs⁻¹ * (core (c * ↑n) 0).indicator (fun y => 1 / ‖z - y‖) (c • t)
  simp [indicator, e, ← smul_sub, norm_smul, abs_of_pos rs_pos, core, c0, Pi.le_def, forall_and, mul_comm rs⁻¹]

lemma Q_smul {k : ℝ} {V : Conf N → ℝ} (s : Sm ψ) (c : ℝ) : Q k V (fun x => c * ψ x) (fun x => c * ψ x) = c * c * Q k V ψ ψ := by
  simp only [Q, gr, gri]; dsimpD
  --> ⊢ (k * ∫ (x : Conf N), ∑ x_1, ∑ x_2, (0 * ψ x + c * D (dir x_1 x_2) ψ x) * (0 * ψ x + c * D (dir x_1 x_2) ψ x)) + ∫ (x : Conf N), V x * (c * ψ x * (c * ψ x)) = c * c * ((k * ∫ (x : Conf N), ∑ j, ∑ c, D (dir j c) ψ x * D (dir j c) ψ x) + ∫ (x : Conf N), V x * (ψ x * ψ x))
  simp only [zero_mul, zero_add, mul_mul_mul_comm c _ c, ← Finset.mul_sum, mul_left_comm _ (c * c), integral_const_mul]; /-> ⊢ c * c * (k * ∫ (a : Conf N), ∑ i, ∑ i_1, D (dir i i_1) ψ a * D (dir i i_1) ψ a) + c * c * ∫ (a : Conf N), V a * (ψ a * ψ a) = … -/ ring
lemma Q_Pot (k E : ℝ) (t : Tst ψ) : Q k (Pot L E) ψ ψ = Q k (Pot L 0) ψ ψ - E * nrm ψ :=
  (hiQ k (fb_Pot L E).1 ψ ψ).uniq ((hiQ k (fb_Pot L 0).1 ψ ψ).sub (t.hin.mul E)) fun x => by unfold Pot; /-> ⊢ k * gr ψ ψ x + (1 / 2 * ∑ i, ∑ j, 1 / ‖x i - x j‖ + ∑ i, -U0 L (x i) + -E) * (ψ x * ψ x) = k * gr ψ ψ x + (1 / 2 * ∑ i, ∑ j, 1 / ‖x i - x j‖ + ∑ i, -U0 L (x i) + -0) * (ψ x * ψ x) - E * (ψ x * ψ x) -/ ring

/-- By concavity, it suffices to bound the kinetic energy in the ground state of slightly lighter electrons. -/
theorem claim_of {k b b' : ℝ} (hk : 1 < k * (2 * rs)) (hb : b * (2 * rs ^ 2) < b')
    (h : ∀ᶠ L in atTop, ∀ (N : ℕ) (E) (σ : Fin N → Prop), ρ * L ^ 3 = N → Ground k (Pot L E) σ L → ∀ K, ∀ᶠ δ in 𝓝 0,
      ∀ ψ, Adm σ L ψ → nrm ψ = 1 → H1 ψ ≤ K → Q k (Pot L E) ψ ψ ≤ δ → N * b' ≤ Kin ψ) : Claim b := by
  have r0 := rs_pos
  --> r0 : 0 < rs
  have k0 : 0 < k := pos_of_mul_pos_left (one_pos.trans hk) (by positivity)
  have k1 : 0 < k - 1 / (2 * rs) := sub_pos.2 ((div_lt_iff₀ (by positivity)).2 hk)
  obtain ⟨c, c0, hc, hs⟩ : ∃ c : ℝ, 0 < c ∧ ρ * c ^ 3 = 1 ∧ side = c * rs := ⟨_, by positivity, by
    --> ⊢ ρ * ((4 * π / 3) ^ (1 / 3)) ^ 3 = 1
    rw [← rpow_natCast, ← rpow_mul (by positivity), ρ]; norm_num, (rfl : side = (4 * π / 3) ^ (1 / 3 : ℝ) * rs)⟩
  obtain ⟨ε, ε0, hε⟩ : ∃ ε, 0 < ε ∧ 2 * rs * ε = (k - 1 / (2 * rs)) * (b' - b * (2 * rs ^ 2)) :=
    ⟨_, div_pos (mul_pos k1 (sub_pos.2 hb)) (by positivity), mul_div_cancel₀ _ (by positivity)⟩
  refine ⟨ε, ε0, ?_⟩
  --> ⊢ ∀ᶠ (n : ℕ) in atTop, ∀ (ψ : (Fin (n ^ 3) → Space) → ℝ), IsGas n (n ^ 3 / 2) ψ → (∀ (φ : (Fin (n ^ 3) → Space) → ℝ), IsGas n (n ^ 3 / 2) φ → energy (coulomb n) ψ ≤ energy (coulomb n) φ + ε * ↑n ^ 3) → ↑n ^ 3 * b ≤ kinetic ψ
  filter_upwards [(tendsto_natCast_atTop_atTop.const_mul_atTop c0).eventually h, eventually_gt_atTop 0] with n h n0 ψ
  --> n : ℕ
  --> h : ∀ (N : ℕ) (E : ℝ) (σ : Fin N → Prop), ρ * (c * ↑n) ^ 3 = ↑N → Ground k (Pot (c * ↑n) E) σ (c * ↑n) → ∀ (K : ℝ), ∀ᶠ (δ : ℝ) in 𝓝 0, ∀ (ψ : Conf N → ℝ), Adm σ (c * ↑n) ψ → nrm ψ = 1 → H1 ψ ≤ K → Q k (Pot (c * ↑n) E) ψ ψ ≤ δ → ↑N * b' ≤ Kin ψ
  --> n0 : 0 < n;  ψ : (Fin (n ^ 3) → Space) → ℝ
  simp only [isGas_iff, show side * n = rs * (c * n) by rw [hs]; /-> ⊢ c * rs * ↑n = rs * (c * ↑n) -/ ring]
  --> ⊢ Adm (fun i => ↑i < n ^ 3 / 2) (rs * (c * ↑n)) ψ ∧ nrm ψ = 1 → (∀ (φ : (Fin (n ^ 3) → Space) → ℝ), Adm (fun i => ↑i < n ^ 3 / 2) (rs * (c * ↑n)) φ ∧ nrm φ = 1 → …) → ↑n ^ 3 * b ≤ kinetic ψ
  generalize (fun i : Fin (n ^ 3) => i.1 < n ^ 3 / 2) = σ
  --> σ : Fin (n ^ 3) → Prop
  --> ⊢ Adm σ (rs * (c * ↑n)) ψ ∧ nrm ψ = 1 → (∀ (φ : (Fin (n ^ 3) → Space) → ℝ), Adm σ (rs * (c * ↑n)) φ ∧ nrm φ = 1 → …) → ↑n ^ 3 * b ≤ kinetic ψ
  have kin (φ : Conf (n ^ 3) → ℝ) : kinetic φ = Kin φ / 2 := by simp only [kinetic, Kin, gr, gri, D, dir, ev, sq]; /-> ⊢ 1 / 2 * ∫ (x : Fin (n ^ 3) → Space), ∑ x_1, ∑ x_2, (fderiv ℝ φ x) (Pi.single x_1 (EuclideanSpace.single x_2 1)) * (fderiv ℝ φ x) (Pi.single x_1 (EuclideanSpace.single x_2 1)) = (∫ (x : Conf (n ^ 3)), ∑ j, ∑ c, (fderiv ℝ φ x) (Pi.single j (EuclideanSpace.single c 1)) * (fderiv ℝ φ x) (Pi.single j (EuclideanSpace.single c 1))) / 2 -/ ring
  obtain ⟨C, hC⟩ : ∃ C, ∀ x : Conf (n ^ 3), rs * coulomb n (rs • x) = Pot (c * n) 0 x + rs * C := ⟨(∫ t in Set.Icc (0 : Fin 3 → ℝ) (fun _ => n), background n (∑ k, t k • edge k)) / 2, fun x => by
    --> x : Conf (n ^ 3)
    --> ⊢ rs * coulomb n (rs • x) = Pot (c * ↑n) 0 x + rs * ((∫ (t : Fin 3 → ℝ) in Icc 0 fun x => ↑n, background n (∑ k, t k • edge k)) / 2)
    have : ∑ i, ∑ j, 1 / ‖x i - x j‖ = 2 * ∑ i, ∑ j ∈ Finset.Iio i, 1 / ‖x i - x j‖ := by
      simp only [← Finset.filter_gt_eq_Iio, Finset.sum_filter]; rw [two_mul]; nth_rw 2 [Finset.sum_comm]; simp only [← Finset.sum_add_distrib]
      --> ⊢ ∑ i, ∑ j, 1 / ‖x i - x j‖ = ∑ x_1, ∑ x_2, ((if x_1 < x_2 then 1 / ‖x x_2 - x x_1‖ else 0) + if x_2 < x_1 then 1 / ‖x x_1 - x x_2‖ else 0)
      refine Finset.sum_congr rfl fun i _ => Finset.sum_congr rfl fun j _ => ?_
      --> i : Fin (n ^ 3);  x✝¹ : i ∈ Finset.univ;  j : Fin (n ^ 3);  x✝ : j ∈ Finset.univ
      --> ⊢ 1 / ‖x i - x j‖ = (if i < j then 1 / ‖x j - x i‖ else 0) + if j < i then 1 / ‖x i - x j‖ else 0
      rcases lt_trichotomy i j with l | rfl | l
      --> l : i < j
      · simp [l, l.not_gt, norm_sub_rev]
      --> ⊢ 1 / ‖x i - x i‖ = (if i < i then 1 / ‖x i - x i‖ else 0) + if i < i then 1 / ‖x i - x i‖ else 0
      · simp
      --> l : j < i
      · simp [l, l.not_gt]
    simp only [coulomb, Pot, this, Pi.smul_apply, background_eq c0 hc hs, ← smul_sub, norm_smul, norm_of_nonneg r0.le, ← one_div_mul_one_div, ← Finset.mul_sum, Finset.sum_neg_distrib]
    --> ⊢ rs * (1 / rs * ∑ i, ∑ i_1 < i, 1 / ‖x i - x i_1‖ - rs⁻¹ * ∑ i, U0 (c * ↑n) (x i) + … / 2) = 1 / 2 * (2 * ∑ i, ∑ j < i, 1 / ‖x i - x j‖) + -∑ i, U0 (c * ↑n) (x i) + -0 + rs * ((∫ (t : Fin 3 → ℝ) in Icc 0 fun x => ↑n, background n (∑ k, t k • edge k)) / 2)
    field_simp; /-> ⊢ (∑ x_1, ∑ x_2 < x_1, 1 / ‖x x_1 - x x_2‖ - ∑ x_1, U0 (c * ↑n) (x x_1)) * 2 + rs * ∫ (t : Fin 3 → ℝ) in Icc 0 fun x => ↑n, background n (∑ k, t k • edge k) = 2 * (∑ x_1, ∑ x_2 < x_1, 1 / ‖x x_1 - x x_2‖ + -∑ x_1, U0 (c * ↑n) (x x_1) + -0) + rs * ∫ (t : Fin 3 → ℝ) in Icc 0 fun x => ↑n, background n (∑ k, t k • edge k) -/ ring⟩
  generalize hL : c * n = L at *
  --> L : ℝ;  hL : c * ↑n = L
  --> h : ∀ (N : ℕ) (E : ℝ) (σ : Fin N → Prop), ρ * L ^ 3 = ↑N → Ground k (Pot L E) σ L → ∀ (K : ℝ), ∀ᶠ (δ : ℝ) in 𝓝 0, ∀ (ψ : Conf N → ℝ), Adm σ L ψ → nrm ψ = 1 → H1 ψ ≤ K → Q k (Pot L E) ψ ψ ≤ δ → ↑N * b' ≤ Kin ψ
  --> hC : ∀ (x : Conf (n ^ 3)), rs * coulomb n (rs • x) = Pot L 0 x + rs * C
  --> ⊢ Adm σ (rs * L) ψ ∧ nrm ψ = 1 → (∀ (φ : (Fin (n ^ 3) → Space) → ℝ), Adm σ (rs * L) φ ∧ nrm φ = 1 → …) → ↑n ^ 3 * b ≤ kinetic ψ
  have en (φ) (A : Adm σ (rs * L) φ) (n1 : nrm φ = 1) : rs * energy (coulomb n) φ = Q k (Pot L 0) (dil rs φ) (dil rs φ) - (k - 1 / (2 * rs)) * Kin (dil rs φ) + rs * C := by
    have t := (A.dil r0).t
    --> t : Tst (dil rs φ)
    have := (((t.mulr t.1).hiV (fb_Pot L 0).1).add (t.hin.mul (rs * C))).congr (g := fun x => rs * (√(rs ^ Module.finrank ℝ (Conf (n ^ 3))) ^ 2 * (coulomb n (rs • x) * φ (rs • x) ^ 2)))
      (fun x => by rw [← add_mul, ← hC, dil]; ring) rfl |>.2
    --> this : ∫ (x : Fin (n ^ 3) → Space), rs * (√(rs ^ Module.finrank ℝ (Conf (n ^ 3))) ^ 2 * (coulomb n (rs • x) * φ (rs • x) ^ 2)) = (∫ (x : Conf (n ^ 3)), Pot L 0 x * (dil rs φ x * dil rs φ x)) + rs * C * nrm (dil rs φ)
    rw [integral_const_mul, int_dil r0 fun x => coulomb n x * φ x ^ 2, nrm_dil r0, n1] at this
    --> this : rs * ∫ (x : Conf (n ^ 3)), coulomb n x * φ x ^ 2 = … + rs * C * 1
    rw [energy, mul_add, this, kin, Q, ← Kin, Kin_dil r0 A.t.1]; field_simp; /-> ⊢ rs * Kin φ + 2 * ((∫ (x : Conf (n ^ 3)), Pot L 0 x * dil rs φ x ^ 2) + rs * C) = 2 * (rs ^ 2 * Kin φ * k + ∫ (x : Conf (n ^ 3)), Pot L 0 x * dil rs φ x ^ 2) - rs * Kin φ * (rs * 2 * k - 1) + rs * 2 * C -/ ring
  rintro ⟨A, n1⟩ low
  --> A : Adm σ (rs * L) ψ;  n1 : nrm ψ = 1
  --> low : ∀ (φ : (Fin (n ^ 3) → Space) → ℝ), Adm σ (rs * L) φ ∧ nrm φ = 1 → energy (coulomb n) ψ ≤ energy (coulomb n) φ + ε * ↑n ^ 3
  obtain ⟨u, hu⟩ := U0_bdd L
  --> u : ℝ;  hu : ∀ (x : Space), U0 L x ≤ u
  have lb (φ : Conf (n ^ 3) → ℝ) (t : Tst φ) : k * Kin φ + (∑ _ : Fin (n ^ 3), -u) * nrm φ ≤ Q k (Pot L 0) φ φ :=
    add_le_add le_rfl ((t.hin.mul _).le ((t.mulr t.1).hiV (fb_Pot L 0).1) fun x => mul_le_mul_of_nonneg_right (by
      --> φ : Conf (n ^ 3) → ℝ;  t : Tst φ;  x : Conf (n ^ 3)  ⊢ ∑ x, -u ≤ Pot L 0 x
      rw [Pot, neg_zero, add_zero]; exact le_add_of_nonneg_of_le (by clear * -; positivity) (Finset.sum_le_sum fun i _ => neg_le_neg (hu _))) (mul_self_nonneg _))
  --> lb : ∀ (φ : Conf (n ^ 3) → ℝ), Tst φ → k * Kin φ + (∑ x, -u) * nrm φ ≤ Q k (Pot L 0) φ φ
  generalize ∑ _ : Fin (n ^ 3), -u = B at lb
  --> B : ℝ;  lb : ∀ (φ : Conf (n ^ 3) → ℝ), Tst φ → k * Kin φ + B * nrm φ ≤ Q k (Pot L 0) φ φ
  have K0 (φ : Conf (n ^ 3) → ℝ) : 0 ≤ k * Kin φ := mul_nonneg k0.le (integral_nonneg (gr_nn φ))
  obtain ⟨E, hE⟩ := Real.exists_isGLB (s := (fun φ => Q k (Pot L 0) φ φ) '' {φ | Adm σ L φ ∧ nrm φ = 1}) ⟨_, _, ⟨A.dil r0, (nrm_dil r0).trans n1⟩, rfl⟩
    ⟨B, by rintro _ ⟨φ, ⟨A, n⟩, rfl⟩; have := lb φ A.t; rw [n] at this; linarith only [this, K0 φ]⟩
  --> E : ℝ;  hE : IsGLB ((fun φ => Q k (Pot L 0) φ φ) '' {φ | Adm σ L φ ∧ nrm φ = 1}) E
  have G : Ground k (Pot L E) σ L := ⟨fb_Pot _ _, symm_Pot, fun φ A => by
    --> φ : Conf (n ^ 3) → ℝ;  A : Adm σ L φ  ⊢ 0 ≤ Q k (Pot L E) φ φ
    rw [Q_Pot k E A.t]
    --> ⊢ 0 ≤ Q k (Pot L 0) φ φ - E * nrm φ
    rcases (nrm_nn φ).eq_or_lt with z | p
    --> z : 0 = nrm φ
    · have := lb φ A.t; rw [← z] at this ⊢; /-> this : k * Kin φ + B * 0 ≤ Q k (Pot L 0) φ φ  ⊢ 0 ≤ Q k (Pot L 0) φ φ - E * 0 -/ linarith only [this, K0 φ]
    --> p : 0 < nrm φ
    have s := mul_self_sqrt (inv_pos.2 p).le
    --> s : √(nrm φ)⁻¹ * √(nrm φ)⁻¹ = (nrm φ)⁻¹
    have := hE.1 ⟨_, ⟨A.mul (g := fun _ => √(nrm φ)⁻¹) contDiff_const fun _ _ => rfl, by
      --> ⊢ (nrm fun x => √(nrm φ)⁻¹ * φ x) = 1
      rw [nrm]; simp only [mul_mul_mul_comm _ (φ _), s, integral_const_mul]; exact inv_mul_cancel₀ p.ne'⟩, Q_smul A.t.1 _⟩
    --> this : E ≤ √(nrm φ)⁻¹ * √(nrm φ)⁻¹ * Q k (Pot L 0) φ φ
    rw [s, le_inv_mul_iff₀' p] at this; /-> this : E * nrm φ ≤ Q k (Pot L 0) φ φ -/ linarith only [this]⟩
  obtain ⟨δ, ⟨hδ, δ1⟩, δ0⟩ := ((((h _ E σ (by rw [← hL]; push_cast; linear_combination (n : ℝ) ^ 3 * hc) G ((E + rs * ε * n ^ 3 - B) / k + 1)).and
    (ge_mem_nhds (by positivity : 0 < rs * ε * n ^ 3))).filter_mono nhdsWithin_le_nhds).and (eventually_mem_nhdsWithin (s := Ioi 0))).exists
  --> δ : ℝ;  δ0 : δ ∈ Ioi 0
  --> hδ : ∀ (ψ : Conf (n ^ 3) → ℝ), Adm σ L ψ → nrm ψ = 1 → H1 ψ ≤ (E + rs * ε * ↑n ^ 3 - B) / k + 1 → Q k (Pot L E) ψ ψ ≤ δ → ↑(n ^ 3) * b' ≤ Kin ψ
  --> δ1 : δ ≤ rs * ε * ↑n ^ 3
  obtain ⟨_, ⟨φ, ⟨Aφ, nφ⟩, rfl⟩, -, lt⟩ := hE.exists_between (lt_add_of_pos_right E δ0)
  --> φ : Conf (n ^ 3) → ℝ;  Aφ : Adm σ L φ;  nφ : nrm φ = 1;  lt : (fun φ => Q k (Pot L 0) φ φ) φ < E + δ
  beta_reduce at lt
  --> lt : Q k (Pot L 0) φ φ < E + δ
  have main := hδ φ Aφ nφ (add_le_add ((le_div_iff₀' k0).2 (by have := lb φ Aφ.t; rw [nφ, Kin] at this; linarith only [this, lt, δ1])) nφ.le)
    (by rw [Q_Pot k E Aφ.t, nφ]; /-> ⊢ Q k (Pot L 0) φ φ - E * 1 ≤ δ -/ linarith only [lt])
  --> main : ↑(n ^ 3) * b' ≤ Kin φ
  have A' : Adm σ (rs * L) (dil rs⁻¹ φ) := Adm.dil (by rwa [inv_mul_cancel_left₀ r0.ne']) (inv_pos.2 r0)
  have n' := (nrm_dil (inv_pos.2 r0)).trans nφ
  --> n' : nrm (dil rs⁻¹ φ) = 1
  have e1 := en ψ A n1; have e2 := en _ A' n'; rw [dil_dil r0] at e2
  --> e1 : rs * energy (coulomb n) ψ = Q k (Pot L 0) (dil rs ψ) (dil rs ψ) - (k - 1 / (2 * rs)) * Kin (dil rs ψ) + rs * C
  --> e2 : rs * energy (coulomb n) (dil rs⁻¹ φ) = Q k (Pot L 0) φ φ - (k - 1 / (2 * rs)) * Kin φ + rs * C
  have l1 : E ≤ Q k (Pot L 0) (dil rs ψ) (dil rs ψ) := hE.1 ⟨_, ⟨A.dil r0, (nrm_dil r0).trans n1⟩, rfl⟩
  rw [Kin_dil r0 A.t.1] at e1; rw [kin]
  --> e1 : rs * energy (coulomb n) ψ = Q k (Pot L 0) (dil rs ψ) (dil rs ψ) - (k - 1 / (2 * rs)) * (rs ^ 2 * Kin ψ) + rs * C
  --> ⊢ ↑n ^ 3 * b ≤ Kin ψ / 2
  refine le_of_mul_le_mul_left (a := (k - 1 / (2 * rs)) * (2 * rs ^ 2)) ?_ (by positivity)
  --> ⊢ (k - 1 / (2 * rs)) * (2 * rs ^ 2) * (↑n ^ 3 * b) ≤ (k - 1 / (2 * rs)) * (2 * rs ^ 2) * (Kin ψ / 2)
  generalize k - 1 / (2 * rs) = d at *
  --> d : ℝ;  k1 : 0 < d;  hε : 2 * rs * ε = d * (b' - b * (2 * rs ^ 2))
  --> en : ∀ (φ : Conf (n ^ 3) → ℝ), Adm σ (rs * L) φ → nrm φ = 1 → rs * energy (coulomb n) φ = Q k (Pot L 0) (dil rs φ) (dil rs φ) - d * Kin (dil rs φ) + rs * C
  --> e1 : rs * energy (coulomb n) ψ = Q k (Pot L 0) (dil rs ψ) (dil rs ψ) - d * (rs ^ 2 * Kin ψ) + rs * C
  --> e2 : rs * energy (coulomb n) (dil rs⁻¹ φ) = Q k (Pot L 0) φ φ - d * Kin φ + rs * C
  --> ⊢ d * (2 * rs ^ 2) * (↑n ^ 3 * b) ≤ d * (2 * rs ^ 2) * (Kin ψ / 2)
  rw [Nat.cast_pow] at main
  --> main : ↑n ^ 3 * b' ≤ Kin φ
  linear_combination d * main + rs * low _ ⟨A', n'⟩ - e1 + e2 + l1 + lt + δ1 + (n : ℝ) ^ 3 * hε
end

end Gas
end

noncomputable section
namespace Gas
open MeasureTheory Set Filter Topology Real Function
open scoped ContDiff RealInnerProductSpace

/-! ## Adding up -/
section
open Numerics (kk kp wt sg sm hs tau Rt NC kn Del sb Wc Hc tk uf mu uint uzero pk pR pK ims lat Eup)

/-- A function of the configuration that is negligible in a large cube. -/
def Negl (g : (N : ℕ) → ℝ → Conf N → ℝ) : Prop := ∀ ε, 0 < ε → ∀ᶠ L in atTop, ∀ N (x : Conf N), Neu ρ L x → |g N L x| ≤ ε * Dn x
lemma Dn_nn {N} (x : Conf N) : 0 ≤ Dn x := (Nat.cast_nonneg _).trans (card_le_Dn x)
lemma Negl.add {g h} (a : Negl g) (b : Negl h) : Negl fun N L x => g N L x + h N L x := fun ε p => by
  --> ⊢ ∀ᶠ (L : ℝ) in atTop, ∀ (N : ℕ) (x : Conf N), Neu ρ L x → |(fun N L x => g N L x + h N L x) N L x| ≤ ε * Dn x
  filter_upwards [a _ (half_pos p), b _ (half_pos p)] with L a b N x n; /-> L : ℝ;  a : ∀ (N : ℕ) (x : Conf N), Neu ρ L x → |g N L x| ≤ ε / 2 * Dn x;  b : ∀ (N : ℕ) (x : Conf N), Neu ρ L x → |h N L x| ≤ ε / 2 * Dn x;  N : ℕ;  x : Conf N;  n : Neu ρ L x  ⊢ |g N L x + h N L x| ≤ ε * Dn x -/ linarith [a N x n, b N x n, abs_add_le (g N L x) (h N L x)]
lemma Negl.mul {g} (a : Negl g) (c : ℝ) : Negl fun N L x => c * g N L x := fun ε p => by
  --> ⊢ ∀ᶠ (L : ℝ) in atTop, ∀ (N : ℕ) (x : Conf N), Neu ρ L x → |(fun N L x => c * g N L x) N L x| ≤ ε * Dn x
  filter_upwards [a (ε / (|c| + 1)) (by positivity)] with L a N x n
  --> L : ℝ;  a : ∀ (N : ℕ) (x : Conf N), Neu ρ L x → |g N L x| ≤ ε / (|c| + 1) * Dn x;  N : ℕ;  x : Conf N
  --> n : Neu ρ L x  ⊢ |c * g N L x| ≤ ε * Dn x
  exact (Mj.mul (lt_add_one |c|).le (a N x n)).trans (le_of_eq (by field_simp))
lemma Negl.sum {n} {g : ℕ → (N : ℕ) → ℝ → Conf N → ℝ} (h : ∀ a, a < n → Negl (g a)) : Negl fun N L x => ∑ a ∈ Finset.range n, g a N L x := by
  induction n with
  --> h : ∀ a < 0, Negl (g a)  ⊢ Negl fun N L x => ∑ a ∈ Finset.range 0, g a N L x
  | zero => exact fun ε p => .of_forall fun L N x _ => by simpa using mul_nonneg p.le (Dn_nn x)
  --> ih : (∀ a < n, Negl (g a)) → Negl fun N L x => ∑ a ∈ Finset.range n, g a N L x
  --> h : ∀ a < n + 1, Negl (g a)  ⊢ Negl fun N L x => ∑ a ∈ Finset.range (n + 1), g a N L x
  | succ n ih => simpa only [Finset.sum_range_succ] using (ih fun a l => h a (by omega)).add (h n (by omega))

variable (F : Facts)
include F
/-- The Coulomb energy pays for Bessel's terms and the pair potential. -/
lemma two_body : ∃ c, 0 < c ∧ ∀ᶠ L in atTop, ∀ N (x : Conf N), Neu ρ L x →
    ∑ i, (Hils L i x + ∑ j : Ot i, utot (x i - x j)) + N * (uzero - ρ * uint) + c * Dn x ≤ mu * Cl ρ L x (1 / ‖·‖) := by
  obtain ⟨-, -, -, -, -, τ0, R5, -⟩ := f_wt F
  --> τ0 : 0 < tau;  R5 : 5 ≤ Rt
  have R0 : 0 < Rt := by linarith
  have nv {s} (h : 0 < s) : Negl fun N L x => Cl ρ L x (1 / ‖·‖) - En ρ L x (vR s) - ((∑ i, ∑ j, Sf s 0 (sq2 (x i - x j))) - ρ * N * (4 * π * s)) :=
    fun ε p => (id_v h p).mono fun L h N x n => by simpa only [Fintype.card_fin] using h _ ρ x n
  have nK {s} (h : 0 < s) : Negl fun N L x => 0 - En ρ L x (KR s) - ((∑ i, ∑ j, (0 - Kf s 0 (sq2 (x i - x j)))) - ρ * N * -1) :=
    fun ε p => (id_K h p).mono fun L h N x n => le_of_eq_of_le (by rw [← abs_neg]; congr 1; simp [KR]; ring) (h _ ρ x n)
  have n : Negl fun N L x => comb (fun s => Cl ρ L x (1 / ‖·‖) - En ρ L x (vR s) - ((∑ i, ∑ j, Sf s 0 (sq2 (x i - x j))) - ρ * N * (4 * π * s)))
      fun s => 0 - En ρ L x (KR s) - ((∑ i, ∑ j, (0 - Kf s 0 (sq2 (x i - x j)))) - ρ * N * -1) :=
    ((Negl.sum fun a ha => Negl.sum fun b hb => (nv (hs_ok F ha hb).1).mul _).add (Negl.sum fun a ha => Negl.sum fun b hb => (nv (sb_ok F two_pos ha hb).1).mul _)).add
      (Negl.sum fun a ha => Negl.sum fun b hb => (nK (sb_ok F one_lt_two ha hb).1).mul _)
  obtain ⟨c, c0, hc⟩ : ∃ c, 0 < c ∧ ∀ z, 2 * c * exp (- sq2 z) ≤ tau / Rt ^ 3 * KR 1 z :=
    ⟨tau / Rt ^ 3 * (2 * √π * √1)⁻¹ ^ 3 / 2, by positivity, fun z => by
      --> z : Space  ⊢ 2 * (tau / Rt ^ 3 * (2 * √π * √1)⁻¹ ^ 3 / 2) * rexp (-sq2 z) ≤ tau / Rt ^ 3 * KR 1 z
      rw [mul_div_cancel₀ _ (by norm_num), KR, Kf, pow_zero, mul_one, mul_assoc]; gcongr; /-> ⊢ -sq2 z ≤ -(4 * 1)⁻¹ * sq2 z -/ linarith [sq2_nonneg z]⟩
  refine ⟨c, c0, (n c c0).mono fun L h N x hx => ?_⟩
  --> L : ℝ
  --> h : ∀ (N : ℕ) (x : Conf N), Neu ρ L x → |(fun N L x => comb (fun s => (Cl ρ L x fun x => 1 / ‖x‖) - En ρ L x (vR s) - (∑ i, ∑ j, Sf s 0 (sq2 (x i - x j)) - ρ * ↑N * (4 * π * s))) fun s => 0 - En ρ L x (KR s) - (∑ i, ∑ j, (0 - Kf s 0 (sq2 (x i - x j))) - ρ * ↑N * -1)) N L x| ≤ c * Dn x
  --> N : ℕ;  x : Conf N;  hx : Neu ρ L x
  have h := (abs_le.1 (h N x hx)).1
  --> h : -(c * Dn x) ≤ …
  beta_reduce at h; rw [comb_sub, comb_sub, comb_sub, comb_const, comb_mul, comb_sum] at h; simp only [comb_sum] at h
  --> h : -(c * Dn x) ≤ ((mu * Cl ρ L x fun x => 1 / ‖x‖) - comb (fun s => En ρ L x (vR s)) fun s => En ρ L x (KR s)) - ((∑ x_1, ∑ i, comb (fun s => Sf s 0 (sq2 (x x_1 - x i))) fun s => 0 - Kf s 0 (sq2 (x x_1 - x i))) - ρ * ↑N * comb (HMul.hMul (4 * π)) fun s => -1)
  have e1 : comb (fun s => 4 * π * s) (fun _ => -1) = uint := by simp only [comb, uint, mul_neg_one, Finset.sum_neg_distrib]; ring
  --> e1 : (comb (fun s => 4 * π * s) fun x => -1) = uint
  have e2 : ∑ i, ∑ j, utot (x i - x j) = N * uzero + ∑ i, ∑ j : Ot i, utot (x i - x j) := by
    have z : utot 0 = uzero := by rw [utot, uf_split F, uzero_eq F]; /-> ⊢ (mu * (1 / ‖0‖) - ((comb (fun x => vR x 0) fun x => KR x 0) + tk * KR 1 0) + tau * if Rt ≤ ‖0‖ then 1 / ‖0‖ ^ 6 else 0) = -((comb (fun x => vR x 0) fun x => KR x 0) + tk * KR 1 0) -/ simp
    rw [Finset.sum_congr rfl fun i _ => Fintype.sum_eq_add_sum_subtype_ne _ i]; /-> ⊢ ∑ i, (utot (x i - x i) + ∑ i_1, utot (x i - x ↑i_1)) = ↑N * uzero + ∑ i, ∑ j, utot (x i - x ↑j) -/ simp [Finset.sum_add_distrib, z]
  conv_lhs at e2 => simp only [utot, uf_eq F, Finset.sum_add_distrib, Finset.sum_sub_distrib, ← Finset.mul_sum]
  --> e2 : ((∑ x_1, ∑ x_2, comb (fun x_3 => Sf x_3 0 (sq2 (x x_1 - x x_2))) fun x_3 => 0 - Kf x_3 0 (sq2 (x x_1 - x x_2))) - tk * ∑ i, ∑ i_1, Kf 1 0 (sq2 (x i - x i_1)) + tau * ∑ i, ∑ i_1, if Rt ≤ ‖x i - x i_1‖ then 1 / ‖x i - x i_1‖ ^ 6 else 0) = …
  have dn : 2 * c * Dn x ≤ tau / Rt ^ 3 * ∑ i, ∑ j, KR 1 (x i - x j) := by
    simp only [Dn, Finset.mul_sum]; /-> ⊢ ∑ x_1, ∑ i, 2 * c * rexp (-sq2 (x x_1 - x i)) ≤ ∑ x_1, ∑ i, tau / Rt ^ 3 * KR 1 (x x_1 - x i) -/ exact Finset.sum_le_sum fun _ _ => Finset.sum_le_sum fun _ _ => hc _
  rw [Finset.sum_add_distrib]; rw [e1] at h; rw [tk] at e2
  --> h : -(c * Dn x) ≤ … - (… - ρ * ↑N * uint);  e2 : (… - 401 * tau / Rt ^ 3 * … + …) = …
  --> ⊢ ∑ x_1, Hils L x_1 x + ∑ x_1, ∑ j, utot (x x_1 - x ↑j) + ↑N * (uzero - ρ * uint) + c * Dn x ≤ mu * Cl ρ L x fun x => 1 / ‖x‖
  linear_combination h - e2 + dn + tau * far_pairs x (R := Rt) (by linarith) + Hils_sum F L x

lemma packets {w} (h : w < 2) : Packet kk (pR w) (pK w) := by
  obtain ⟨a, b, c, d, e⟩ := f_pk F w h
  --> a : pk w 0 = 0;  b : pk w 41 = 0;  c : 0 < pR w;  d : 0 < Numerics.pmom w 2
  --> e : kk / pR w ^ 2 * (4 * Numerics.pkin w) + pR w ^ 2 / 2 * Numerics.pmom w 4 < pK w * Numerics.pmom w 2
  exact packet_poly 40 (pk w) a b c d e
lemma latSum_eq : Numerics.latSum = latSum lat := by
  have : Numerics.ewald = ewald := by
    ext u; rw [Numerics.ewald, nvf (by norm_num), nKf, ncf, ewald, Sf]; /-> u : ℝ  ⊢ (if u = 0 then 0 else cf 0 u) - vf (9 / 4) 0 u + (10 ^ 9 + 3 / 10 ^ 6) * Kf (9 / 4) 0 u = cf 0 u - vf (9 / 4) 0 u + (10 ^ 9 + 3 / 10 ^ 6) * Kf (9 / 4) 0 u -/ split_ifs with h <;> simp [h, cf]
  rw [Numerics.latSum, this]; /-> ⊢ (∑ i ∈ Finset.range 61, ∑ j ∈ Finset.range 61, ∑ l ∈ Finset.range 61, if i % 2 = j % 2 ∧ j % 2 = l % 2 then |ewald (lat ^ 2 / 4 * ((↑i - 30) ^ 2 + (↑j - 30) ^ 2 + (↑l - 30) ^ 2))| else 0) + 27 * (rexp 60 * ewald 900) = latSum lat -/ rfl

theorem claim : Claim Numerics.bound := by
  obtain ⟨-, α0, β0, -, μ0, -⟩ := f_wt F
  --> α0 : 0 < wt 1;  β0 : 0 < wt 2;  μ0 : 0 < mu
  obtain ⟨Δ0, i1, i2, i3, i4, i5, i6⟩ := f_ims F
  --> Δ0 : 0 ≤ Del;  i1 : pR 0 ≤ 0.65;  i2 : 0 < ims 0;  i3 : pR 0 + ims 0 + 3e-4 ≤ ims 1;  i4 : 0 ≤ ims 2
  --> i5 : ims 3 + 1.511 - 1 / ims 1 ≤ ims 2
  --> i6 : (π / 2 / ims 0) ^ 2 * (kk + 4 * ims 2 ^ 3 * ims 1 ^ 4 / 27) ≤ ims 3
  obtain ⟨l1, l2, l3, l4, l5⟩ := f_lat F
  --> l1 : 2 ≤ lat;  l2 : Numerics.rho * lat ^ 3 < 2;  l3 : 1 / 2 ≤ pR 1;  l4 : 16 * pR 1 ^ 2 < 3 * lat ^ 2
  --> l5 : pK 1 + (Numerics.latSum - Numerics.rho * (9 * π + 10 ^ 9)) / 2 < Eup
  obtain ⟨f, r, P⟩ := prof_exists F
  --> f : ℕ → ℕ → ℝ → ℝ;  r : ℝ;  P : Prof f r
  obtain ⟨B, B0, hB⟩ := W2_bound F P
  --> B : ℝ;  B0 : 0 < B
  --> hB : ∀ (N : ℕ) (L : ℝ) (i : Fin N) (x : Conf N), W2 f L i (wt 1) (wt 2) (fun x1 x2 => γ x1 x2 (nf f L i x)) x ≤ B * (1 + Hils L i x)
  obtain ⟨c, c0, two⟩ := two_body F
  --> c : ℝ;  c0 : 0 < c
  --> two : ∀ᶠ (L : ℝ) in atTop, ∀ (N : ℕ) (x : Conf N), Neu ρ L x → ∑ i, (Hils L i x + ∑ j, utot (x i - x ↑j)) + ↑N * (uzero - ρ * uint) + c * Dn x ≤ mu * Cl ρ L x fun x => 1 / ‖x‖
  have k0 := kk_pos F
  --> k0 : 0 < kk
  obtain ⟨l, l0, imp⟩ := impurity k0.le (packet_all kk) (i1.trans (by norm_num)) (packets F two_pos) (angle_small k0.le (f_pk F 0 two_pos).2.2.1.le i1 i2 i3 i4 i5 i6)
  --> l : ℝ;  l0 : 0 ≤ l
  --> imp : ∀ (N : ℕ) (L E : ℝ) (σ : Fin N → Prop) (i : Fin N), 62 ≤ L → ρ * L ^ 3 = ↑N → Ground kk (Pot L E) σ L → ∀ (f : Conf N → ℝ), Imp σ L l i f → kk * kin i f ≤ Q kk (Pot L E) f f + (pK 0 + ims 3) * nrm f
  obtain ⟨C, hC⟩ : ∃ C, C = wt 2 * (2 + 12 * Del + 432 * kk) + 3 * wt 1 := ⟨_, rfl⟩
  have C0 : 0 < C := by rw [hC]; /-> ⊢ 0 < wt 2 * (2 + 12 * Del + 432 * kk) + 3 * wt 1 -/ positivity
  let num := fun e => wt 3 - 3 / 2 * wt 2 + uzero - ρ * uint - 2 * mu * Eup - (C * B + C + wt 2 + 13 + 2 * mu) * e
  let den := fun e => wt 1 + wt 2 * Del - 2 * mu * kk + C * e
  have sm {g h : ℝ → ℝ} (a : Continuous g) (b : Continuous h) (l : g 0 < h 0) : ∀ᶠ e in 𝓝[>] 0, g e < h e :=
    nhdsWithin_le_nhds (a.continuousAt.eventually_lt b.continuousAt l)
  obtain ⟨e, (e0 : 0 < e), e1, e2, e3, e4⟩ : ∃ e, e ∈ Ioi 0 ∧ e < 1 ∧ kk * (1 + e) < kp ∧ C * e * B < 0.00001 ∧ Numerics.bound * (2 * rs ^ 2) * den e < num e :=
    (eventually_mem_nhdsWithin.and ((sm continuous_id continuous_const one_pos).and ((sm (by fun_prop) continuous_const (by simpa using (f_k F).2)).and
      ((sm (by fun_prop) continuous_const (by norm_num)).and (sm (by fun_prop) (by fun_prop) (by simp only [num, den, mul_zero, add_zero, sub_zero, show rs = Numerics.radius by norm_num [rs, Numerics.radius]]; exact (f_bound F).2)))))).exists
  have d0 : 0 < den e := add_pos (f_bound F).1 (mul_pos C0 e0)
  refine claim_of (f_k F).1 ((lt_div_iff₀ d0).2 e4) ?_
  --> ⊢ ∀ᶠ (L : ℝ) in atTop, ∀ (N : ℕ) (E : ℝ) (σ : Fin N → Prop), ρ * L ^ 3 = ↑N → Ground kk (Pot L E) σ L → ∀ (K : ℝ), ∀ᶠ (δ : ℝ) in 𝓝 0, ∀ (ψ : Conf N → ℝ), Adm σ L ψ → nrm ψ = 1 → H1 ψ ≤ K → Q kk (Pot L E) ψ ψ ≤ δ → ↑N * (num e / den e) ≤ Kin ψ
  obtain ⟨d, loc, dl, d2⟩ := ((local_bound F P e0).and ((eventually_ge_atTop (l + 1)).and (eventually_ge_atTop 2))).exists
  --> d : ℝ
  --> loc : ∀ (N : ℕ) (L : ℝ) (i : Fin N) (x : Conf N), x i ∈ core L d → (∀ (j : Ot i), x i - x ↑j ≠ 0) → wt 3 - 12 * e ≤ LL f L i x + 0.99999 * Hils L i x + ∑ j, utot (x i - x ↑j)
  --> dl : l + 1 ≤ d;  d2 : 2 ≤ d
  obtain ⟨d', cut⟩ := cut_exists e0 d
  --> d' : ℝ
  --> cut : ∀ (L : ℝ), ∃ θ, Cut e θ ∧ (∀ (y : Space), θ y ≠ 0 → y ∈ core L d) ∧ ∀ y ∈ core L d', θ y = 1
  obtain ⟨t, ht⟩ : ∃ t, t = wt 3 - 12 * e - 3 / 2 * wt 2 := ⟨_, rfl⟩
  filter_upwards [two, upper l1 l2 l3 l4 (packets F one_lt_two) (latSum_eq F ▸ l5), layer d' |t| c0, eventually_ge_atTop 62] with L two up lay L0 N E σ hN G K
  --> L : ℝ
  --> two : ∀ (N : ℕ) (x : Conf N), Neu ρ L x → ∑ i, (Hils L i x + ∑ j, utot (x i - x ↑j)) + ↑N * (uzero - ρ * uint) + c * Dn x ≤ mu * Cl ρ L x fun x => 1 / ‖x‖
  --> up : ∀ (N : ℕ) (E : ℝ) (σ : Fin N → Prop), ρ * L ^ 3 = ↑N → Ground kk (Pot L E) σ L → E + ρ / 2 * ∫ (z : Space) in cube L, U0 L z ≤ ↑N * Eup
  --> lay : ∀ (ι : Type) [inst : Fintype ι] (r : ℝ) (x : ι → Space), Neu r L x → |t| * ∑ i, (1 - ind (core L d') (x i)) ≤ c * Dn x
  --> L0 : 62 ≤ L;  N : ℕ;  E : ℝ;  σ : Fin N → Prop;  hN : ρ * L ^ 3 = ↑N;  G : Ground kk (Pot L E) σ L
  --> K : ℝ
  obtain ⟨θ, cut, zθ, oθ⟩ := cut L
  --> θ : Space → ℝ;  cut : Cut e θ;  zθ : ∀ (y : Space), θ y ≠ 0 → y ∈ core L d
  --> oθ : ∀ y ∈ core L d', θ y = 1
  have N0 : (0 : ℝ) < N := hN ▸ mul_pos ρ_pos (by positivity)
  filter_upwards [eventually_all.2 fun i : Fin N => operator_ineq L i P.fam k0 Δ0 l0 α0 β0 e0 e1.le e2.le hC G (imp N L E σ i L0 hN G) cut (fun y h => core_mono (zθ y h) dl)
    (nc_pos F).le γ_deriv (fun a b => by unfold γ'; fun_prop) (γ_zero F) (fun x => (nf_cases F P L i x).1) P.reg.pos
    (fun x h a b c => P.reg.pot L i E (core_mono (zθ _ b) d2) (fun j => (((nf_cases F P L i x).2.2 c).2 j).1) a) K, ge_mem_nhds (mul_pos N0 e0)] with δ op δ1 ψ A n1 hK le
  --> δ : ℝ
  --> op : ∀ (i : Fin N) (ψ : Conf N → ℝ), Adm σ L ψ → nrm ψ = 1 → H1 ψ ≤ K → Q kk (Pot L E) ψ ψ ≤ δ → ∃ a ≤ (wt 1 + wt 2 * Del + C * e) * kin i ψ + (C + wt 2 + 1) * e, HI (fun x => (θ (x i) ^ 2 * (Lc f L i Del kp (wt 1) (wt 2) (fun x1 x2 => γ x1 x2 (nf f L i x)) (fun x1 x2 => γ' x1 x2 (nf f L i x)) x - 3 / 2 * wt 2) - C * e * W2 f L i (wt 1) (wt 2) (fun x1 x2 => γ x1 x2 (nf f L i x)) x) * (ψ x * ψ x)) a
  --> δ1 : δ ≤ ↑N * e;  ψ : Conf N → ℝ;  A : Adm σ L ψ;  n1 : nrm ψ = 1;  hK : H1 ψ ≤ K
  --> le : Q kk (Pot L E) ψ ψ ≤ δ
  choose a la I using fun i => op i ψ A n1 hK le
  --> a : Fin N → ℝ;  la : ∀ (i : Fin N), a i ≤ (wt 1 + wt 2 * Del + C * e) * kin i ψ + (C + wt 2 + 1) * e
  --> I : ∀ (i : Fin N), HI (fun x => (θ (x i) ^ 2 * (Lc f L i Del kp (wt 1) (wt 2) (fun x1 x2 => γ x1 x2 (nf f L i x)) (fun x1 x2 => γ' x1 x2 (nf f L i x)) x - 3 / 2 * wt 2) - C * e * W2 f L i (wt 1) (wt 2) (fun x1 x2 => γ x1 x2 (nf f L i x)) x) * (ψ x * ψ x)) (a i)
  have key := (A.t.hin.mul (N * (t - C * e * B + uzero - ρ * uint) - mu * (2 * E + ρ * ∫ z in cube L, U0 L z))).le_ae
    ((HI.sum I).add (((A.t.mulr A.t.1).hiV G.fb.1).mul (2 * mu))) (ae_ne_pair.mono fun x ne => ?_)
  --> key : (↑N * (t - C * e * B + uzero - ρ * uint) - mu * (2 * E + ρ * ∫ (z : Space) in cube L, U0 L z)) * nrm ψ ≤ ∑ i, a i + 2 * mu * ∫ (x : Conf N), Pot L E x * (ψ x * ψ x)
  · have s := Finset.sum_le_sum (s := .univ) fun i _ => la i
    --> s : ∑ i, a i ≤ ∑ i, ((wt 1 + wt 2 * Del + C * e) * kin i ψ + (C + wt 2 + 1) * e)
    rw [Finset.sum_add_distrib, ← Finset.mul_sum, (HI.sum A.t.hikin).uniq (A.t.higr A.t) fun _ => rfl, Finset.sum_const, Finset.card_fin, nsmul_eq_mul] at s
    --> s : ∑ i, a i ≤ ((wt 1 + wt 2 * Del + C * e) * ∫ (x : Conf N), gr ψ ψ x) + ↑N * ((C + wt 2 + 1) * e)
    rw [n1] at key; rw [← mul_div_assoc, div_le_iff₀ d0]; simp only [num, den, Kin]; rw [Q] at le; subst ht
    --> le : (kk * ∫ (x : Conf N), gr ψ ψ x) + ∫ (x : Conf N), Pot L E x * (ψ x * ψ x) ≤ δ
    --> lay : ∀ (ι : Type) [inst : Fintype ι] (r : ℝ) (x : ι → Space), Neu r L x → |wt 3 - 12 * e - 3 / 2 * wt 2| * ∑ i, (1 - ind (core L d') (x i)) ≤ c * Dn x
    --> key : (↑N * (wt 3 - 12 * e - 3 / 2 * wt 2 - C * e * B + uzero - ρ * uint) - …) * 1 ≤ …
    --> ⊢ ↑N * (wt 3 - 3 / 2 * wt 2 + uzero - ρ * uint - 2 * mu * Eup - (C * B + C + wt 2 + 13 + 2 * mu) * e) ≤ (∫ (x : Conf N), gr ψ ψ x) * (wt 1 + wt 2 * Del - 2 * mu * kk + C * e)
    linear_combination key + s + (2 * mu) * (le + δ1 + up N E σ hN G)
  --> x : Conf N;  ne : ∀ (i j : Fin N), j ≠ i → x i - x j ≠ 0
  --> ⊢ (↑N * (t - C * e * B + uzero - ρ * uint) - mu * (2 * E + ρ * ∫ (z : Space) in cube L, U0 L z)) * (ψ x * ψ x) ≤ ∑ i, (θ (x i) ^ 2 * (Lc f L i Del kp (wt 1) (wt 2) (fun x1 x2 => γ x1 x2 (nf f L i x)) (fun x1 x2 => γ' x1 x2 (nf f L i x)) x - 3 / 2 * wt 2) - C * e * W2 f L i (wt 1) (wt 2) (fun x1 x2 => γ x1 x2 (nf f L i x)) x) * (ψ x * ψ x) + 2 * mu * (Pot L E x * (ψ x * ψ x))
  by_cases z : ψ x = 0
  --> z : ψ x = 0
  · simp only [z, mul_zero, Finset.sum_const_zero, add_zero, le_rfl]
  --> z : ¬ψ x = 0
  rw [← Finset.sum_mul, ← mul_assoc (2 * mu), ← add_mul]; refine mul_le_mul_of_nonneg_right ?_ (mul_self_nonneg _)
  --> ⊢ … - … ≤ ∑ i, … + 2 * mu * Pot L E x
  have neu : Neu ρ L x := ⟨le_rfl, (div_le_one (by positivity)).2 (by linarith only [pi_gt_three]), by simpa using hN, A.box x z⟩
  have cl : Cl ρ L x (1 / ‖·‖) = 2 * Pot L E x + 2 * E + ρ * ∫ z in cube L, U0 L z := by
    simp only [Cl, Pot, Tb, U0, Finset.sum_neg_distrib, ← Finset.mul_sum, integral_const_mul]; /-> ⊢ (∑ x_1, ∑ x_2, 1 / ‖x x_1 - x x_2‖ - 2 * ρ * ∑ i, ∫ (y : Space) in cube L, 1 / ‖x i - y‖) + ρ ^ 2 * ∫ (z : Space) (y : Space) in cube L, 1 / ‖z - y‖ = 2 * (1 / 2 * ∑ x_1, ∑ x_2, 1 / ‖x x_1 - x x_2‖ + -(ρ * ∑ i, ∫ (y : Space) in cube L, 1 / ‖x i - y‖) + -E) + 2 * E + ρ * (ρ * ∫ (z : Space) (y : Space) in cube L, 1 / ‖z - y‖) -/ ring
  have one (i) : t - C * e * B - |t| * (1 - ind (core L d') (x i)) ≤ (θ (x i) ^ 2 * (LL f L i x - 3 / 2 * wt 2) - C * e * W2 f L i (wt 1) (wt 2) (γ · · (nf f L i x)) x)
      + (Hils L i x + ∑ j : Ot i, utot (x i - x j)) := by
    have H0 := (Hil_nn F two_pos ..).trans (Hil_le F L i x 0)
    --> H0 : 0 ≤ Hils L i x
    have u0 : 0 ≤ ∑ j : Ot i, utot (x i - x j) := Finset.sum_nonneg fun j _ => utot_nn F (ne i j j.2)
    have a : θ (x i) ^ 2 * t ≤ θ (x i) ^ 2 * (LL f L i x - 3 / 2 * wt 2 + 0.99999 * Hils L i x + ∑ j : Ot i, utot (x i - x j)) := by
      by_cases z : θ (x i) = 0
      --> z : θ (x i) = 0
      · simp [z]
      --> z : ¬θ (x i) = 0
      exact mul_le_mul_of_nonneg_left (by linarith only [ht, loc N L i x (zθ _ z) fun j => ne i j j.2]) (sq_nonneg _)
    have b : t - |t| * (1 - ind (core L d') (x i)) ≤ θ (x i) ^ 2 * t := by
      rcases ind_01 (core L d') (x i) with ⟨m, h⟩ | ⟨-, h⟩
      --> m : x i ∈ core L d';  h : ind (core L d') (x i) = 1
      · simp [h, oθ _ m]
      --> h : ind (core L d') (x i) = 0
      · rw [h]; /-> ⊢ t - |t| * (1 - 0) ≤ θ (x i) ^ 2 * t -/ nlinarith only [cut.le (x i), sq_nonneg (θ (x i)), le_abs_self t, abs_nonneg t]
    linear_combination a + b + (0.99999 * Hils L i x + ∑ j : Ot i, utot (x i - x j)) * cut.le (x i) + (C * e) * hB N L i x + Hils L i x * e3.le
  have s := Finset.sum_le_sum (s := .univ) fun i _ => one i
  --> s : ∑ i, (t - C * e * B - |t| * (1 - ind (core L d') (x i))) ≤ ∑ i, (θ (x i) ^ 2 * (LL f L i x - 3 / 2 * wt 2) - C * e * W2 f L i (wt 1) (wt 2) (fun x1 x2 => γ x1 x2 (nf f L i x)) x + (Hils L i x + ∑ j, utot (x i - x ↑j)))
  rw [Finset.sum_add_distrib, Finset.sum_sub_distrib, ← Finset.mul_sum, Finset.sum_const, Finset.card_fin, nsmul_eq_mul] at s
  --> s : ↑N * (t - C * e * B) - |t| * ∑ i, (1 - ind (core L d') (x i)) ≤ ∑ x_1, (θ (x x_1) ^ 2 * (LL f L x_1 x - 3 / 2 * wt 2) - C * e * W2 f L x_1 (wt 1) (wt 2) (fun x1 x2 => γ x1 x2 (nf f L x_1 x)) x) + ∑ x_1, (Hils L x_1 x + ∑ j, utot (x x_1 - x ↑j))
  linear_combination s + two N x neu + lay _ ρ x neu + mu * cl
end

end Gas
end

theorem main : Facts → Claim (0.0001586604) :=
  Gas.claim
```
